# Energy of the ion SiNH₄⁺ (SMILES [NH2+]=[SiH2]): bounds proved in Lean

## Problem

I want rigorous lower and upper bounds on the ground-state energy of the ion SiNH₄⁺ (SMILES [NH2+]=[SiH2]), in hartree. It has 24 electrons, whose total spin is free. The Hamiltonian is the nonrelativistic Coulomb one, with fixed point nuclei, and the energy includes their repulsion. The Lean file below gives their positions in bohr.

## Result

The exact value is between -349.0636 and -346.1358. The bounds differ by 0.84% of the size of the lower one.

## The claim in Lean 4

```lean
import Mathlib

open MeasureTheory

abbrev Space := EuclideanSpace ℝ (Fin 3)

/-- `N` quantum particles: their masses, their potential energy, and a condition on their wave function. -/
structure Particles (N : ℕ) where
  mass : Fin N → ℝ
  potential : (Fin N → Space) → ℝ
  Allowed : ((Fin N → Space) → ℝ) → Prop

def Particles.IsState {N : ℕ} (S : Particles N) (ψ : (Fin N → Space) → ℝ) : Prop :=
  ContDiff ℝ (⊤ : ℕ∞) ψ ∧ HasCompactSupport ψ ∧ S.Allowed ψ ∧ ∫ x, ψ x ^ 2 = 1

noncomputable def kinetic {N : ℕ} (mass : Fin N → ℝ) (ψ : (Fin N → Space) → ℝ)
    (x : Fin N → Space) : ℝ :=
  ∑ i, ∑ k, fderiv ℝ ψ x (Pi.single i (EuclideanSpace.single k 1)) ^ 2 / (2 * mass i)

noncomputable def Particles.energy {N : ℕ} (S : Particles N) (ψ : (Fin N → Space) → ℝ) : ℝ :=
  ∫ x, (kinetic S.mass ψ x + S.potential x * ψ x ^ 2)

noncomputable def Particles.groundEnergy {N : ℕ} (S : Particles N) : ℝ :=
  sInf (S.energy '' {ψ | S.IsState ψ})

/-- The Pauli principle for electrons, of which the first `up` have spin up and the rest spin down. -/
def Pauli {N : ℕ} (up : ℕ) (ψ : (Fin N → Space) → ℝ) : Prop :=
  ∀ i j : Fin N, i ≠ j → (i.val < up ↔ j.val < up) → ∀ x, ψ (x ∘ Equiv.swap i j) = -ψ x

/-- The Coulomb energy of electrons at `x`, among nuclei given as (charge, position). -/
noncomputable def coulomb {N : ℕ} (nuclei : List (ℝ × Space)) (x : Fin N → Space) : ℝ :=
  ∑ i, ((∑ j ∈ Finset.Iio i, 1 / ‖x i - x j‖) - (nuclei.map fun n => n.1 / ‖x i - n.2‖).sum)

/-- The Coulomb repulsion of the nuclei, with each pair counted once. -/
noncomputable def nuclearRepulsion : List (ℝ × Space) → ℝ
  | [] => 0
  | n :: rest => (rest.map fun m => n.1 * m.1 / ‖n.2 - m.2‖).sum + nuclearRepulsion rest

/-- `N` electrons, `up` of them with spin up, among fixed nuclei. -/
noncomputable def molecule (N up : ℕ) (nuclei : List (ℝ × Space)) : Particles N where
  mass _ := 1
  potential x := coulomb nuclei x + nuclearRepulsion nuclei
  Allowed := Pauli up

/-- The same particles, with a further condition on their wave function. -/
def Particles.restrict {N : ℕ} (S : Particles N) (P : ((Fin N → Space) → ℝ) → Prop) : Particles N :=
  { S with Allowed := fun ψ => S.Allowed ψ ∧ P ψ }

/-- The same particles, with `V` added to their potential energy. -/
def Particles.perturb {N : ℕ} (S : Particles N) (V : (Fin N → Space) → ℝ) : Particles N :=
  { S with potential := fun x => S.potential x + V x }

/-- The energy levels, by the min-max principle. They are counted from 0, with multiplicity. -/
noncomputable def Particles.level {N : ℕ} (S : Particles N) (k : ℕ) : ℝ :=
  sInf {E | ∃ ψ : Fin (k + 1) → (Fin N → Space) → ℝ, ∀ c : Fin (k + 1) → ℝ, ∑ a, c a ^ 2 = 1 →
    S.IsState (∑ a, c a • ψ a) ∧ S.energy (∑ a, c a • ψ a) ≤ E}

noncomputable def mean {N : ℕ} (f ψ : (Fin N → Space) → ℝ) : ℝ :=
  ∫ x, f x * ψ x ^ 2

/-- The value of `A` in the ground state, or its least value if there are several: the lower limit of
`A ψ` as the energy of `ψ` tends to the lowest. -/
noncomputable def Particles.groundValue {N : ℕ} (S : Particles N) (A : ((Fin N → Space) → ℝ) → ℝ) : ℝ :=
  sSup {a | ∃ ε > 0, ∀ ψ, S.IsState ψ → S.energy ψ ≤ S.groundEnergy + ε → a ≤ A ψ}

noncomputable def nuclei : List (ℝ × Space) :=
  [(7, !₂[0, 0, -2.03]), (14, !₂[0, 0, 1.124]), (1, !₂[-1.579, 0, -3.126]),
   (1, !₂[1.579, 0, -3.126]), (1, !₂[-2.441, 0, 2.361]), (1, !₂[2.441, 0, 2.361])]

noncomputable def quantity : ℝ :=
  (molecule 24 12 nuclei).groundEnergy

def Claim (bound : ℝ) : Prop :=
  bound ≤ quantity
```

## Numerical facts

These assertions were checked in ball arithmetic. The proof assumes them, as the proposition `Facts` about exact real numbers, with their definitions in the namespace `Numerics`. A body of `...` stands for an array in the certificate.

```python
# Left out here: 88 repetitive lines, which define qm_gauss_derivative, qm_gauss_coefficient, qm_boys_down, qm_hermite_coulomb, qm_expansion, qm_product, qm_overlap, qm_slopes, qm_triple, qm_cell, qm_below_gaussian, qm_below_shell and more.

def nuZ(a: Nat) -> Real: return real(7) if a==0 else real(14) if a==1 else real(1)
@table(6,3)
def nuX(a: Nat, k: Nat) -> Real: return (real(-1.579) if a==2 else real(1.579) if a==3 else real(-2.441) if a==4 else real(2.441) if a==5 else real(0)) if k==0 else real(0) if k==1 else (real(-2.03) if a==0 else real(1.124) if a==1 else real(-3.126) if a<4 else real(2.361))
@table(32)
def gmo(n: Nat) -> Real: return real(1) if n==0 else real(0) if n==1 else (n-1)*gmo(n-2)
def mshN_() -> Nat: ...
mshN = mshN_()
def msh(i: Nat) -> Real: ...
assert msh(0)==0 and msh(mshN)==0 and 0<mshN

def hn(l: Nat, m: Nat) -> Nat: ...
def hc(l: Nat, m: Nat, j: Nat) -> Real: ...
def he(l: Nat, m: Nat, j: Nat, k: Nat) -> Nat: ...
def hnorm(l: Nat, a: Nat) -> Real: return sqrt((2*real(l)+1)*factorial(l-a)/((real(4) if a==0 else real(2))*pi*factorial(l+a)))
@table(8,15,10)
def yc(l: Nat, m: Nat, j: Nat) -> Real: return hnorm(l,(m-l)+(l-m))*(hc(l,m,j)/128)
assert all((he(l,m,j,0)+he(l,m,j,1)+he(l,m,j,2)==l and he(l,m,j,1)%2==(1 if m<l else 0)) for l in range(8) for m in range(2*l+1) for j in range(hn(l,m)))
assert hn(0,0)==1 and hc(0,0,0)==128 and he(0,0,0,0)==0 and he(0,0,0,1)==0 and he(0,0,0,2)==0
assert hn(1,0)==1 and hc(1,0,0)==128 and he(1,0,0,0)==0 and he(1,0,0,1)==1 and he(1,0,0,2)==0
assert hn(1,1)==1 and hc(1,1,0)==128 and he(1,1,0,0)==0 and he(1,1,0,1)==0 and he(1,1,0,2)==1
assert hn(1,2)==1 and hc(1,2,0)==128 and he(1,2,0,0)==1 and he(1,2,0,1)==0 and he(1,2,0,2)==0
assert hn(2,0)==1 and hc(2,0,0)==768 and he(2,0,0,0)==1 and he(2,0,0,1)==1 and he(2,0,0,2)==0
assert hn(2,1)==1 and hc(2,1,0)==384 and he(2,1,0,0)==0 and he(2,1,0,1)==1 and he(2,1,0,2)==1
assert hn(2,2)==3 and hc(2,2,0)==-64 and he(2,2,0,0)==2 and he(2,2,0,1)==0 and he(2,2,0,2)==0 and hc(2,2,1)==-64 and he(2,2,1,0)==0 and he(2,2,1,1)==2 and he(2,2,1,2)==0 and hc(2,2,2)==128 and he(2,2,2,0)==0 and he(2,2,2,1)==0 and he(2,2,2,2)==2
# Left out here: 58 repetitive lines.

def momr(k: Nat, n: Nat, a: Real, b: Real, u: Real, h: Real) -> Real: return a if k==0 else momr(k-1,n+1,u*a+n*h*b,a,u,h)
@table(20,20)
def chs(i: Nat, t: Nat) -> Real: return choose(i,t)
def hrr(j: Nat, i: Nat, t: Nat, h: Real, u: Real, d: Real) -> Real: return 0 if i+j<t else chs(i,t)*momr(i-t,0,1,0,u,h) if j==0 else hrr(j-1,i+1,t,h,u,d)+d*hrr(j-1,i,t,h,u,d)
def eco(a: Real, A: Real, i: Nat, b: Real, B: Real, j: Nat, t: Nat) -> Real: return exp(-(a*b/(a+b))*(A-B)**2)*((1/(2*(a+b)))**t*hrr(j,i,t,1/(2*(a+b)),b*(B-A)/(a+b),A-B))
def ov1(a: Real, A: Real, i: Nat, b: Real, B: Real, j: Nat) -> Real: return eco(a,A,i,b,B,j,0)*sqrt(pi/(a+b))
def sl0(a: Real, A: Real, i: Nat, b: Real, B: Real, j: Nat) -> Real: return j*ov1(a,A,i,b,B,j-1)-2*b*ov1(a,A,i,b,B,j+1)
def sl1(a: Real, A: Real, i: Nat, b: Real, B: Real, j: Nat) -> Real: return i*sl0(a,A,i-1,b,B,j)-2*a*sl0(a,A,i+1,b,B,j)
@table(17,17)
def gco(t: Nat, n: Nat) -> Real: return qm_gauss_coefficient(t,n,1)
def gcx(t: Nat, n: Nat, x: Real) -> Real: return 0 if t<n or 2*n<t else gco(t,n)*x**(2*n-t)
def nsh_() -> Nat: ...
nsh = nsh_()
def nb_() -> Nat: ...
nb = nb_()
def nb0_() -> Nat: ...
nb0 = nb0_()
def nuu_() -> Nat: ...
nuu = nuu_()
def shA(s: Nat) -> Nat: ...
def shL(s: Nat) -> Nat: ...
def shE0(s: Nat) -> Real: ...
def shN(s: Nat) -> Real: ...
def fS(p: Nat) -> Nat: ...
def fM(p: Nat) -> Nat: ...
def uS(u: Nat) -> Nat: ...
def uI(u: Nat) -> Nat: ...
def uO(s: Nat) -> Nat: ...
def wn(o: Nat) -> Nat: ...
def wc(o: Nat, g: Nat) -> Real: ...
def we0(o: Nat, g: Nat) -> Real: ...
def we(o: Nat, g: Nat) -> Real: return abs(we0(o,g))
@table(nsh)
def shE(s: Nat) -> Real: return max(shE0(s),0.0001)
assert nb0<=nb and all((fS(p)<nsh and shL(fS(p))<8 and fM(p)<2*shL(fS(p))+1 and shA(fS(p))<6 and (1 if fM(p)<shL(fS(p)) else 0)==(0 if p<nb0 else 1)) for p in range(nb))
assert all((uS(uO(s)+i)==s and uI(uO(s)+i)==i) for s in range(nsh) for i in range(shL(s)+1))
def par(p: Nat) -> Nat: return 0 if p<nb0 else 1
@table(3,nuu,nuu,15)
def eT(k: Nat, u: Nat, v: Nat, t: Nat) -> Real: return eco(shE(uS(u)),nuX(shA(uS(u)),k),uI(u),shE(uS(v)),nuX(shA(uS(v)),k),uI(v),t) if uS(v)<=uS(u) and t<=uI(u)+uI(v) else 0
@table(3,nuu,nuu)
def oT(k: Nat, u: Nat, v: Nat) -> Real: return ov1(shE(uS(u)),nuX(shA(uS(u)),k),uI(u),shE(uS(v)),nuX(shA(uS(v)),k),uI(v)) if uS(v)<=uS(u) else 0
def dT(k: Nat, u: Nat, v: Nat) -> Real: return sl1(shE(uS(u)),nuX(shA(uS(u)),k),uI(u),shE(uS(v)),nuX(shA(uS(v)),k),uI(v)) if uS(v)<=uS(u) else 0
def uPr(u: Nat) -> Nat: ...
@table(3,nuu,nuu)
def dT0(k: Nat, u: Nat, v: Nat) -> Real: return dT(k,u,v) if uPr(u)*uPr(v)==1 else 0
def dT1(k: Nat, u: Nat, v: Nat) -> Real: return dT0(k,u,v) if uPr(u)*uPr(v)==1 else dT(k,u,v)
def pcx(o: Nat, s: Nat, t: Nat, k: Nat) -> Real: return (shE(s)*nuX(shA(s),k)+shE(t)*nuX(shA(t),k))/(shE(s)+shE(t))-nuX(o%6,k)
def fterm(p: Real, e: Real, n: Nat, r: Real) -> Real:
    v = p+e
    a = p*e/v
    return sqrt(pi/v)**3*((-2*a)**n*exp(-a*r))
def fsum(o: Nat, p: Real, n: Nat, r: Real) -> Real: return sum((wc(o,g)*fterm(p,we(o,g),n,r)) for g in range(wn(o)))
def fV(o: Nat, s: Nat, t: Nat, n: Nat) -> Real: return fsum(o,shE(s)+shE(t),n,pcx(o,s,t,0)**2+pcx(o,s,t,1)**2+pcx(o,s,t,2)**2)
def fNeed(o: Nat, s: Nat, t: Nat) -> Nat: ...
def fMir(o: Nat, s: Nat, t: Nat) -> Nat: ...
def fRep(f: Nat, s: Nat) -> Nat: ...
def mir(f: Nat, o: Nat) -> Nat: return o if f==0 or o%6<2 else o+1 if o%2==0 else o-1
assert all((shA(s)<6 and shE(fRep(f,s))==shE(s) and shA(fRep(f,s))==mir(f,shA(s))) for f in range(2) for s in range(nsh)) and all((wn(mir(f,o))==wn(o) and all((wc(mir(f,o),g)==wc(o,g) and we(mir(f,o),g)==we(o,g)) for g in range(wn(o)))) for f in range(2) for o in range(12))
@table(nsh,12,nsh,15)
def fT0(s: Nat, o: Nat, t: Nat, n: Nat) -> Real: return fV(o,s,t,n) if n<fNeed(o,s,t) else 0
def fT1(o: Nat, s: Nat, t: Nat, n: Nat) -> Real: return fT0(s,o,t,n) if n<fNeed(o,s,t) else fT0(t,o,s,n) if n<fNeed(o,t,s) else fV(o,s,t,n)
def fT2(f: Nat, o: Nat, s: Nat, t: Nat, n: Nat) -> Real: return fT1(mir(f,o),fRep(f,s),fRep(f,t),n) if o<12 and s<nsh and t<nsh else fV(o,s,t,n)
def fT(o: Nat, s: Nat, t: Nat, n: Nat) -> Real: return fT2(fMir(o,s,t)%2,o,s,t,n) if t<=s and n<=shL(s)+shL(t) else 0
def uu(s: Nat, m: Nat, j: Nat, k: Nat) -> Nat: return uO(s)+he(shL(s),m,j,k)
def wraw(o: Nat, s: Nat, m: Nat, t: Nat, n: Nat) -> Real:
    @table(3)
    def X(k: Nat) -> Real: return pcx(o,s,t,k)
    @table(3,shL(s)+shL(t)+1,shL(s)+shL(t)+1)
    def G(k: Nat, a: Nat, b: Nat) -> Real: return gcx(a,b,X(k))
    @table(shL(s)+shL(t)+1)
    def H(b: Nat) -> Real: return fT(o,s,t,b)
    def one(i: Nat, j: Nat) -> Real:
        def d(k: Nat) -> Nat: return he(shL(s),m,i,k)+he(shL(t),n,j,k)+1
        def c(k: Nat, b: Nat) -> Real: return sum((eT(k,uu(s,m,i,k),uu(t,n,j,k),b+a)*G(k,b+a,b)) for a in range(min(d(k)-b,b+1)))
        @table(d(1))
        def c1(b: Nat) -> Real: return c(1,b)
        @table(d(2))
        def c2(b: Nat) -> Real: return c(2,b)
        @table(d(0)+d(1)-1)
        def c3(b: Nat) -> Real: return sum((c2(z)*H(b+z)) for z in range(d(2)))
        return sum((c(0,x)*sum((c1(y)*c3(x+y)) for y in range(d(1)))) for x in range(d(0)))
    return shN(s)*shN(t)*sum((yc(shL(s),m,i)*sum((yc(shL(t),n,j)*one(i,j)) for j in range(hn(shL(t),n)))) for i in range(hn(shL(s),m)))
def sraw(s: Nat, m: Nat, t: Nat, n: Nat) -> Real: return shN(s)*shN(t)*sum((yc(shL(s),m,i)*sum((yc(shL(t),n,j)*prod((oT(k,uu(s,m,i,k),uu(t,n,j,k))) for k in range(3))) for j in range(hn(shL(t),n)))) for i in range(hn(shL(s),m)))
def traw(s: Nat, m: Nat, t: Nat, n: Nat) -> Real: return shN(s)*shN(t)*sum((yc(shL(s),m,i)*sum((yc(shL(t),n,j)*(sum((prod((dT1(k,uu(s,m,i,k),uu(t,n,j,k)) if k==a else oT(k,uu(s,m,i,k),uu(t,n,j,k))) for k in range(3))) for a in range(3))/2)) for j in range(hn(shL(t),n)))) for i in range(hn(shL(s),m)))
def wLow(o: Nat, p: Nat, q: Nat) -> Real: return (wraw(o,fS(p),fM(p),fS(q),fM(q)) if o<12 else sraw(fS(p),fM(p),fS(q),fM(q)) if o==12 else traw(fS(p),fM(p),fS(q),fM(q))) if par(p)==par(q) and fS(q)<=fS(p) else 0
def wM(o: Nat, p: Nat, q: Nat) -> Real: return wLow(o,p,q) if fS(q)<=fS(p) else wLow(o,q,p)
@table(nb,nb)
def sM(p: Nat, q: Nat) -> Real: return wM(12,p,q)

def kE(a: Nat) -> Real: ...
def kK(a: Nat) -> Real: ...
def kS(a: Nat) -> Real: ...
def kN(a: Nat) -> Nat: ...
def kr(a: Nat, j: Nat) -> Real: ...
def kb(a: Nat, j: Nat) -> Real: ...
def kL(A: Nat) -> Nat: ...
def chN(A: Nat, l: Nat) -> Nat: ...
def chS(A: Nat, l: Nat) -> Nat: ...
def chO(A: Nat, l: Nat, m: Nat) -> Nat: ...
def kLi(a: Nat, l: Nat, i: Nat, j: Nat) -> Real: ...
def kM(a: Nat, l: Nat, i: Nat, j: Nat) -> Real: ...
def vn(a: Nat) -> Nat: return wn(a) if a<6 else 0
def vP(a: Nat, r: Real, R: Real, k: Nat) -> Real: return sum((bel(-wc(a,g),we(a,g),4,r,R,k)) for g in range(vn(a)))
def vLow(a: Nat, r: Real, R: Real) -> Real: return vP(a,r,R,0)+sum((min(0,vP(a,r,R,k+1))) for k in range(4))
def kms(j: Nat) -> Nat: return 2500 if j<3 else 300 if j<8 else 40 if j<60 else 1
def kmg(a: Nat, j: Nat, i: Nat) -> Real: return kr(a,j)+(kr(a,j+1)-kr(a,j))*(i/(kms(j)+1))
def kk(a: Nat) -> Real: return kE(a)/2-kS(a)
assert all((kr(a,0)==0 and 0<=kS(a) and 0<kk(a) and all((kr(a,j)<kr(a,j+1) and 0<kb(a,j) and all((-kK(a)-kb(a,j)<=vLow(a,kmg(a,j,i),kmg(a,j,i+1))) for i in range(kms(j)+1)) and kb(a,j)*(kr(a,j+1)-kr(a,j))**2*53/3<=kS(a) and kb(a,j)*kr(a,j+1)**2<=kE(a)*kL(a%6)*(real(kL(a%6))+1)/2) for j in range(kN(a)))) for a in range(12))
def tmsh(a: Nat, i: Nat) -> Real: return kr(a,kN(a))*1.01**i if i<400 else 0
assert all((-kK(a)<=vLow(a,tmsh(a,i),tmsh(a,i+1))) for a in range(12) for i in range(400))
assert all((chO(A,l,m)+i<nb and fS(chO(A,l,m)+i)==chS(A,l)+i and fM(chO(A,l,m)+i)==m and shA(chS(A,l)+i)==A and shL(chS(A,l)+i)==l) for A in range(6) for l in range(kL(A)) for m in range(2*l+1) for i in range(chN(A,l)))
def ka(a: Nat, l: Nat, i: Nat) -> Real: return shE(chS(a%6,l)+i)
@table(12,8,100,100)
def kF(a: Nat, l: Nat, i: Nat, j: Nat) -> Real: return kLi(a,l,i,j)*(shN(chS(a%6,l)+j)/(2*ka(a,l,j))) if j<chN(a%6,l) else 0
@table(12,8,600,100)
def kGe(a: Nat, l: Nat, j: Nat, i: Nat) -> Real: return kr(a,j+1)**(2*l+1)*boys(l,ka(a,l,i)*kr(a,j+1)**2) if j<kN(a)-1 and i<chN(a%6,l) else 0
@table(12,8,600,100)
def kB(a: Nat, l: Nat, j: Nat, i: Nat) -> Real: return sum((kF(a,l,i,t)*kGe(a,l,j,t)) for t in range(chN(a%6,l)))
def kGy(a: Nat, l: Nat, i: Nat, j: Nat) -> Real: return gmo(2*l)/(2*(ka(a,l,i)+ka(a,l,j)))**l*(sqrt(pi/(ka(a,l,i)+ka(a,l,j)))/2)
@table(12,8,100,100)
def kFG(a: Nat, l: Nat, s: Nat, j: Nat) -> Real: return sum((kGy(a,l,s,t)*kF(a,l,j,t)) for t in range(chN(a%6,l))) if s<chN(a%6,l) else 0
def kv(a: Nat, l: Nat, j: Nat) -> Real: return 1.06*kb(a,j+1)*(kr(a,j+1+1)-kr(a,j+1))/(kk(a)*kr(a,j+1)**(2*l))
def kA(a: Nat, l: Nat, i: Nat, j: Nat) -> Real: return (1/kv(a,l,i) if i==j else 0)-min(kr(a,i+1),kr(a,j+1))**(2*l+1)/(2*real(l)+1)+sum((kB(a,l,i,t)*kB(a,l,j,t)) for t in range(chN(a%6,l)))
def kD(a: Nat, l: Nat, i: Nat, j: Nat) -> Real: return (real(1) if i==j else 0)-kM(a,l,i,j)
def kn(a: Nat) -> Nat: return kN(a)-1
assert all((psd(chN(a%6,l), lambda i, j:  (real(1) if i==j else 0)-sum((kF(a,l,i,s)*kFG(a,l,s,j)) for s in range(chN(a%6,l)))) and psd(kn(a)+chN(a%6,l), lambda i, j:  (kA(a,l,i,j) if j<kn(a) else kB(a,l,i,j-kn(a))) if i<kn(a) else (kB(a,l,j,i-kn(a)) if j<kn(a) else kD(a,l,i-kn(a),j-kn(a))))) for a in range(12) for l in range(kL(a%6)))
@table(12,8,100,100)
def kML(a: Nat, l: Nat, s: Nat, j: Nat) -> Real: return sum((kM(a,l,s,t)*kLi(a,l,t,j)) for t in range(chN(a%6,l)))
def kLam(a: Nat, l: Nat, i: Nat, j: Nat) -> Real: return kk(a)*sum((kLi(a,l,s,i)*kML(a,l,s,j)) for s in range(chN(a%6,l)))
def kEmb(a: Nat, p: Nat, q: Nat) -> Real: return sum(((kLam(a,l,p-chO(a%6,l,m),q-chO(a%6,l,m)) if chO(a%6,l,m)<=q and q<chO(a%6,l,m)+chN(a%6,l) else 0) if chO(a%6,l,m)<=p and p<chO(a%6,l,m)+chN(a%6,l) else 0) for l in range(kL(a%6)) for m in range(2*l+1))

def pr(p: Nat) -> Nat: ...
@table(14,nb,nb)
def wLowf(o: Nat, p: Nat, q: Nat) -> Real: return wLow(o,p,q) if (o<6 and (pr(p)==1 or pr(q)==1)) or (pr(p)==1 and pr(q)==1) else 0
def wMf(o: Nat, p: Nat, q: Nat) -> Real: return wLowf(o,p,q) if fS(q)<=fS(p) else wLowf(o,q,p)
def oTk_() -> Real: ...
oTk = oTk_()
def oW(o: Nat) -> Real: ...
oDe = -sum((kK(o)) for o in range(6))
assert 0<oDe and sum((oW(o)) for o in range(6))<=1 and sum((kE(o)+kE(o+6)) for o in range(6))<=oTk and all((0<oW(o) and 0<kE(o+6) and kK(o+6)==0) for o in range(6))
def v2P(o: Nat, r: Real, R: Real, k: Nat) -> Real: return sum((bel(wc(o+6,g),we(o+6,g),9,r,R,k)) for g in range(wn(o+6)))+sum((bel(-((real(1) if g==h else 2)*wc(o,g)*wc(o,h)),we(o,g)+we(o,h),9,r,R,k)) for g in range(wn(o)) for h in range(g+1))
assert all((0<=v2P(o,msh(i),msh(i+1),0)+sum((min(0,v2P(o,msh(i),msh(i+1),k+1))) for k in range(9))) for o in range(6) for i in range(mshN))
def bo(p: Nat) -> Nat: return 0 if p<nb0 else nb0
def be(p: Nat) -> Nat: return nb0 if p<nb0 else nb
def rnb(k: Nat, acc: Nat, step: Nat, x: Real) -> Nat: return acc if k==0 else rnb(k-1,acc if x<acc+step else acc+step,step//2,x)
def rnd1(x: Real) -> Real: return real(rnb(56,0,36028797018963968,x+36028797018963968.4321))-36028797018963968
def rnd(m: Real, x: Real) -> Real:
    a = rnd1(x*16777216)/16777216
    return a+rnd1((x-a)*16777216*m)/16777216/m
def oL0(i: Nat, j: Nat) -> Real: ...
@table(nb,nb)
def oL(i: Nat, j: Nat) -> Real: return (oL0(i,j) if j<=i else 0) if par(i)==par(j) else 0
@table(nb,nb)
def oZ(i: Nat, j: Nat) -> Real: return (sum((oL(i,bo(i)+k)*sM(j,bo(i)+k)) for k in range((i+1)-bo(i))) if par(i)==par(j) else 0)
assert psd(nb, lambda i, j:  (real(1) if i==j else 0)-((real(1) if i==j else 2)*(sum((oL(i,bo(i)+k)*oZ(j,bo(i)+k)) for k in range((i+1)-bo(i))) if par(i)==par(j) else 0) if i<=j else 0))
@table(nb,nb)
def oLt(i: Nat, j: Nat) -> Real: return oL(j,i)
@table(nb,nb)
def oX0(i: Nat, j: Nat) -> Real: return (sum((oLt(i,i+k)*oLt(j,i+k)) for k in range(be(i)-i)) if par(i)==par(j) else 0) if j<=i else 0
def oX(i: Nat, j: Nat) -> Real: return oX0(i,j) if j<=i else oX0(j,i)
def vM(o: Nat, i: Nat, j: Nat) -> Real: return wM(o,i,j)
@table(6,nb,nb)
def vMf(o: Nat, i: Nat, j: Nat) -> Real: return wMf(o,i,j)
def vZ(o: Nat, j: Nat, i: Nat) -> Real: return (sum((oL(i,bo(i)+k)*vM(o,j,bo(i)+k)) for k in range((i+1)-bo(i))) if par(i)==par(j) else 0)
@table(6,nb,nb)
def vZf(o: Nat, j: Nat, i: Nat) -> Real: return ((sum((oL(i,bo(i)+k)*vMf(o,j,bo(i)+k)) for k in range((i+1)-bo(i))) if par(i)==par(j) else 0)) if pr(j)==1 else 0
def vG0(o: Nat, i: Nat, j: Nat) -> Real: return (sum((vZ(o,i,bo(i)+k)*vZ(o,j,bo(i)+k)) for k in range(be(i)-bo(i))) if par(i)==par(j) else 0) if j<=i else 0
@table(6,nb,nb)
def vG0f(o: Nat, i: Nat, j: Nat) -> Real: return ((sum((vZf(o,i,bo(i)+k)*vZf(o,j,bo(i)+k)) for k in range(be(i)-bo(i))) if par(i)==par(j) else 0) if j<=i else 0) if pr(i)==1 and pr(j)==1 else 0
def vG(o: Nat, i: Nat, j: Nat) -> Real: return vG0(o,i,j) if j<=i else vG0(o,j,i)
def vGf(o: Nat, i: Nat, j: Nat) -> Real: return vG0f(o,i,j) if j<=i else vG0f(o,j,i)
@table(nb,nb)
def oLa(i: Nat, j: Nat) -> Real: return sum((kEmb(o,i,j)) for o in range(6))
@table(nb,nb)
def oPa(i: Nat, j: Nat) -> Real: return sum((kEmb(o+6,i,j)) for o in range(6))
def oLam(i: Nat, j: Nat) -> Real: return (oLa(i,j)+oLa(j,i))/2
def oP(i: Nat, j: Nat) -> Real: return (oPa(i,j)+oPa(j,i))/2
def fA(p: Nat) -> Nat: return shA(fS(p))
@table(nb,nb)
def oD(i: Nat, j: Nat) -> Real: return (oTk/kE(fA(i)+6)*sM(i,j) if fA(j)==fA(i) else 0)-sM(i,j)
def spO(p: Nat) -> Nat: ...
def spE(p: Nat) -> Nat: ...
assert all((bo(i)<=spO(i) and spE(i)<=be(i) and all(((spO(i)<=j and j<spE(i)) or (oLam(i,j)==0 and oP(i,j)==0)) for j in range(nb))) for i in range(nb))
def oSL(j: Nat, i: Nat) -> Real: return (sum((oLam(i,spO(i)+k)*sM(j,spO(i)+k)) for k in range(spE(i)-spO(i))) if par(i)==par(j) else 0)
@table(nb,nb)
def oSLf(j: Nat, i: Nat) -> Real: return ((sum((oLam(i,spO(i)+k)*sM(j,spO(i)+k)) for k in range(spE(i)-spO(i))) if par(i)==par(j) else 0)) if pr(j)==1 else 0
def oDP(j: Nat, i: Nat) -> Real: return (sum((oP(i,spO(i)+k)*oD(j,spO(i)+k)) for k in range(spE(i)-spO(i))) if par(i)==par(j) else 0)
@table(nb,nb)
def oDPf(j: Nat, i: Nat) -> Real: return ((sum((oP(i,spO(i)+k)*oD(j,spO(i)+k)) for k in range(spE(i)-spO(i))) if par(i)==par(j) else 0)) if pr(j)==1 else 0
def oH1(i: Nat, j: Nat) -> Real: return -sum((vZ(o,i,j)) for o in range(6))
@table(nb,nb)
def oH1f(i: Nat, j: Nat) -> Real: return -sum((vZf(o,i,j)) for o in range(6))
def oH2(i: Nat, j: Nat) -> Real: return oH1(i,j)-oDe*oZ(j,i)
@table(nb,nb)
def oH2f(i: Nat, j: Nat) -> Real: return oH1f(i,j)-oDe*oZ(j,i)
def oHX(j: Nat, i: Nat) -> Real: return (sum((oLt(i,i+k)*oH1(j,i+k)) for k in range(be(i)-i)) if par(i)==par(j) else 0)
@table(nb,nb)
def oHXf(j: Nat, i: Nat) -> Real: return ((sum((oLt(i,i+k)*oH1f(j,i+k)) for k in range(be(i)-i)) if par(i)==par(j) else 0)) if pr(j)==1 else 0
def oHY(j: Nat, i: Nat) -> Real: return (sum((oLt(i,i+k)*oH2(j,i+k)) for k in range(be(i)-i)) if par(i)==par(j) else 0)
@table(nb,nb)
def oHYf(j: Nat, i: Nat) -> Real: return ((sum((oLt(i,i+k)*oH2f(j,i+k)) for k in range(be(i)-i)) if par(i)==par(j) else 0)) if pr(j)==1 else 0
def oBt(j: Nat, i: Nat) -> Real: return oHY(i,j)-oSL(i,j)+oDP(i,j)
@table(nb,nb)
def oBtf(j: Nat, i: Nat) -> Real: return oHYf(i,j)-oSLf(i,j)+oDPf(i,j)
def oB2(i: Nat, j: Nat) -> Real: return oHY(i,j)+oHX(i,j)-oSL(i,j)
@table(nb,nb)
def oB2f(i: Nat, j: Nat) -> Real: return oHYf(i,j)+oHXf(i,j)-oSLf(i,j)
def oA1(i: Nat, j: Nat) -> Real: return (sum((oB2(i,bo(i)+k)*sM(j,bo(i)+k)) for k in range(be(i)-bo(i))) if par(i)==par(j) else 0)
def oA1f(i: Nat, j: Nat) -> Real: return (sum((oB2f(i,bo(i)+k)*sM(j,bo(i)+k)) for k in range(be(i)-bo(i))) if par(i)==par(j) else 0)
def oA2(i: Nat, j: Nat) -> Real: return (sum((oDP(i,bo(i)+k)*oD(j,bo(i)+k)) for k in range(be(i)-bo(i))) if par(i)==par(j) else 0)
def oA2f(i: Nat, j: Nat) -> Real: return (sum((oDPf(i,bo(i)+k)*oD(j,bo(i)+k)) for k in range(be(i)-bo(i))) if par(i)==par(j) else 0)
def oTb(i: Nat, j: Nat) -> Real: return oTk**2/kE(fA(i)+6)*wM(13,i,j) if fA(j)==fA(i) else 0
def oTbf(i: Nat, j: Nat) -> Real: return oTk**2/kE(fA(i)+6)*wMf(13,i,j) if fA(j)==fA(i) else 0
def oA0(i: Nat, j: Nat) -> Real: return oA1(i,j)-((real(1) if i==j else 2)*oA2(i,j) if i<=j else 0)+oTb(i,j)-oTk*wM(13,i,j)+sum((vM(o,i,j)+1/(oDe*oW(o))*(wM(o+6,i,j)-vG(o,i,j))) for o in range(6))
@table(nb,nb)
def oA0f(i: Nat, j: Nat) -> Real: return (oA1f(i,j)-((real(1) if i==j else 2)*oA2f(i,j) if i<=j else 0)+oTbf(i,j)-oTk*wMf(13,i,j)+sum((vMf(o,i,j)+1/(oDe*oW(o))*(wMf(o+6,i,j)-vGf(o,i,j))) for o in range(6))) if pr(i)==1 and pr(j)==1 else 0
def oA(i: Nat, j: Nat) -> Real: return (oA0(i,j)+oA0(j,i))/2
@table(nb,nb)
def oAf(i: Nat, j: Nat) -> Real: return (oA0f(i,j)+oA0f(j,i))/2
def aDg(i: Nat) -> Real: ...
def aReg(i: Nat, j: Nat) -> Real: return oAf(i,j)+(aDg(i) if i==j else 0)
@table(nb)
def oMd(i: Nat) -> Real: return 1/sqrt(aReg(i,i))
@table(nb,nb)
def oMW(j: Nat, i: Nat) -> Real: return 0 if i<j or par(i)!=par(j) or (i!=j and pr(i)*pr(j)==0) else rnd(268435456,aReg(j,i)*oMd(i)*oMd(j)-sum((0 if (u*7+v+1)*49<=bo(j) or j<=(u*7+v)*49 else sum(((oMW((((u*7+v)*7+w)*7+k),i)*oMW((((u*7+v)*7+w)*7+k),j)/oMW((((u*7+v)*7+w)*7+k),(((u*7+v)*7+w)*7+k)) if bo(j)<=(((u*7+v)*7+w)*7+k) and pr((((u*7+v)*7+w)*7+k))==1 else 0) if (((u*7+v)*7+w)*7+k)<j else 0) for w in range(7) for k in range(7))) for u in range(7) for v in range(7)))
@table(nb,nb)
def oMU(i: Nat, k: Nat) -> Real: return oMW(k,i)/oMW(k,k)
@table(nb,nb)
def oMV(j: Nat, i: Nat) -> Real: return 0 if i<j or par(i)!=par(j) or (i!=j and pr(i)*pr(j)==0) else 1 if i==j else -rnd(1099511627776,sum((0 if (u*7+v+1)*49<=j or i<=(u*7+v)*49 else sum(((oMU(i,(((u*7+v)*7+w)*7+k))*oMV(j,(((u*7+v)*7+w)*7+k)) if j<=(((u*7+v)*7+w)*7+k) and pr((((u*7+v)*7+w)*7+k))==1 else 0) if (((u*7+v)*7+w)*7+k)<i else 0) for w in range(7) for k in range(7))) for u in range(7) for v in range(7)))
@table(nb,nb)
def oM(i: Nat, j: Nat) -> Real: return ((oMV(j,i)*oMd(j)/sqrt(oMW(i,i))*0.9999999995 if pr(i)==1 and pr(j)==1 else 0) if j<=i else 0) if par(i)==par(j) else 0
def oMA(i: Nat, j: Nat) -> Real: return (sum((oM(i,bo(i)+k)*oA(j,bo(i)+k)) for k in range((i+1)-bo(i))) if par(i)==par(j) else 0)
@table(nb,nb)
def oMAf(i: Nat, j: Nat) -> Real: return ((sum((0 if pr(bo(i)+k)!=1 else oM(i,bo(i)+k)*oAf(j,bo(i)+k)) for k in range((i+1)-bo(i))) if par(i)==par(j) else 0)) if pr(i)==1 and pr(j)==1 else 0
assert psd(nb, lambda i, j:  (real(1) if i==j else 0)-((real(1) if i==j else 2)*(sum((0 if pr(bo(i)+k)!=1 else oM(i,bo(i)+k)*oMAf(j,bo(i)+k)) for k in range((i+1)-bo(i))) if par(i)==par(j) else 0) if i<=j else 0))
def oMB(j: Nat, i: Nat) -> Real: return (sum((oM(i,bo(i)+k)*oBt(j,bo(i)+k)) for k in range((i+1)-bo(i))) if par(i)==par(j) else 0)
@table(nb,nb)
def oMBf(j: Nat, i: Nat) -> Real: return ((sum((0 if pr(bo(i)+k)!=1 else oM(i,bo(i)+k)*oBtf(j,bo(i)+k)) for k in range((i+1)-bo(i))) if par(i)==par(j) else 0)) if pr(i)==1 else 0
def oG0(i: Nat, j: Nat) -> Real: return (sum((oMB(i,bo(i)+k)*oMB(j,bo(i)+k)) for k in range(be(i)-bo(i))) if par(i)==par(j) else 0) if j<=i else 0
@table(nb,nb)
def oG0f(i: Nat, j: Nat) -> Real: return (sum((oMBf(i,bo(i)+k)*oMBf(j,bo(i)+k)) for k in range(be(i)-bo(i))) if par(i)==par(j) else 0) if j<=i else 0
def oG(i: Nat, j: Nat) -> Real: return oG0(i,j) if j<=i else oG0(j,i)
def oGf(i: Nat, j: Nat) -> Real: return oG0f(i,j) if j<=i else oG0f(j,i)
def oEff(i: Nat, j: Nat) -> Real: return oLam(i,j)+oP(i,j)+oDe*oX(i,j)+oG(i,j)
def oEfff(i: Nat, j: Nat) -> Real: return oLam(i,j)+oP(i,j)+oDe*oX(i,j)+oGf(i,j)

def nkk_() -> Nat: ...
nkk = nkk_()
def rn2_() -> Nat: ...
rn2 = rn2_()
def rn3_() -> Nat: ...
rn3 = rn3_()
def rm3_() -> Nat: ...
rm3 = rm3_()
def rnz_() -> Nat: ...
rnz = rnz_()
def rnk_() -> Nat: ...
rnk = rnk_()
def rnj_() -> Nat: ...
rnj = rnj_()
def rno_() -> Nat: ...
rno = rno_()
def rnu_() -> Nat: ...
rnu = rnu_()
def rLam_() -> Real: ...
rLam = rLam_()
def rEta_() -> Real: ...
rEta = rEta_()
def kc0(t: Nat) -> Real: ...
def ke0(t: Nat) -> Real: ...
def kc(t: Nat) -> Real: return abs(kc0(t))
def ke(t: Nat) -> Real: return max(ke0(t),0.000000001)
def rI(a: Nat) -> Nat: ...
def zt(z: Nat) -> Nat: ...
def zi(z: Nat, k: Nat) -> Nat: ...
def gn(t: Nat, k: Nat) -> Nat: ...
def gp(t: Nat, k: Nat, i: Nat) -> Real: ...
def rO(k: Nat, z: Nat) -> Real: ...
def rPh(i: Nat, p: Nat) -> Real: ...
def rBt(k: Nat, i: Nat, p: Nat) -> Real: ...
def rEt(k: Nat) -> Real: ...
def rLa(i: Nat, k: Nat, l: Nat) -> Real: ...
def rL(r: Nat, a: Nat) -> Real: ...
def rLb(i: Nat, t: Nat) -> Real: ...
def ru(a: Nat, j: Nat, k: Nat) -> Nat: ...
def ruS(u: Nat) -> Nat: ...
def ruI(u: Nat) -> Nat: ...
def rtn(a: Nat) -> Nat: return hn(shL(fS(rI(a))),fM(rI(a)))
@table(rn3,10)
def rtc(a: Nat, j: Nat) -> Real: return shN(fS(rI(a)))*yc(shL(fS(rI(a))),fM(rI(a)),j)
assert rn2<=rn3 and rnk<=rnj and 0<rLam and 3<=nkk and all((0<rEt(k)) for k in range(rnk)) and all((0<rLb(i,t)) for i in range(rno) for t in range(3))
def rnv_() -> Nat: ...
rnv = rnv_()
assert all((rI(a)<nb and all((ruS(ru(a,j,k))==fS(rI(a)) and ruI(ru(a,j,k))==he(shL(fS(rI(a))),fM(rI(a)),j,k)) for j in range(rtn(a)) for k in range(3))) for a in range(rn3))
assert all((zt(z)<3 and all((zi(z,k)<gn(zt(z),k)) for k in range(3))) for z in range(rnz))
@table(rnz,rnz)
def zG(a: Nat, b: Nat) -> Real: return kc(zt(a))*exp(-ke(zt(a))*sum(((gp(zt(a),k,zi(a,k))-gp(zt(b),k,zi(b,k)))**2) for k in range(3))) if zt(b)==zt(a) else 0
@table(rnj,rnz)
def zGO(l: Nat, a: Nat) -> Real: return sum((zG(a,b)*rO(l,b)) for b in range(rnz))
def zOk(k: Nat, l: Nat) -> Real: return sum((rO(k,a)*zGO(l,a)) for a in range(rnz))
assert psd(rnj, lambda k, l:  (real(1) if k==l else 0)-zOk(k,l)) and psd(rnk, lambda k, l:  (real(1) if k==l else 0)-zOk(k,l))
def rS(a: Nat, b: Nat) -> Real: return sM(rI(a),rI(b))
@table(rm3,rn3)
def rSL(r: Nat, a: Nat) -> Real: return sum((rL(r,b)*rS(a,b)) for b in range(rn3))
assert psd(rm3, lambda r, s:  (real(1) if r==s else 0)-sum((rL(r,a)*rSL(s,a)) for a in range(rn3)))
assert all((psd(rnk, lambda k, l:  rLa(i,k,l))) for i in range(rno)) and psd(rnk*rno, lambda a, b:  (rLa(a%rno,a//rno,b//rno) if a%rno==b%rno else 0)-(2+rEt(a//rno)+1/rEt(a//rno) if a//rno==b//rno else 0))
def rtr(k: Nat, u: Nat, v: Nat, c: Real, C: Real) -> Real: return qm_triple(shE(ruS(u)),nuX(shA(ruS(u)),k),ruI(u),shE(ruS(v)),nuX(shA(ruS(v)),k),ruI(v),c,C,0)
@table(3,rnv,rnu,3,9)
def rT3(k: Nat, u: Nat, v: Nat, t: Nat, i: Nat) -> Real: return rtr(k,u,v,ke(t),gp(t,k,i)) if i<gn(t,k) else 0
def rt4(k: Nat, u: Nat, v: Nat, t: Nat, i: Nat, j: Nat) -> Real: return exp(-(ke(t)/2)*(gp(t,k,i)-gp(t,k,j))**2)*rtr(k,u,v,2*ke(t),(gp(t,k,i)+gp(t,k,j))/2)
@table(3,rnv,rnv,3,9,9)
def rT4(k: Nat, u: Nat, v: Nat, t: Nat, i: Nat, j: Nat) -> Real: return rt4(k,u,v,t,i,j) if i<gn(t,k) and j<gn(t,k) else 0
@table(rn3,rnz,rn2)
def rJ(a: Nat, z: Nat, p: Nat) -> Real: return kc(zt(z))*sum((rtc(p,i)*sum((rtc(a,j)*(rT3(0,ru(p,i,0),ru(a,j,0),zt(z),zi(z,0))*rT3(1,ru(p,i,1),ru(a,j,1),zt(z),zi(z,1))*rT3(2,ru(p,i,2),ru(a,j,2),zt(z),zi(z,2)))) for j in range(rtn(a)))) for i in range(rtn(p)))
@table(rno,rn3,rnz)
def ra1(i: Nat, a: Nat, z: Nat) -> Real: return sum((rPh(i,p)*rJ(a,z,p)) for p in range(rn2))
@table(rno,rnj,rn3)
def ra2(i: Nat, k: Nat, a: Nat) -> Real: return sum((rO(k,z)*ra1(i,a,z)) for z in range(rnz))
@table(rno,rnj,rm3)
def ra3(i: Nat, k: Nat, r: Nat) -> Real: return sum((rL(r,a)*ra2(i,k,a)) for a in range(rn3))
@table(rno,rnz,rn2)
def rC(i: Nat, z: Nat, p: Nat) -> Real: return sum((rO(k,z)*rBt(k,i,p)) for k in range(rnk))
@table(rno,3,rn3)
def rb2(i: Nat, t: Nat, a: Nat) -> Real: return sum((sum((rC(i,z,p)*rJ(a,z,p)) for p in range(rn2)) if zt(z)==t else 0) for z in range(rnz))
@table(rno,3,rm3)
def rb3(i: Nat, t: Nat, r: Nat) -> Real: return sum((rL(r,a)*rb2(i,t,a)) for a in range(rn3))
@table(rno,3,rn2,9,9,9)
def rCg(i: Nat, t: Nat, p: Nat, a: Nat, b: Nat, c: Nat) -> Real: return sum((kc(t)*rC(i,z,p) if zt(z)==t and zi(z,0)==a and zi(z,1)==b and zi(z,2)==c else 0) for z in range(rnz)) if a<gn(t,0) and b<gn(t,1) and c<gn(t,2) else 0
def rten(i: Nat, t: Nat, p: Nat, q: Nat, m: Nat, n: Nat) -> Real:
    @table(gn(t,0),gn(t,1),gn(t,2))
    def U(a: Nat, b: Nat, c: Nat) -> Real: return sum((rT4(2,ru(p,m,2),ru(q,n,2),t,c,f)*rCg(i,t,q,a,b,f)) for f in range(gn(t,2)))
    @table(gn(t,0),gn(t,1),gn(t,2))
    def V(a: Nat, b: Nat, c: Nat) -> Real: return sum((rT4(1,ru(p,m,1),ru(q,n,1),t,b,e)*U(a,e,c)) for e in range(gn(t,1)))
    return sum((rCg(i,t,p,a,b,c)*sum((rT4(0,ru(p,m,0),ru(q,n,0),t,a,d)*V(d,b,c)) for d in range(gn(t,0)))) for a in range(gn(t,0)) for b in range(gn(t,1)) for c in range(gn(t,2)))
@table(rno,3,rn2)
def rNp(i: Nat, t: Nat, p: Nat) -> Real: return sum(((real(1) if p==q else 2)*sum((rtc(p,m)*sum((rtc(q,n)*rten(i,t,p,q,m,n)) for n in range(rtn(q)))) for m in range(rtn(p)))) for q in range(p+1))
@table(rno,rno)
def rPP(i: Nat, j: Nat) -> Real: return sum((rPh(i,p)*sum((rPh(j,q)*rS(p,q)) for q in range(rn2))) for p in range(rn2))
@table(rnk,rno,rn2)
def rSB(k: Nat, j: Nat, p: Nat) -> Real: return sum((rBt(k,j,q)*rS(p,q)) for q in range(rn2))
@table(rnk,rno,rno)
def rBB(k: Nat, i: Nat, j: Nat) -> Real: return sum((rBt(k,i,p)*rSB(k,j,p)) for p in range(rn2))
def rRa(i: Nat) -> Real: return sum((kc(t)) for t in range(3))*rPP(i,i)-sum((ra3(i,k,r)*ra3(i,k,r)) for k in range(rnj) for r in range(rm3))
def rRb(i: Nat, t: Nat) -> Real: return sum((rNp(i,t,p)) for p in range(rn2))-sum((rb3(i,t,r)*rb3(i,t,r)) for r in range(rm3))
assert show(sum((rRa(i)/(4*rLam)+sum((show(rRb(i,t))/(4*rLb(i,t))) for t in range(3))) for i in range(rno)))<=rEta
@table(rn2,rm3)
def rN0(p: Nat, r: Nat) -> Real: return sum((sum((rPh(i,p)*rb3(i,t,r)) for t in range(3))-sum((rBt(k,i,p)*ra3(i,k,r)) for k in range(rnk))) for i in range(rno))
def rN1(p: Nat, a: Nat) -> Real: return sum((rN0(p,r)*rL(r,a)) for r in range(rm3))
@table(rno,rno)
def rHH(i: Nat, j: Nat) -> Real: return sum(((1+rEt(k))*rBB(k,i,j)) for k in range(rnk))
@table(rnk,rno,rn2)
def rQ1(k: Nat, i: Nat, q: Nat) -> Real: return (1+rEt(k))*sum((rPP(i,j)*rBt(k,j,q)) for j in range(rno))
@table(rnk,rno,rn2)
def rQ2(k: Nat, i: Nat, q: Nat) -> Real: return 2*rPP(i,i)*sum((rLa(i,k,l)*rBt(l,i,q)) for l in range(rnk))
def rN2(p: Nat, q: Nat) -> Real: return 1/2*(sum((rBt(k,i,p)*rQ1(k,i,q)) for k in range(rnk) for i in range(rno))-sum((rBt(k,i,p)*rQ2(k,i,q)) for k in range(rnk) for i in range(rno))-sum((rHH(i,j)*rPh(i,p)*rPh(j,q)) for i in range(rno) for j in range(rno)))
def rN3(p: Nat, q: Nat) -> Real: return sum((sum((rLb(i,t)*rPh(i,p)*rPh(i,q)) for t in range(3))+sum((rLam*rBt(k,i,p)*rBt(k,i,q)) for k in range(rnk))) for i in range(rno))
def rX3(a: Nat, b: Nat) -> Real: return sum((rL(r,a)*rL(r,b)) for r in range(rm3))
@table(rn3,rn3)
def rNN(a: Nat, b: Nat) -> Real: return rEta*rX3(a,b)+(rN1(a,b)+(rN2(a,b)-rN3(a,b) if b<rn2 else 0) if a<rn2 else 0)

@table(15,15)
def hco(e: Nat, j: Nat) -> Real: return choose(e,j)*gmo(e-j)
def okj(n: Nat, j: Nat) -> Nat: return 1 if j<=n and (n+j)%2==0 else 0
def hh0(l: Nat, m: Nat, L: Nat, M: Nat, x: Nat, y: Nat, z: Nat) -> Real: return sum((yc(l,m,i)*yc(L,M,j)*(hco(he(l,m,i,0)+he(L,M,j,0),x)*hco(he(l,m,i,1)+he(L,M,j,1),y)*hco(he(l,m,i,2)+he(L,M,j,2),z))) for i in range(hn(l,m)) for j in range(hn(L,M)))
def hL(h: Nat) -> Nat: ...
assert all((hL(l*l+m)==l) for l in range(8) for m in range(2*l+1))
@table(64,64,8,15,15)
def hhT(h: Nat, g: Nat, k: Nat, s: Nat, x: Nat) -> Real: return hh0(hL(h),h-hL(h)*hL(h),hL(g),g-hL(g)*hL(g),x,s-x,2*k+(hL(h)+hL(g))%2-s) if 2*k<=hL(h)+hL(g) and x<=s and s<=2*k+1 else 0
@table(15,15,15)
def fac3(j: Nat, s: Nat, x: Nat) -> Real: return factorial(x)*factorial(s-x)*factorial(j-s)
def ang(a: Nat, b: Nat, c: Nat, d: Nat, m: Nat, n: Nat, o: Nat, p: Nat, j: Nat) -> Real: return sum((fac3(j,s,x)*hhT(a*a+m,c*c+o,j//2,s,x)*hhT(b*b+n,d*d+p,j//2,s,x)) for s in range(j+1) for x in range(s+1)) if okj(a+c,j)==1 and okj(b+d,j)==1 else 0
def cg0(h: Nat, g: Nat, J: Nat, M: Nat) -> Real: ...
def cg1(h: Nat, g: Nat, J: Nat, M: Nat) -> Real: ...
def cgs(h: Nat, g: Nat, J: Nat, M: Nat) -> Real: return cg0(h,g,J,M)+cg1(h,g,J,M)
@table(11,21,64,64)
def cgT(J: Nat, M: Nat, h: Nat, g: Nat) -> Real: return (cgs(h,g,J,M)+(-1)**J*cgs(g,h,J,M))/2
def cgf(a: Nat, b: Nat, J: Nat, M: Nat, m: Nat, n: Nat) -> Real: return cgT(J,M,a*a+m,b*b+n)
def asc(n: Nat) -> Real: ...
def aEps_() -> Real: ...
aEps = aEps_()
def aon(a: Nat, b: Nat, J: Nat) -> Nat: ...
def agr(a: Nat, b: Nat, c: Nat, d: Nat, J: Nat, j: Nat) -> Real: return sum((0 if cg0(a*a+m,b*b+n,J,J)==0 else cgf(a,b,J,J,m,n)*sum((0 if cg0(c*c+o,d*d+p,J,J)==0 else cgf(c,d,J,J,o,p)*ang(a,b,c,d,m,n,o,p,j)) for o in range(2*c+1) for p in range(2*d+1))) for m in range(2*a+1) for n in range(2*b+1))
@table(8,8,8,8,11,15)
def al0(a: Nat, b: Nat, c: Nat, d: Nat, J: Nat, j: Nat) -> Real: return agr(a,b,c,d,J,j) if aon(a,b,J)==1 and aon(c,d,J)==1 and okj(a+c,j)==1 and okj(b+d,j)==1 else 0
@table(8,8,8,8,11,15)
def alp(a: Nat, b: Nat, c: Nat, d: Nat, J: Nat, j: Nat) -> Real: return (al0(a,b,c,d,J,j)+al0(b,a,d,c,J,j))/2
def mpw(x: Real, y: Real, n: Nat) -> Real: return x if n==0 else x*y if n==1 else x*y*y if n==2 else x*y**n

def cln(a: Nat, b: Nat, J: Nat, M: Nat) -> Nat: ...
def clm(a: Nat, b: Nat, J: Nat, M: Nat, k: Nat) -> Nat: ...
def clo(a: Nat, b: Nat, J: Nat, M: Nat, k: Nat) -> Nat: ...
def aerr(a: Nat, b: Nat, c: Nat, d: Nat, j: Nat) -> Real:
    @table(2*a+1,2*b+1,2*c+1,2*d+1)
    def G(m: Nat, n: Nat, o: Nat, p: Nat) -> Real: return ang(a,b,c,d,m,n,o,p,j)
    def one(K: Nat, N: Nat) -> Real:
        @table(2*a+1,2*b+1)
        def H(m: Nat, n: Nat) -> Real: return sum((cgf(c,d,K,N,clm(c,d,K,N,k),clo(c,d,K,N,k))*G(m,n,clm(c,d,K,N,k),clo(c,d,K,N,k))) for k in range(cln(c,d,K,N)))
        return sum((sum((abs(sum((cgf(a,b,J,M,clm(a,b,J,M,k),clo(a,b,J,M,k))*H(clm(a,b,J,M,k),clo(a,b,J,M,k))) for k in range(cln(a,b,J,M)))-(alp(a,b,c,d,J,j) if J==K and M==N else 0))) for M in range(2*J+1)) if aon(a,b,J)==1 else 0) for J in range(11))
    return sum((sum((one(K,N)) for N in range(2*K+1)) if aon(c,d,K)==1 else 0) for K in range(11))
@table(8,8,8,8,15)
def aerT(a: Nat, b: Nat, c: Nat, d: Nat, j: Nat) -> Real: return aerr(a,b,c,d,j) if okj(a+c,j)==1 and okj(b+d,j)==1 else 0
assert 0<=aEps and all((aerT(a,b,c,d,j)<=aEps*(abs(asc(a+c))*abs(asc(b+d)))) for a in range(8) for b in range(8) for c in range(8) for d in range(8) for j in range(15))
def prj(a: Nat, b: Nat, c: Nat, d: Nat, J: Nat, m: Nat, n: Nat, o: Nat, p: Nat) -> Real: return sum((cgf(a,b,J,M,m,n)*cgf(c,d,J,M,o,p)) for M in range(2*J+1))
def prp(t: Nat, a: Nat, b: Nat, c: Nat, d: Nat, J: Nat, m: Nat, n: Nat, o: Nat, p: Nat) -> Real: return prj(a,b,c,d,J,m,n,o,p) if t==0 else prj(a,d,c,b,J,m,p,o,n) if t==1 else prj(a,c,d,b,J,m,o,p,n)
def rfl_(t: Nat, a: Nat, b: Nat, c: Nat, d: Nat, J: Nat) -> Nat: ...
def rco(t: Nat, a: Nat, b: Nat, c: Nat, d: Nat, J: Nat, K: Nat) -> Real: ...
assert all((rfl_(t,a,b,c,d,J)==0 or all((abs(prp(t,a,b,c,d,J,m,n,o,p)-sum((0 if rco(t,a,b,c,d,J,K)==0 else rco(t,a,b,c,d,J,K)*prj(a,b,c,d,K,m,n,o,p)) for K in range(11)))<=0.0000000000001) for m in range(2*a+1) for n in range(2*b+1) for o in range(2*c+1) for p in range(2*d+1))) for a in range(8) for b in range(8) for c in range(8) for d in range(8) for t in range(3) for J in range(11))
assert all((all((clm(a,b,J,M,k)<2*a+1 and clo(a,b,J,M,k)<2*b+1) for k in range(cln(a,b,J,M))) and all((sum((real(1) if clm(a,b,J,M,k)==m and clo(a,b,J,M,k)==n else 0) for k in range(cln(a,b,J,M)))==1 or cgf(a,b,J,M,m,n)==0) for m in range(2*a+1) for n in range(2*b+1))) for a in range(8) for b in range(8) for J in range(11) for M in range(2*J+1))

def un1_() -> Nat: ...
un1 = un1_()
def un2_() -> Nat: ...
un2 = un2_()
def uwn_() -> Nat: ...
uwn = uwn_()
def ucn_() -> Nat: ...
ucn = ucn_()
def upn_() -> Nat: ...
upn = upn_()
def uc0_() -> Real: ...
uc0 = uc0_()
def u1c(i: Nat) -> Real: ...
def u1e0(i: Nat) -> Real: ...
def u2c(i: Nat) -> Real: ...
def u2e0(i: Nat) -> Real: ...
def uwc(A: Nat, i: Nat) -> Real: ...
def uwe0(A: Nat, i: Nat) -> Real: ...
def ucc(i: Nat) -> Real: ...
def uce0(i: Nat) -> Real: ...
def upm(A: Nat, i: Nat) -> Real: ...
def u1e(i: Nat) -> Real: return abs(u1e0(i))
def u2e(i: Nat) -> Real: return abs(u2e0(i))
def uwe(A: Nat, i: Nat) -> Real: return abs(uwe0(A,i))
def uce(i: Nat) -> Real: return abs(uce0(i))
def uP1(r: Real, R: Real, k: Nat) -> Real: return sum((bel(ucc(j),uce(j),7,r,R,k)) for j in range(ucn))
def uP2(r: Real, R: Real, k: Nat) -> Real: return sum((sum((bel(ucc(j)*u1c(i),uce(j)+u1e(i),9,r,R,k)) for i in range(un1))+sum((bel(ucc(j)*u2c(i),uce(j)+u2e(i),9,r,R,k)) for i in range(un2))) for j in range(ucn))
def ums_() -> Nat: ...
ums = ums_()
def umsh(i: Nat) -> Real: ...
assert all((0<=uP1(msh(i),msh(i+1),0)+sum((min(0,uP1(msh(i),msh(i+1),k+1))) for k in range(7))) for i in range(mshN))
assert umsh(0)==0 and umsh(ums)==0 and 0<ums and all((1<=uP2(umsh(i),umsh(i+1),0)+sum((min(0,uP2(umsh(i),umsh(i+1),k+1))) for k in range(9))) for i in range(ums))
assert all((u2c(i)<=0) for i in range(un2))
def uP3(A: Nat, r: Real, R: Real, k: Nat) -> Real: return sum((bel(uwc(A,j),uwe(A,j),7,r,R,k)) for j in range(uwn))
def upl(i: Nat) -> Real: return i/1000
def upr(i: Nat) -> Real: return (real(i)+1)/1000 if i<upn else 0
assert 3154<=upn and all((0<upm(A,i) and upm(A,i)<=1 and 1/upm(A,i)<=uP3(A,upl(i),upr(i),0)+sum((min(0,uP3(A,upl(i),upr(i),k+1))) for k in range(7))) for A in range(2) for i in range(upn+1))
assert all((i+j+2<=3154 or upm(0,i)+upm(1,j)<=1) for i in range(upn+1) for j in range(upn+1))
unt = un1*uwn+un2
@table(2,unt)
def utc(A: Nat, t: Nat) -> Real: return u1c(t//uwn)*uwc(A,t%uwn) if t<un1*uwn else u2c(t-un1*uwn)
@table(2,unt)
def utt(A: Nat, t: Nat) -> Real: return u1e(t//uwn) if t<un1*uwn else u2e(t-un1*uwn)
@table(2,unt)
def utk(A: Nat, t: Nat) -> Real: return uwe(A,t%uwn) if t<un1*uwn else 0

def an0_() -> Nat: ...
an0 = an0_()
def am0_() -> Nat: ...
am0 = am0_()
def ac0_() -> Nat: ...
ac0 = ac0_()
def ab0_() -> Nat: ...
ab0 = ab0_()
def abr0_() -> Nat: ...
abr0 = abr0_()
def abk0_() -> Nat: ...
abk0 = abk0_()
def aw00_() -> Real: ...
aw00 = aw00_()
def ad0_() -> Real: ...
ad0 = ad0_()
def sL0(a: Nat) -> Nat: ...
def sn0(a: Nat) -> Nat: ...
def ss0(a: Nat, i: Nat) -> Nat: ...
def so0(a: Nat) -> Nat: ...
def osh0(p: Nat) -> Nat: ...
def om0(p: Nat) -> Nat: ...
def oix0(p: Nat, i: Nat) -> Nat: ...
def sco0(a: Nat, i: Nat) -> Real: ...
def scl0(s: Nat, t: Nat) -> Nat: ...
def snm0(c: Nat) -> Nat: ...
def ses0(c: Nat) -> Real: ...
@table(an0,14)
def scc0(a: Nat, i: Nat) -> Real: return sco0(a,i)*shN(ss0(a,i))
assert so0(0)==0 and so0(an0)==am0 and all((sL0(a)<8 and so0(a+1)==so0(a)+(2*sL0(a)+1) and all((so0(a)+m<am0 and osh0(so0(a)+m)==a and om0(so0(a)+m)==m and all((fS(oix0(so0(a)+m,i))==ss0(a,i) and fM(oix0(so0(a)+m,i))==m and shA(ss0(a,i))==0 and shL(ss0(a,i))==sL0(a)) for i in range(sn0(a)))) for m in range(2*sL0(a)+1))) for a in range(an0))
assert all((ses0(scl0(ss0(a,i),ss0(c,k)))==shE(ss0(a,i))+shE(ss0(c,k)) and sL0(a)+sL0(c)<=snm0(scl0(ss0(a,i),ss0(c,k)))) for a in range(an0) for c in range(an0) for i in range(sn0(a)) for k in range(sn0(c)))
assert all((oix0(p,i)<nb) for p in range(am0) for i in range(sn0(osh0(p)))) and psd(am0, lambda p, q:  (real(1) if p==q else 0)-sum((sco0(osh0(p),i)*sum((sco0(osh0(q),j)*sM(oix0(p,i),oix0(q,j))) for j in range(sn0(osh0(q))))) for i in range(sn0(osh0(p)))))
def qA0(c: Nat, t: Nat) -> Real: return ses0(c)+(utt(0,t)+utk(0,t)/4)
def qw0(t: Nat) -> Real: return utt(0,t)-utk(0,t)/4
def qD0(c: Nat, d: Nat, t: Nat) -> Real: return qA0(c,t)*qA0(d,t)-qw0(t)**2
@table(ac0,ac0,unt)
def qP0(c: Nat, d: Nat, t: Nat) -> Real: return utc(0,t)*(pi/sqrt(qD0(c,d,t)))**3
@table(ac0,ac0,unt)
def qS0(c: Nat, d: Nat, t: Nat) -> Real: return sqrt(qA0(d,t)/(2*qD0(c,d,t)))
@table(ac0,ac0,unt)
def qT0(c: Nat, d: Nat, t: Nat) -> Real: return qS0(c,d,t)**2
@table(ac0,ac0,unt)
def qR0(c: Nat, d: Nat, t: Nat) -> Real: return qw0(t)/(2*qD0(c,d,t))/(qS0(c,d,t)*qS0(d,c,t))*qS0(c,d,t)*qS0(d,c,t)
def qrad0(c: Nat, d: Nat, n: Nat, m: Nat, j: Nat) -> Real: return sum((mpw(mpw(mpw(qP0(c,d,t),qT0(c,d,t),(n-j)//2),qT0(d,c,t),(m-j)//2),qR0(c,d,t),j)) for t in range(unt))
@table(ac0,ac0,16,8,8)
def qG0(c: Nat, d: Nat, n: Nat, m: Nat, j: Nat) -> Real: return qrad0(c,d,n,2*m+n%2,2*j+n%2) if d<=c and n<=snm0(c) and 2*m+n%2<=snm0(d) and 2*j<=n and j<=m else 0
def qF0(c: Nat, d: Nat, n: Nat, m: Nat, j: Nat) -> Real: return qG0(c,d,n,m,j) if d<=c else qG0(d,c,2*m+n%2,n//2,j)
@table(8,8,an0,an0,ac0)
def qH0(m: Nat, j: Nat, a: Nat, c: Nat, d: Nat) -> Real: return sum((scc0(a,i)*sum((scc0(c,k)*qF0(scl0(ss0(a,i),ss0(c,k)),d,sL0(a)+sL0(c),m,j)) for k in range(sn0(c)))) for i in range(sn0(a))) if 2*m<=snm0(d) and 2*j<=sL0(a)+sL0(c) and j<=m else 0
def qC0(a: Nat, b: Nat, c: Nat, d: Nat, j: Nat) -> Real: return sum((scc0(b,i)*sum((scc0(d,k)*qH0((sL0(b)+sL0(d))//2,j//2,a,c,scl0(ss0(b,i),ss0(d,k)))) for k in range(sn0(d)))) for i in range(sn0(b)))
def qU0(J: Nat, a: Nat, b: Nat, c: Nat, d: Nat) -> Real: return sum((alp(sL0(a),sL0(b),sL0(c),sL0(d),J,j)*qC0(a,b,c,d,j) if okj(sL0(a)+sL0(c),j)==1 and okj(sL0(b)+sL0(d),j)==1 else 0) for j in range(15))
@table(8,8,ac0)
def qM0(m: Nat, j: Nat, d: Nat) -> Real: return sum((abs(asc(sL0(a)+sL0(c)))*abs(qH0(m,j,a,c,d))) for a in range(an0) for c in range(an0))
qB0 = sum((abs(asc(sL0(b)+sL0(d)))*sum((abs(scc0(b,i))*sum((abs(scc0(d,k))*qM0((sL0(b)+sL0(d))//2,j//2,scl0(ss0(b,i),ss0(d,k)))) for k in range(sn0(d)))) for i in range(sn0(b)))) for b in range(an0) for d in range(an0) for j in range(15))
def bJ0(b: Nat) -> Nat: ...
def bP0(b: Nat) -> Nat: ...
def bn0(b: Nat) -> Nat: ...
def bk0(b: Nat) -> Nat: ...
def ba0(b: Nat, i: Nat) -> Nat: ...
def bb0(b: Nat, i: Nat) -> Nat: ...
def bo0(b: Nat) -> Nat: ...
def bG00(s: Nat, k: Nat, r: Nat) -> Real: ...
def bG0(b: Nat, s: Nat, k: Nat, i: Nat) -> Real: return bG00(s,k,bo0(b)+i)
assert all((bJ0(b)<11 and bk0(b)<=bn0(b) and all((b==c or bJ0(b)!=bJ0(c) or bP0(b)!=bP0(c)) for c in range(ab0)) and all((ba0(b,i)<an0 and bb0(b,i)<an0 and (sL0(ba0(b,i))+sL0(bb0(b,i)))%2==bP0(b) and aon(sL0(ba0(b,i)),sL0(bb0(b,i)),bJ0(b))==1 and aon(sL0(bb0(b,i)),sL0(ba0(b,i)),bJ0(b))==1) for i in range(bn0(b)))) for b in range(ab0))
assert show(4*(aEps*qB0)*real(sum((bn0(b)) for b in range(ab0) for s in range(2) for M in range(2*bJ0(b)+1))))<=0.0000001
def gN0(t: Nat, J: Nat) -> Nat: ...
def gI0(t: Nat, J: Nat, a: Nat, b: Nat) -> Nat: ...
def gZ00(t: Nat, J: Nat, i: Nat, j: Nat) -> Real: ...
def gW0(i: Nat) -> Real: ...
def gZ0(t: Nat, J: Nat, i: Nat, j: Nat) -> Real: return gZ00(t,J,max(i,j),min(i,j))
def gY0(t: Nat, J: Nat, i: Nat, j: Nat) -> Real: return gZ0(t,J,i,j)-(gW0(i)*gW0(j) if t==2 and J==0 else 0)
assert all((psd(gN0(t,J), lambda i, j:  gY0(t,J,i,j))) for t in range(3) for J in range(11))
def zf0(t: Nat, J: Nat, a: Nat, b: Nat, c: Nat, d: Nat) -> Real: return gZ0(t,J,gI0(t,J,a,b),gI0(t,J,c,d)) if gI0(t,J,a,b)<gN0(t,J) and gI0(t,J,c,d)<gN0(t,J) else 0
@table(an0,an0)
def zm0(a: Nat, b: Nat) -> Nat: return sum((1 if gI0(t,J,a,b)<gN0(t,J) else 0) for t in range(3) for J in range(11))
def zF00(t: Nat, p: Nat, q: Nat, r: Nat, s: Nat) -> Real: return sum((0 if zf0(t,J,osh0(p),osh0(q),osh0(r),osh0(s))==0 else zf0(t,J,osh0(p),osh0(q),osh0(r),osh0(s))*prj(sL0(osh0(p)),sL0(osh0(q)),sL0(osh0(r)),sL0(osh0(s)),J,om0(p),om0(q),om0(r),om0(s))) for J in range(11))
def zA0(t: Nat, p: Nat, q: Nat, r: Nat, s: Nat) -> Real: return 0 if zm0(osh0(p),osh0(q))==0 or zm0(osh0(r),osh0(s))==0 else zF00(t,p,q,r,s)
def zw0(p: Nat, q: Nat) -> Real: return (gW0(gI0(2,0,osh0(p),osh0(q))) if gI0(2,0,osh0(p),osh0(q))<gN0(2,0) else 0)*cgf(sL0(osh0(p)),sL0(osh0(q)),0,0,om0(p),om0(q))
@table(am0,am0)
def aX0(p: Nat, r: Nat) -> Real: return sum((zA0(0,q,p,r,q)+zA0(0,p,q,q,r)-2*zA0(0,q,p,q,r)-2*zA0(0,p,q,r,q)+3/2*zA0(1,p,q,r,q)+zA0(2,p,q,r,q)) for q in range(am0))-2*aw00*zw0(p,r)
def zz0(t: Nat, J: Nat, a: Nat, b: Nat, c: Nat, d: Nat) -> Real: return zf0(0,J,a,b,c,d) if t==0 else -zf0(1,J,a,d,c,b) if t==1 else zf0(2,J,a,c,d,b)-zf0(1,J,a,c,d,b)/2
def zo0(a: Nat, b: Nat, c: Nat, d: Nat) -> Nat: return zm0(a,b)*zm0(c,d)+zm0(a,d)*zm0(c,b)+zm0(a,c)*zm0(d,b)
def bw0(b: Nat, i: Nat) -> Real: return 1/2 if ba0(b,i)==bb0(b,i) else 1
@table(an0,an0,ab0)
def bc0(a: Nat, c: Nat, b: Nat) -> Real: return sum((bw0(b,i)*((real(1) if ba0(b,i)==a and bb0(b,i)==c else 0)+(real(1) if bb0(b,i)==a and ba0(b,i)==c else 0))) for i in range(bn0(b)))
def bm0(K: Nat, a: Nat, b: Nat, c: Nat, d: Nat) -> Real: return sum((bc0(a,b,e)*bc0(c,d,e) if bJ0(e)==K else 0) for e in range(ab0))
assert all((zo0(a,b,c,d)==0 or all((zz0(t,J,a,b,c,d)==0 or (rfl_(t,sL0(a),sL0(b),sL0(c),sL0(d),J)!=0 and all((rco(t,sL0(a),sL0(b),sL0(c),sL0(d),J,K)==0 or bm0(K,a,b,c,d)==1) for K in range(11)))) for t in range(3) for J in range(11))) for a in range(an0) for b in range(an0) for c in range(an0) for d in range(an0))
aE0 = sum((0 if zo0(a,b,c,d)==0 else sum((abs(zz0(t,J,a,b,c,d))) for t in range(3) for J in range(11))) for a in range(an0) for b in range(an0) for c in range(an0) for d in range(an0))
aC0 = show(sum((4*zA0(0,p,q,p,q)-2*zA0(0,p,q,q,p)) for p in range(am0) for q in range(am0))+aw00**2+show(aE0*0.000000021)+552*(2.0002*ad0))
def ay00(K: Nat, a: Nat, b: Nat, c: Nat, d: Nat) -> Real: return sum((0 if rco(t,sL0(a),sL0(b),sL0(c),sL0(d),J,K)==0 else zz0(t,J,a,b,c,d)*rco(t,sL0(a),sL0(b),sL0(c),sL0(d),J,K)) for t in range(3) for J in range(11))
def ay0(K: Nat, a: Nat, b: Nat, c: Nat, d: Nat) -> Real: return 0 if zo0(a,b,c,d)==0 else ay00(K,a,b,c,d)
def ay20(K: Nat, s: Nat, a: Nat, b: Nat, c: Nat, d: Nat) -> Real: return ay0(K,a,b,c,d)+ay0(K,b,a,d,c)+(-1)**s*(ay0(K,a,b,d,c)+ay0(K,b,a,c,d))
def bY0(b: Nat, s: Nat, i: Nat, j: Nat) -> Real: return bw0(b,i)*bw0(b,j)/4*ay20(bJ0(b),s,ba0(b,i),bb0(b,i),ba0(b,j),bb0(b,j))
def abt0_() -> Nat: ...
abt0 = abt0_()
def tb0(r: Nat) -> Nat: ...
def ti0(r: Nat) -> Nat: ...
assert all((tb0(bo0(b)+i)==b and ti0(bo0(b)+i)==i) for b in range(ab0) for i in range(bn0(b)))
def bU00(x: Nat, b: Nat, i: Nat, j: Nat) -> Real: return (qU0(bJ0(b),ba0(b,i),bb0(b,i),ba0(b,j),bb0(b,j)) if x==0 else qU0(bJ0(b),ba0(b,i),bb0(b,i),bb0(b,j),ba0(b,j))) if j<=i else 0
@table(2,abt0,abr0)
def bU10(x: Nat, r: Nat, j: Nat) -> Real: return bU00(x,tb0(r),ti0(r),j)
def bU20(b: Nat, s: Nat, i: Nat, j: Nat) -> Real: return 2*(bU10(0,bo0(b)+max(i,j),min(i,j))+(-1)**s*bU10(1,bo0(b)+max(i,j),min(i,j)))
@table(2,abt0,abr0)
def bU0(s: Nat, r: Nat, j: Nat) -> Real: return bU20(tb0(r),s,ti0(r),j) if j<bn0(tb0(r)) else 0
@table(2,abt0,abk0)
def bV0(s: Nat, r: Nat, k: Nat) -> Real: return sum((bU0(s,r,j)*bG0(tb0(r),s,k,j)) for j in range(bn0(tb0(r))))+0.0000001*bG0(tb0(r),s,k,ti0(r)) if k<bk0(tb0(r)) else 0
def bW0(b: Nat, s: Nat, k: Nat, j: Nat) -> Real: return 2*bG0(b,s,k,j)-(sum((bG0(b,s,k,i)*bV0(s,bo0(b)+i,j)) for i in range(bn0(b))) if j<bk0(b) else 0) if k<bk0(b) else 0
assert all((psd(bn0(b), lambda i, j:  bW0(b,s,i,j)-(bY0(b,s,i,j)-(ad0*bw0(b,i) if i==j else 0)))) for b in range(ab0) for s in range(2))
assert 0<=ad0 and all((sum((bc0(a,b,e) if bJ0(e)==K else 0) for e in range(ab0))<=1) for a in range(an0) for b in range(an0) for K in range(11))
assert all((psd((2*a+1)*(2*b+1), lambda i, j:  (1.0001 if i==j else 0)-sum((cgf(a,b,J,M,i//(2*b+1),i%(2*b+1))*cgf(a,b,J,M,j//(2*b+1),j%(2*b+1))) for J in range(11) for M in range(2*J+1)))) for a in range(8) for b in range(8))

# Left out here: 111 repetitive lines, which define an1_, am1_, ac1_, ab1_, abr1_, abk1_, aw01_, ad1_, sL1, sn1, ss1, so1 and more.

def lqn_() -> Nat: ...
lqn = lqn_()
def lfn_() -> Nat: ...
lfn = lfn_()
def lq(o: Nat, s: Nat) -> Real: ...
def lw(o: Nat, s: Nat) -> Real: ...
def lth(o: Nat) -> Real: ...
def lpc(o: Nat) -> Real: ...
def lf(i: Nat, p: Nat) -> Real: ...
def lKc(t: Nat, w: Real) -> Real: return kc(t)/sqrt(1+ke(t)*w)**3
def lKe(t: Nat, w: Real) -> Real: return ke(t)/(1+ke(t)*w)
def lP(o: Nat, r: Real, R: Real, k: Nat) -> Real: return qm_below_poles(lth(o)/8,-nuZ(o),7,r,R,k)+sum((bel(wc(o,g),we(o,g),7,r,R,k)) for g in range(wn(o)))+sum((bel(lq(o,s)*lKc(t,abs(lw(o,s))),lKe(t,abs(lw(o,s))),7,r,R,k)) for s in range(lqn) for t in range(nkk))
assert oTk+sum((lth(o)) for o in range(6))<=1 and all((0<lth(o) and all((-lpc(o)<=lP(o,msh(i),msh(i+1),0)+sum((min(0,lP(o,msh(i),msh(i+1),k+1))) for k in range(7))) for i in range(mshN))) for o in range(6))
def lQ(r: Real, R: Real, k: Nat) -> Real: return qm_below_poles(0,1,7,r,R,k)+sum((bel(-ucc(j),uce(j),7,r,R,k)) for j in range(ucn))+sum((bel(-kc(t),ke(t),7,r,R,k)) for t in range(nkk))
assert all((-uc0<=lQ(msh(i),msh(i+1),0)+sum((min(0,lQ(msh(i),msh(i+1),k+1))) for k in range(7))) for i in range(mshN))
def emN(e: Nat) -> Nat: return am0 if e==0 else am1 if e==1 else rn3
def emM(e: Nat, a: Nat, b: Nat) -> Real: return aX0(a,b) if e==0 else aX1(a,b) if e==1 else rNN(a,b)
def emK(e: Nat, a: Nat) -> Nat: return sn0(osh0(a)) if e==0 else sn1(osh1(a)) if e==1 else 1
def emI(e: Nat, a: Nat, k: Nat) -> Nat: return oix0(a,k) if e==0 else oix1(a,k) if e==1 else rI(a)
def emC(e: Nat, a: Nat, k: Nat) -> Real: return sco0(osh0(a),k) if e==0 else sco1(osh1(a),k) if e==1 else 1
def emn(e: Nat, p: Nat) -> Nat: ...
def ema(e: Nat, p: Nat, k: Nat) -> Nat: ...
def emc(e: Nat, p: Nat, k: Nat) -> Real: ...
assert all((all((ema(e,p,k)<emN(e)) for p in range(nb) for k in range(emn(e,p))) and all((all((emI(e,a,k)<nb) for k in range(emK(e,a))) and all((sum((emC(e,a,k) if emI(e,a,k)==p else 0) for k in range(emK(e,a)))==sum((emc(e,p,k) if ema(e,p,k)==a else 0) for k in range(emn(e,p)))) for p in range(nb))) for a in range(emN(e)))) for e in range(3))
def emF(e: Nat, p: Nat, q: Nat) -> Real: return sum((emc(e,p,i)*sum((emc(e,q,j)*emM(e,ema(e,p,i),ema(e,q,j))) for j in range(emn(e,q)))) for i in range(emn(e,p)))
def lM(p: Nat, q: Nat) -> Real: return 1/2*emF(0,p,q)+1/2*emF(1,p,q)-emF(2,p,q)-sum((lf(i,p)*lf(i,q)) for i in range(lfn))
lJ = sum((lq(o,s)*sum((lKc(t,abs(lw(o,s))+abs(lw(p,u)))*exp(-lKe(t,abs(lw(o,s))+abs(lw(p,u)))*sum(((nuX(o,k)-nuX(p,k))**2) for k in range(3)))) for t in range(nkk))*lq(p,u)) for o in range(6) for s in range(lqn) for p in range(6) for u in range(lqn))
lowE = show(sum((nuZ(a)*nuZ(b)/sqrt(sum(((nuX(a,k)-nuX(b,k))**2) for k in range(3)))) for a in range(6) for b in range(a))-12*sum((kc(t)) for t in range(nkk))-276*uc0-lJ/2-24*sum((lpc(o)) for o in range(6))-24*rEta-aC0/2-aC1/2-2*sum((sum((lf(i,p)*sum((lf(i,q)*sM(p,q)) for q in range(nb))) for p in range(nb))) for i in range(lfn)))
assert psd(nb, lambda p, q:  oEfff(p,q)-lM(p,q))

def rnc(k: Nat, acc: Nat, step: Nat, x: Real) -> Nat: return acc if k==0 else rnc(k-1,acc if x<acc+step else acc+step,step//2,x)
def ns_() -> Nat: ...
ns = ns_()
def nf_() -> Nat: ...
nf = nf_()
def nv_() -> Nat: ...
nv = nv_()
def sA(s: Nat) -> Nat: ...
def sE0(s: Nat) -> Real: ...
def sO(s: Nat) -> Nat: ...
def sC(s: Nat) -> Nat: ...
def sD(s: Nat) -> Nat: ...
def pS(p: Nat) -> Nat: ...
def pl(p: Nat, k: Nat) -> Nat: ...
def mC(i: Nat, p: Nat) -> Real: ...
def mT(i: Nat, j: Nat, a: Nat, b: Nat) -> Real: ...
@table(ns)
def sE(s: Nat) -> Real: return max(sE0(s),0.0001)
assert sO(0)==0 and sO(ns)==nf and all((sO(s+1)==sO(s)+sC(s) and all((pS(sO(s)+i)==s and pl(sO(s)+i,0)+pl(sO(s)+i,1)+pl(sO(s)+i,2)==sD(s)) for i in range(sC(s)))) for s in range(ns))
def pX(p: Nat, k: Nat) -> Real: return nuX(sA(pS(p)),k)
def pE(p: Nat) -> Real: return sE(pS(p))
@table(nf,nf,3,9)
def pH(p: Nat, q: Nat, k: Nat, t: Nat) -> Real: return eco(pE(p),pX(p,k),pl(p,k),pE(q),pX(q,k),pl(q,k),t)
@table(nf,nf,3,9)
def pG(p: Nat, q: Nat, k: Nat, t: Nat) -> Real: return (-1)**t*pH(p,q,k,t)
@table(ns,ns,3)
def sP(a: Nat, b: Nat, k: Nat) -> Real: return (sE(a)*nuX(sA(a),k)+sE(b)*nuX(sA(b),k))/(sE(a)+sE(b))
@table(nf,nf)
def pOv(p: Nat, q: Nat) -> Real: return prod((ov1(pE(p),pX(p,k),pl(p,k),pE(q),pX(q,k),pl(q,k))) for k in range(3))
def pKin(p: Nat, q: Nat) -> Real: return sum((prod((sl1(pE(p),pX(p,k),pl(p,k),pE(q),pX(q,k),pl(q,k)) if k==a else ov1(pE(p),pX(p,k),pl(p,k),pE(q),pX(q,k),pl(q,k))) for k in range(3))) for a in range(3))/2
def pNuc(p: Nat, q: Nat, o: Nat) -> Real: return 2*pi/(pE(p)+pE(q))*sum((pH(p,q,0,t)*sum((pH(p,q,1,u)*sum((pH(p,q,2,v)*qm_hermite_coulomb(pE(p)+pE(q),t,u,v,sP(pS(p),pS(q),0)-nuX(o,0),sP(pS(p),pS(q),1)-nuX(o,1),sP(pS(p),pS(q),2)-nuX(o,2))) for v in range(pl(p,2)+pl(q,2)+1))) for u in range(pl(p,1)+pl(q,1)+1))) for t in range(pl(p,0)+pl(q,0)+1))
@table(nf,nf)
def pCore(p: Nat, q: Nat) -> Real: return pKin(p,q)-sum((nuZ(o)*pNuc(p,q,o)) for o in range(6))
@table(12+nv,nf)
def mSC(i: Nat, p: Nat) -> Real: return sum((pOv(p,q)*mC(i,q)) for q in range(nf))
@table(12+nv,12+nv)
def mW(i: Nat, j: Nat) -> Real: return sum((mC(j,p)*mSC(i,p)) for p in range(nf))-sum((mW(k,j)*mW(k,i)/mW(k,k)) for k in range(i))
@table(12+nv,nf)
def mU(i: Nat, p: Nat) -> Real: return (mC(i,p)-sum((mW(k,i)/sqrt(mW(k,k))*mU(k,p)) for k in range(i)))/sqrt(mW(i,i))
assert all((0<mW(i,i)) for i in range(12+nv))
@table(12,12,nv,nv)
def mt(i: Nat, j: Nat, a: Nat, b: Nat) -> Real: return (mT(i,j,a,b)+mT(j,i,b,a))/1024
@table(12,12,nv,nv)
def mw(i: Nat, j: Nat, a: Nat, b: Nat) -> Real: return 2*mt(i,j,a,b)-mt(i,j,b,a)
mN = 1+sum((mw(i,j,a,b)*mt(i,j,a,b)) for i in range(12) for j in range(12) for a in range(nv) for b in range(nv))
@table(12,12)
def mDo(i: Nat, j: Nat) -> Real: return -sum((2*mw(i,k,a,b)*mt(j,k,a,b)) for k in range(12) for a in range(nv) for b in range(nv))
@table(nv,nv)
def mDv(a: Nat, b: Nat) -> Real: return sum((2*mw(i,j,a,c)*mt(i,j,b,c)) for c in range(nv) for i in range(12) for j in range(12))
@table(12,12,12,12)
def mO(i: Nat, k: Nat, j: Nat, l: Nat) -> Real: return sum((mw(i,j,a,b)*mt(k,l,a,b)) for a in range(nv) for b in range(nv))
def mR(i: Nat, a: Nat, j: Nat, b: Nat) -> Real: return sum((mw(i,k,a,c)*mw(j,k,b,c)) for k in range(12) for c in range(nv))
def mQ(i: Nat, j: Nat, a: Nat, b: Nat) -> Real: return sum((mt(k,i,b,c)*mt(k,j,a,c)) for k in range(12) for c in range(nv))
@table(12,12,nv,nv)
def mR0(i: Nat, j: Nat, a: Nat, b: Nat) -> Real: return mR(i,a,j,b) if j<=i else 0
@table(12,12,nv,nv)
def mQ0(i: Nat, j: Nat, a: Nat, b: Nat) -> Real: return mQ(i,j,a,b) if j<=i else 0
def mR1(i: Nat, j: Nat, a: Nat, b: Nat) -> Real: return mR0(i,j,a,b) if j<=i else mR0(j,i,b,a)
def mQ1(i: Nat, j: Nat, a: Nat, b: Nat) -> Real: return mQ0(i,j,a,b) if j<=i else mQ0(j,i,b,a)
@table(3,12,12,nv,nv)
def mZ(x: Nat, i: Nat, j: Nat, a: Nat, b: Nat) -> Real: return mt(i,j,a,b) if x==0 else 2*(mw(i,j,a,b)+mR1(i,j,a,b)) if x==1 else -mR1(i,j,b,a)-3*mQ1(i,j,a,b)
@table(nf,nv)
def mV(p: Nat, a: Nat) -> Real: return mU(12+a,p)
@table(3,12,12,nf,nv)
def mZ1(x: Nat, i: Nat, j: Nat, q: Nat, a: Nat) -> Real: return sum((mZ(x,i,j,a,b)*mV(q,b)) for b in range(nv))
@table(3,12,12,nf,nf)
def mZ2(x: Nat, i: Nat, j: Nat, p: Nat, q: Nat) -> Real: return sum((mV(p,a)*mZ1(x,i,j,q,a)) for a in range(nv))
@table(12,12,nf,12)
def mO1(i: Nat, j: Nat, q: Nat, k: Nat) -> Real: return sum((mO(i,k,j,l)*mU(l,q)) for l in range(12))
@table(nf,nf)
def pP(p: Nat, q: Nat) -> Real: return sum((mU(i,p)*mU(i,q)) for i in range(12))
@table(nf,nv)
def pD1(q: Nat, a: Nat) -> Real: return sum((mDv(a,b)*mV(q,b)) for b in range(nv))
@table(nf,nf)
def pM(p: Nat, q: Nat) -> Real: return mN*pP(p,q)+(sum((mU(i,p)*sum((mDo(i,j)*mU(j,q)) for j in range(12))) for i in range(12))+sum((mV(p,a)*pD1(q,a)) for a in range(nv)))
def xa(p: Nat, q: Nat, i: Nat, j: Nat) -> Real: return 2*mZ2(0,i,j,p,q)-mZ2(0,i,j,q,p)
def xb(p: Nat, q: Nat, i: Nat, j: Nat) -> Real: return mZ2(1,i,j,p,q)+sum((mU(k,p)*mO1(i,j,q,k)) for k in range(12))
def xr(x: Nat, p: Nat, q: Nat, i: Nat, j: Nat, h: Nat) -> Real: return (xa(p,q,i,j) if h==0 else mU(i,p)*mU(j,q)/4) if x==0 else (mZ2(0,i,j,p,q) if h==0 else 4*xb(p,q,i,j)) if x==1 else mU(i,p)*mU(j,q)+mU(i,q)*mU(j,p) if x==2 else mZ2(2,i,j,p,q)+mZ2(2,i,j,q,p)
def xk(x: Nat, p: Nat, q: Nat, k: Nat) -> Real: return xr(x,p,q,k%144//12,k%144%12,k//144)
@table(4,nf,nf)
def xS(x: Nat, p: Nat, q: Nat) -> Real: return (sqrt(sqrt(sqrt(sum((xk(x,p,q,k)**8) for k in range(288))+1e-160)))*1.0001)/67108864
@table(4,nf,nf,288)
def xN(x: Nat, p: Nat, q: Nat, k: Nat) -> Nat: return rnc(27,0,67108864,xk(x,p,q,k)/xS(x,p,q)+67108864.4987654321)
assert all((0<=xS(x,p,q) and all((abs(xk(x,p,q,k)-xS(x,p,q)*(real(xN(x,p,q,k))-67108864))<=0.51*xS(x,p,q)) for k in range(288))) for p in range(nf) for x in range(4) for q in range(nf))
def xn(x: Nat) -> Nat: return 288 if x<2 else 144
@table(4,nf,nf)
def xT(x: Nat, p: Nat, q: Nat) -> Nat: return sum((xN(x,p,q,k)) for k in range(xn(x)))
@table(4,nf,nf)
def xE(x: Nat, p: Nat, q: Nat) -> Real: return 0.51*sum((abs(xk(x,p,q,k))+xS(x,p,q)) for k in range(xn(x)))
def xP0(i: Nat, k: Nat) -> Nat: return xN(i//nf//nf,i//nf%nf,i%nf,k)
@table(4*nf*nf*144)
def xP(i: Nat) -> Nat: return xP0(i//144,2*(i%144))*4294967296+xP0(i//144,2*(i%144)+1)
assert all((xP(((x*nf+p)*nf+q)*144+k)//4294967296==xN(x,p,q,2*k) and xP(((x*nf+p)*nf+q)*144+k)%4294967296==xN(x,p,q,2*k+1)) for p in range(nf) for x in range(4) for q in range(nf) for k in range(144))
def xm(a: Nat, b: Nat) -> Nat: return a//4294967296*(b//4294967296)+a%4294967296*(b%4294967296)
def xD(x: Nat, p: Nat, q: Nat, r: Nat, s: Nat) -> Real:
    u = ((x*nf+p)*nf+q)*144
    v = (((x+1)*nf+r)*nf+s)*144
    return xS(x,p,q)*xS(x+1,r,s)*(real(sum((xm(xP(u+k),xP(v+k))) for k in range(xn(x)//2))+xn(x)*4503599627370496)-real(67108864*(xT(x,p,q)+xT(x+1,r,s))))
def xF(x: Nat, p: Nat, q: Nat, r: Nat, s: Nat) -> Real: return xS(x,p,q)*xE(x+1,r,s)+xE(x,p,q)*xS(x+1,r,s)
def xH(p: Nat, q: Nat, r: Nat, s: Nat) -> Real: return 8*(pP(p,q)*pM(r,s)+pP(r,s)*pM(p,q))-2*(pP(p,s)*pM(r,q)+pP(q,s)*pM(r,p)+pP(p,r)*pM(s,q)+pP(q,r)*pM(s,p))
def xV(p: Nat, q: Nat, r: Nat, s: Nat, I: Real) -> Real: return I*(xH(p,q,r,s)+2*(xD(0,p,r,q,s)+xD(0,q,r,p,s)+xD(0,p,s,q,r)+xD(0,q,s,p,r))+xD(2,p,q,r,s)+xD(2,r,s,p,q))+abs(I)*(2*(xF(0,p,r,q,s)+xF(0,q,r,p,s)+xF(0,p,s,q,r)+xF(0,q,s,p,r))+xF(2,p,q,r,s)+xF(2,r,s,p,q))
def quart(a: Nat, b: Nat, c: Nat, d: Nat) -> Real:
    L = sD(a)+sD(b)+sD(c)+sD(d)
    w = (sE(a)+sE(b))*(sE(c)+sE(d))/(sE(a)+sE(b)+(sE(c)+sE(d)))
    @table(3)
    def X(k: Nat) -> Real: return sP(a,b,k)-sP(c,d,k)
    z = w*(X(0)**2+X(1)**2+X(2)**2)
    e = exp(-z)
    top = boys(L,z)
    @table(L+1)
    def B(n: Nat) -> Real: return (-2*w)**n*qm_boys_down(n,L-n,z,e,top)
    @table(3,L+1,L//2+1)
    def G(k: Nat, t: Nat, n: Nat) -> Real: return gcx(t,t-n,X(k))
    @table(L+1,L+1)
    def R1(n: Nat, v: Nat) -> Real: return sum((G(2,v,k)*B(n+(v-k))) for k in range(v//2+1)) if n+v<=L else 0
    @table(L+1,L//2+1,L+1)
    def R(t: Nat, u: Nat, v: Nat) -> Real: return G(1,2*u,u)*sum((G(0,t,k)*R1(t-k+u,v)) for k in range(t//2+1)) if t+2*u+v<=L else 0
    def I(p: Nat, q: Nat, r: Nat, s: Nat) -> Real: return sum((pH(p,q,1,u)*pG(r,s,1,y)*sum((pH(p,q,0,t)*pG(r,s,0,x)*sum((pH(p,q,2,v)*sum((pG(r,s,2,k)*R(t+x,(u+y)//2,v+k)) for k in range(pl(r,2)+pl(s,2)+1))) for v in range(pl(p,2)+pl(q,2)+1))) for t in range(pl(p,0)+pl(q,0)+1) for x in range(pl(r,0)+pl(s,0)+1)) if (u+y)%2==0 and (pl(p,1)+pl(q,1)+u)%2==0 else 0) for u in range(pl(p,1)+pl(q,1)+1) for y in range(pl(r,1)+pl(s,1)+1))
    def one(p: Nat, q: Nat, r: Nat, s: Nat) -> Real: return 0 if (pl(p,1)+pl(q,1)+pl(r,1)+pl(s,1))%2==1 or (sA(a)<2 and sA(b)<2 and sA(c)<2 and sA(d)<2 and (pl(p,0)+pl(q,0)+pl(r,0)+pl(s,0))%2==1) else xV(p,q,r,s,I(p,q,r,s))
    return 2*pi**2*sqrt(pi/(sE(a)+sE(b)+(sE(c)+sE(d))))/((sE(a)+sE(b))*(sE(c)+sE(d)))*sum((one(sO(a)+i,sO(b)+j,sO(c)+k,sO(d)+l)) for i in range(sC(a)) for j in range(sC(b)) for k in range(sC(c)) for l in range(sC(d)))
@table(ns,ns)
def xQ(a: Nat, c: Nat) -> Real: return sum(((real(1) if a==b else 2)*sum(((real(1) if c==d else 2)*quart(a,b,c,d)) for d in range(c+1))) for b in range(a+1)) if c<=a else 0
upE = show((sum((nuZ(a)*nuZ(b)/sqrt(sum(((nuX(a,k)-nuX(b,k))**2) for k in range(3)))) for a in range(6) for b in range(a))*mN+sum((pCore(p,q)*(mN*pP(p,q)+pM(p,q))) for p in range(nf) for q in range(nf))+sum(((real(1) if a==c else 2)*xQ(a,c)) for a in range(ns) for c in range(a+1))/8)/mN)
assert 0<mN

assert -349.0636<=lowE and upE<-346.1358
```

The certificate's arrays, by value or by size: cg0: 64 × 64 × 11 × 21; cg1: 64 × 64 × 11 × 21; hL: 64; asc: 15; aEps_ = 1.8e-33; ad0_ = 2.4705267844508215e-05; gN0: 3 × 11; gI0: 3 × 11 × 53 × 53; gZ00: 3 × 11 × 400 × 400; gW0: 400; bJ0 = [0, 1, 1, 2, 2, 3, 3, 4, 4, 5, 5, 6]; bP0 = [0, 0, 1, 0, 1, 0, 1, 0, 1, 0, 1, 0]; bn0 = [279, 201, 414, 527, 134, 146, 256, 214, 16, 7, 24, 7]; bk0 = [66, 33, 80, 86, 34, 30, 68, 50, 16, 7, 24, 7]; ba0: 12 × 527; bb0: 12 × 527; bo0 = [0, 279, 480, 894, 1421, 1555, 1701, 1957, 2171, 2187, 2194, 2218]; bG00: 2 × 86 × 2225; tb0: 2225; ti0: 2225; ab0_ = 12; abr0_ = 527; abk0_ = 86; abt0_ = 2225; aw00_ = 2.731342879792436; ad1_ = 0.0001354714330761147; gN1: 3 × 11; gI1: 3 × 11 × 79 × 79; gZ01: 3 × 11 × 400 × 400; gW1: 400; bJ1 = [0, 1, 1, 2, 2, 3, 3, 4, 4, 5, 5, 6, 6, 7, 7, 8]; bP1 = [0, 0, 1, 0, 1, 0, 1, 0, 1, 0, 1, 0, 1, 0, 1, 0]; bn1 = [465, 360, 735, 985, 215, 249, 457, 439, 25, 15, 50, 33, 7, 4, 15, 4]; bk1 = [102, 54, 129, 137, 57, 50, 107, 79, 25, 15, 50, 33, 7, 4, 15, 4]; ba1: 16 × 985; bb1: 16 × 985; bo1 = [0, 465, 825, 1560, 2545, 2760, 3009, 3466, 3905, 3930, 3945, 3995, 4028, 4035, 4039, 4054]; bG01: 2 × 137 × 4058; tb1: 4058; ti1: 4058; ab1_ = 16; abr1_ = 985; abk1_ = 137; abt1_ = 4058; aw01_ = 6.0417060111793415; aon: 8 × 8 × 11; rfl_: 3 × 8 × 8 × 8 × 8 × 11; rco: 3 × 8 × 8 × 8 × 8 × 11 × 11; msh: 1294; mshN_ = 1293; hn: 8 × 15; hc: 8 × 15 × 10; he: 8 × 15 × 10 × 3; nsh_ = 486; nb_ = 1630; nb0_ = 1058; nuu_ = 1058; shA: 486; shL: 486; shE0: 486; shN: 486; fS: 1630; fM: 1630; uS: 1058; uI: 1058; uO: 486; wn = [47, 46, 31, 31, 31, 31, 194, 147, 90, 90, 90, 90]; wc: 12 × 194; we0: 12 × 194; kE = [0.21, 0.3499, 0.064, 0.064, 0.055, 0.055, 0.055, 0.075, 0.018, 0.018, 0.018, 0.018]; kK = [-0.177, 0.025, 0.004, 0.004, 0.004, 0.004, 0.0, 0.0, 0.0, 0.0, 0.0, 0.0]; kS = [0.00525, 0.0087475, 0.0016, 0.0016, 0.0013750000000000001, 0.0013750000000000001, 0.0, 0.0, 0.0, 0.0, 0.0, 0.0]; kN = [473, 538, 326, 326, 312, 312, 0, 0, 0, 0, 0, 0]; kr: 12 × 539; kb: 12 × 538; kL = [6, 8, 4, 4, 4, 4]; chN: 6 × 8; chS: 6 × 8; chO: 6 × 8 × 15; kLi: 12 × 8 × 100 × 100; ….

The calls to `show` printed:

```text
[1.865091760269470353066359e-7 +/- 4.00e-33]
[4.164004173569334479300243e-8 +/- 2.73e-33]
[1.064701296849238626212877e-7 +/- 4.55e-33]
[5.980183274388894841457145e-8 +/- 4.28e-33]
[1.045656708573226254552765e-7 +/- 4.21e-32]
[3.926420090794510210766894e-9 +/- 2.64e-35]
[1.591095548666150366836701e-8 +/- 4.01e-33]
[9.086778129645618258383637e-8 +/- 2.41e-33]
[7.000000075502279032669124e-9 +/- 3.08e-34]
[1.543111200202887254545285e-7 +/- 3.70e-32]
[1.302235232852872283130580e-7 +/- 1.15e-32]
[1.008562290994842326940171e-8 +/- 1.95e-33]
[2.892604079185187665107569e-6 +/- 4.64e-31]
[2.355987645197254093930027e-6 +/- 4.43e-31]
[3.437558128505323160481714e-7 +/- 4.34e-32]
[1.300548902073494193766979e-6 +/- 8.35e-32]
[1.023200517519580055331448e-6 +/- 2.08e-31]
[5.834167343904894128465758e-8 +/- 2.09e-33]
[1.300538060836674585850872e-6 +/- 4.27e-32]
[1.023199138993137200175490e-6 +/- 4.44e-31]
[5.834120381532280171687944e-8 +/- 9.78e-34]
[3.662297073840032921382469e-6 +/- 3.76e-31]
[3.697782406864896028331004e-6 +/- 6.05e-32]
[1.865520556978518193817532e-7 +/- 4.57e-32]
[2.892598109840346509290656e-6 +/- 5.04e-32]
[2.356007656918618763638294e-6 +/- 4.41e-31]
[3.437549176687074063193922e-7 +/- 4.34e-32]
[3.662272822410315855491283e-6 +/- 6.93e-32]
[3.697755064027550187625028e-6 +/- 2.98e-32]
[1.865515932124004644531646e-7 +/- 3.73e-32]
[0.03895882405032400172501925 +/- 1.63e-27]
[1.052879909228881108659424e-11 +/- 3.87e-31]
[0.0001342062870898048477190256 +/- 1.91e-29]
[75.14225130541565918338381 +/- 3.79e-24]
[5.624404415578833232868078e-12 +/- 6.45e-30]
[0.0009849126728914099962659019 +/- 5.32e-30]
[447.3829147614565430710292 +/- 1.40e-23]
[-349.0634285466343136277441 +/- 3.98e-23]
[-346.1358838495850157286209 +/- 4.84e-23]
```

## Proof

Comments that start with `-->` or `/->` are Lean's own output: what is new in the first goal and its hypotheses before the next tactic, apart from very long entries. In them, … is a subterm that hasn't changed since that goal or hypothesis was last shown.

```lean
-- Left out here: 1363 repetitive declarations (Config, unit, unitOf, …, sc6).
section
noncomputable section
namespace W
open QM Finset Numerics
open Real (exp)
theorem scr {n : ℕ} {f g : ℕ → ℝ} (h : ∀ i < n, f i = g i) : ∑ i ∈ Finset.range (n), f i = ∑ i ∈ Finset.range (n), g i :=
  sum_congr rfl fun i hi => h i (mem_range.1 hi)
theorem slr {n : ℕ} {f g : ℕ → ℝ} (h : ∀ i < n, f i ≤ g i) : ∑ i ∈ Finset.range (n), f i ≤ ∑ i ∈ Finset.range (n), g i :=
  sum_le_sum fun i hi => h i (mem_range.1 hi)
theorem szr {n : ℕ} {f : ℕ → ℝ} (h : ∀ i < n, f i = 0) : ∑ i ∈ Finset.range (n), f i = 0 :=
  sum_eq_zero fun i hi => h i (mem_range.1 hi)
theorem sext {n m : ℕ} {f : ℕ → ℝ} (h : n ≤ m) (z : ∀ i, n ≤ i → f i = 0) : ∑ i ∈ Finset.range (n), f i = ∑ i ∈ Finset.range (m), f i :=
  sum_subset (range_mono h) fun i _ hi => z i (by simpa using hi)
open Lean in
def sumSets : Nat → Expr → List Expr
  | 0, _ => []
  | n+1, e =>
    let e := e.consumeMData.headBeta
    if e.isAppOfArity ``Finset.sum 5 then e.getArg! 3 :: (match e.getArg! 4 with | .lam _ _ b _ => sumSets n b | _ => []) else []
open Lean Meta Elab Tactic in
def spermGo : Nat → TacticM Unit
  | 0 => throwError "fuel"
  | n+1 => withMainContext do
    let t ← Core.betaReduce (← instantiateMVars (← getMainTarget))
    let some (_, l, r) := t.consumeMData.eq? | throwError "not eq"
    match sumSets 9 r with
    | [] => evalTactic (← `(tactic| ring1))
    | s :: _ =>
      let mut k := 0
      for u in sumSets 6 l do
        k := k + 1
        if u.hasLooseBVars then continue
        unless (← withReducible (isDefEq u s)) do continue
        let st ← Tactic.saveState
        try
          if k > 1 then
            let c := mkIdent (#[``Finset.sum_comm, ``sc3, ``sc4, ``sc5, ``sc6][k-2]!)
            evalTactic (← `(tactic| refine Eq.trans $c ?_))
          evalTactic (← `(tactic| refine Finset.sum_congr rfl fun _ _ => ?_))
          spermGo n
          return
        catch _ => st.restore
      throwError "sperm failed {t}"
elab "sperm" : tactic => Lean.Elab.Tactic.withoutRecover (spermGo 10)
macro "cg2" : tactic => `(tactic| first | with_reducible refine congrArg₂ (HAdd.hAdd (α := ℝ) (β := ℝ)) ?_ ?_ | with_reducible refine congrArg₂ (HSub.hSub (α := ℝ) (β := ℝ)) ?_ ?_)
macro "sums" : tactic => `(tactic| ((try simp only [Finset.mul_sum, Finset.sum_mul, Finset.sum_div, ← Finset.sum_neg_distrib]) <;> sperm))
macro "fp" : tactic => `(tactic| fun_prop (disch := first | assumption | positivity))

theorem tri_sum (n : ℕ) (f : ℕ → ℕ → ℝ) (h : ∀ i j, f i j = f j i) :
    ∑ i ∈ Finset.range (n), ∑ j ∈ Finset.range (n), f i j = ∑ i ∈ Finset.range (n), ∑ j ∈ Finset.range (i+1), (if i = j then 1 else 2) * f i j := by
  induction n with
  | zero => simp
  | succ n ih =>
    rw [sum_range_succ _ n, sum_range_succ (fun i => ∑ j ∈ Finset.range (i+1), (if i = j then 1 else 2) * f i j), ← ih]
    simp only [sum_range_succ, sum_add_distrib]
    rw [scr (f := fun j => (if n = j then 1 else 2) * f n j) (g := fun j => 2 * f n j) fun j hj => by simp [hj.ne'], ← mul_sum]
    simp [h _ n]; ring

theorem mbel (c : ℝ) {a r₀ : ℝ} {n : ℕ} (ha : 0 ≤ a) : Minorant r₀ n (fun x => c * exp (-a * x ^ 2)) (bel c a n) := by
  unfold bel
  --> ⊢ Minorant r₀ n (fun x => c * exp (-a * x ^ 2)) fun r R k => if a = 0 then if k = 0 then c else 0 else qm_below_gaussian c a n r R k
  by_cases h : a = 0
  --> h : a = 0
  · intro r R x _ _ _ _ _
    --> r R x : ℝ;  a✝⁴ : 0 ≤ r₀;  a✝³ : r₀ ≤ r;  a✝² : 0 < x;  a✝¹ : r ≤ x;  a✝ : r < R → x ≤ R
    --> ⊢ ∑ k ∈ range (n + 1), (fun r R k => …) r R k * (if r < R then (x ^ 2 - r ^ 2) / (R ^ 2 - r ^ 2) else 0) ^ k ≤ (fun x => c * exp (-a * x ^ 2)) x
    simp [h, sum_range_succ']
  --> h : ¬a = 0
  · simpa only [h, if_false] using minorant_gaussian c ha
theorem mesh_le (hB : Base.Facts) {n : ℕ} {f : ℝ → ℝ} {P : ℝ → ℝ → ℕ → ℝ} {B : ℝ} (h : Minorant (msh 0) n f P)
    (c : ∀ i < mshN, B ≤ P (msh i) (msh (i + 1)) 0 + ∑ k ∈ Finset.range (n), min 0 (P (msh i) (msh (i + 1)) (k + 1))) {x : ℝ} (hx : 0 < x) : B ≤ f x :=
  h.le c hB.1.2.2 hB.1.1.ge hx (hB.1.1.le.trans hx.le) (.inl hB.1.2.1)
def Xn (a : ℕ) : Space := !₂[nuX a 0, nuX a 1, nuX a 2]
theorem Xn_ap (a : ℕ) (k : Fin 3) : Xn a k = nuX a k := by fin_cases k <;> rfl
theorem nuc_eq : nuclei = nucleiOf 6 nuZ nuX := rfl
def ip (f g : Space → ℝ) : ℝ := ∫ x, f x * g x
theorem ip_comm (f g) : ip f g = ip g f := by simp only [ip, mul_comm]
theorem ip_nn (f) : 0 ≤ ip f f := integral_nonneg fun _ => mul_self_nonneg _
theorem ip_sum {ι : Type*} (s : Finset ι) (c : ι → ℝ) {f : ι → Space → ℝ} {g} (hf : ∀ i, Rapid (f i)) (hg : Rapid g) :
    ip (fun x => ∑ i ∈ s, c i * f i x) g = ∑ i ∈ s, c i * ip (f i) g := …  -- left out, as it's much like another proof
theorem ip_sum' {ι : Type*} (s : Finset ι) (c : ι → ℝ) {f : ι → Space → ℝ} {g} (hf : ∀ i, Rapid (f i)) (hg : Rapid g) :
    ip g (fun x => ∑ i ∈ s, c i * f i x) = ∑ i ∈ s, c i * ip g (f i) := by
  simp only [ip_comm g, ip_sum s c hf hg]
theorem rapid_lc {ι : Type*} (s : Finset ι) (c : ι → ℝ) {f : ι → Space → ℝ} (hf : ∀ i, Rapid (f i)) : Rapid fun x => ∑ i ∈ s, c i * f i x :=
  Rapid.sum _ fun i _ => (hf i).const_mul _
theorem ip_ss {ι κ : Type*} (s : Finset ι) (t : Finset κ) (c : ι → ℝ) (d : κ → ℝ) {f : ι → Space → ℝ} {g : κ → Space → ℝ} (hf : ∀ i, Rapid (f i)) (hg : ∀ i, Rapid (g i)) :
    ip (fun x => ∑ i ∈ s, c i * f i x) (fun x => ∑ i ∈ t, d i * g i x) = ∑ i ∈ s, c i * ∑ j ∈ t, d j * ip (f i) (g j) := by
  rw [ip_sum s c hf (rapid_lc t d hg)]; simp only [ip_sum' t d hg (hf _)]
theorem ip_lin {f g h : Space → ℝ} (hf : Rapid f) (hg : Rapid g) (hh : Rapid h) (t : ℝ) : ip h (fun x => f x + t * g x) = ip h f + t * ip h g := by
  simp only [ip, mul_add, mul_left_comm _ t]
  --> ⊢ ∫ (x : Space), h x * f x + t * (h x * g x) = (∫ (x : Space), h x * f x) + t * ∫ (x : Space), h x * g x
  rw [integral_add (by fun_prop) (by fun_prop), integral_const_mul]
/-- The part of an inner product outside a Bessel family. -/
def perp {ι : Type*} (s : Finset ι) (e : ι → Space → ℝ) (f g : Space → ℝ) : ℝ := ip f g - ∑ i ∈ s, ip (e i) f * ip (e i) g
def Bes {ι : Type*} (s : Finset ι) (e : ι → Space → ℝ) : Prop := (∀ i, Rapid (e i)) ∧ ∀ c : ι → ℝ, ∑ i ∈ s, ∑ j ∈ s, c i * ip (e i) (e j) * c j ≤ ∑ i ∈ s, c i ^ 2
theorem Bes.nn {ι : Type*} {s : Finset ι} {e} (h : Bes s e) {f} (hf : Rapid f) : 0 ≤ perp s e f f := by
  have := bessel_of_gram_le s (fun i _ => (h.1 i).memLp) h.2 hf.memLp
  --> this : ∑ i ∈ s, (∫ (x : Space), e i x * f x) ^ 2 ≤ ∫ (x : Space), f x ^ 2
  simpa [perp, ip, sq] using this
theorem Bes.quad {ι : Type*} {s : Finset ι} {e} (h : Bes s e) {f g} (hf : Rapid f) (hg : Rapid g) (t : ℝ) :
    0 ≤ perp s e g g * (t * t) + 2 * perp s e f g * t + perp s e f f := by
  have r : Rapid fun x => f x + t * g x := by fun_prop
  refine (h.nn r).trans_eq ?_
  --> ⊢ (perp s e (fun x => f x + t * g x) fun x => f x + t * g x) = …
  simp only [perp, ip_lin hf hg (h.1 _)]
  --> ⊢ (ip (fun x => f x + t * g x) fun x => f x + t * g x) - ∑ x ∈ s, (ip (e x) f + t * ip (e x) g) * (ip (e x) f + t * ip (e x) g) = (ip g g - ∑ i ∈ s, ip (e i) g * ip (e i) g) * (t * t) + 2 * (ip f g - ∑ i ∈ s, ip (e i) f * ip (e i) g) * t + (ip f f - ∑ i ∈ s, ip (e i) f * ip (e i) f)
  rw [ip_lin hf hg r, ip_comm _ f, ip_comm _ g, ip_lin hf hg hf, ip_lin hf hg hg, ip_comm g f]
  --> ⊢ ip f f + t * ip f g + t * (ip f g + t * ip g g) - … = …
  have : ∀ a b : ℝ, (a + t * b) * (a + t * b) = a * a + 2 * t * (a * b) + t * t * (b * b) := by intros; /-> ⊢ (a✝ + t * b✝) * (a✝ + t * b✝) = a✝ * a✝ + 2 * t * (a✝ * b✝) + t * t * (b✝ * b✝) -/ ring
  simp only [this, sum_add_distrib, ← mul_sum]; /-> ⊢ … - (∑ x ∈ s, ip (e x) f * ip (e x) f + 2 * t * ∑ i ∈ s, ip (e i) f * ip (e i) g + t * t * ∑ i ∈ s, ip (e i) g * ip (e i) g) = … + (ip f f - ∑ x ∈ s, ip (e x) f * ip (e x) f) -/ ring
theorem quad_one {n : ℕ} {A : ℕ → ℕ → ℝ} (h : psd n fun i j => (if i = j then 1 else 0) - A i j) (c : ℕ → ℝ) :
    ∑ i ∈ Finset.range (n), ∑ j ∈ Finset.range (n), c i * A i j * c j ≤ ∑ i ∈ Finset.range (n), c i ^ 2 := by
  have := quad_le h c
  rwa [quad_diagonal (fun _ => 1), scr (g := fun i => c i ^ 2) (by simp)] at this
theorem nsq (x : Space) : ‖x‖ ^ 2 = x 0 ^ 2 + x 1 ^ 2 + x 2 ^ 2 := by
  rw [EuclideanSpace.real_norm_sq_eq, Fin.sum_univ_three]
end W
end
end

-- Module Harm
def Harm.Facts : Prop :=
  (∀ «l» : ℕ, «l» < (8 : ℕ) → (∀ «m» : ℕ, «m» < (((2 : ℕ) * «l») + (1 : ℕ)) → (∀ «j» : ℕ, «j» < (Numerics.«hn» «l» «m») → (((((Numerics.«he» «l» «m» «j» (0 : ℕ)) + (Numerics.«he» «l» «m» «j» (1 : ℕ))) + (Numerics.«he» «l» «m» «j» (2 : ℕ))) = «l») ∧ (((Numerics.«he» «l» «m» … (the rest restates the numerics in Lean)
section
set_option maxHeartbeats 800000
noncomputable section
namespace W
open QM Finset Numerics
open Real (exp)
def Yp (l m : ℕ) (x : Space) : ℝ := ∑ j ∈ Finset.range (hn l m), yc l m j * ∏ k : Fin 3, x k ^ he l m j k
def cs (x y : ℝ) : ℕ → ℝ × ℝ
  | 0 => (1, 0)
  | n+1 => ((cs x y n).1 * x - (cs x y n).2 * y, (cs x y n).1 * y + (cs x y n).2 * x)
theorem cs_eq (x y : ℝ) (n : ℕ) : cs x y n = (((x + y * Complex.I) ^ n).re, ((x + y * Complex.I) ^ n).im) := by
  induction n with
  --> ⊢ cs x y 0 = (((↑x + ↑y * Complex.I) ^ 0).re, ((↑x + ↑y * Complex.I) ^ 0).im)
  | zero => simp [cs]
  --> ih : cs x y n = (((↑x + ↑y * Complex.I) ^ n).re, ((↑x + ↑y * Complex.I) ^ n).im)
  --> ⊢ cs x y (n + 1) = (((↑x + ↑y * Complex.I) ^ (n + 1)).re, ((↑x + ↑y * Complex.I) ^ (n + 1)).im)
  | succ n ih => simp [cs, ih, pow_succ]
theorem cs0 (x y : ℝ) : cs x y 0 = (1, 0) := rfl
theorem cs1 (x y : ℝ) : cs x y 1 = (x, y) := by rw [cs, cs0]; /-> ⊢ ((1, 0).1 * x - (1, 0).2 * y, (1, 0).1 * y + (1, 0).2 * x) = (x, y) -/ ext <;> dsimp only <;> ring
theorem cs2 (x y : ℝ) : cs x y 2 = (x^2 - y^2, 2*x*y) := by rw [cs, cs1]; /-> ⊢ ((x, y).1 * x - (x, y).2 * y, (x, y).1 * y + (x, y).2 * x) = (x ^ 2 - y ^ 2, 2 * x * y) -/ ext <;> dsimp only <;> ring
theorem cs3 (x y : ℝ) : cs x y 3 = (x^3 - 3*x*y^2, 3*x^2*y - y^3) := by rw [cs, cs2]; /-> ⊢ ((x ^ 2 - y ^ 2, 2 * x * y).1 * x - (x ^ 2 - y ^ 2, 2 * x * y).2 * y, (x ^ 2 - y ^ 2, 2 * x * y).1 * y + (x ^ 2 - y ^ 2, 2 * x * y).2 * x) = … -/ ext <;> dsimp only <;> ring
theorem cs4 (x y : ℝ) : cs x y 4 = (x^4 - 6*x^2*y^2 + y^4, 4*x^3*y - 4*x*y^3) := by rw [cs, cs3]; /-> ⊢ ((x ^ 3 - 3 * x * y ^ 2, 3 * x ^ 2 * y - y ^ 3).1 * x - (x ^ 3 - 3 * x * y ^ 2, 3 * x ^ 2 * y - y ^ 3).2 * y, (x ^ 3 - 3 * x * y ^ 2, 3 * x ^ 2 * y - y ^ 3).1 * y + (x ^ 3 - 3 * x * y ^ 2, 3 * x ^ 2 * y - y ^ 3).2 * x) = … -/ ext <;> dsimp only <;> ring
theorem cs5 (x y : ℝ) : cs x y 5 = (x^5 - 10*x^3*y^2 + 5*x*y^4, 5*x^4*y - 10*x^2*y^3 + y^5) := by rw [cs, cs4]; /-> ⊢ ((x ^ 4 - 6 * x ^ 2 * y ^ 2 + y ^ 4, 4 * x ^ 3 * y - 4 * x * y ^ 3).1 * x - (x ^ 4 - 6 * x ^ 2 * y ^ 2 + y ^ 4, 4 * x ^ 3 * y - 4 * x * y ^ 3).2 * y, (x ^ 4 - 6 * x ^ 2 * y ^ 2 + y ^ 4, 4 * x ^ 3 * y - 4 * x * y ^ 3).1 * y + (x ^ 4 - 6 * x ^ 2 * y ^ 2 + y ^ 4, 4 * x ^ 3 * y - 4 * x * y ^ 3).2 * x) = … -/ ext <;> dsimp only <;> ring
theorem cs6 (x y : ℝ) : cs x y 6 = (x^6 - 15*x^4*y^2 + 15*x^2*y^4 - y^6, 6*x^5*y - 20*x^3*y^3 + 6*x*y^5) := by rw [cs, cs5]; /-> ⊢ ((x ^ 5 - 10 * x ^ 3 * y ^ 2 + 5 * x * y ^ 4, 5 * x ^ 4 * y - 10 * x ^ 2 * y ^ 3 + y ^ 5).1 * x - (x ^ 5 - 10 * x ^ 3 * y ^ 2 + 5 * x * y ^ 4, 5 * x ^ 4 * y - 10 * x ^ 2 * y ^ 3 + y ^ 5).2 * y, (x ^ 5 - 10 * x ^ 3 * y ^ 2 + 5 * x * y ^ 4, 5 * x ^ 4 * y - 10 * x ^ 2 * y ^ 3 + y ^ 5).1 * y + (x ^ 5 - 10 * x ^ 3 * y ^ 2 + 5 * x * y ^ 4, 5 * x ^ 4 * y - 10 * x ^ 2 * y ^ 3 + y ^ 5).2 * x) = … -/ ext <;> dsimp only <;> ring
theorem cs7 (x y : ℝ) : cs x y 7 = (x^7 - 21*x^5*y^2 + 35*x^3*y^4 - 7*x*y^6, 7*x^6*y - 35*x^4*y^3 + 21*x^2*y^5 - y^7) := by rw [cs, cs6]; ext <;> dsimp only <;> ring
def YOK (l m : ℕ) : Prop := ∀ x y z : ℝ, ∑ j ∈ Finset.range (hn l m), hc l m j / 128 * (x ^ he l m j 0 * y ^ he l m j 1 * z ^ he l m j 2) =
  legendreFactor (m-l+(l-m)) z (x^2+y^2+z^2) (l-(m-l+(l-m))) * (if l ≤ m then (cs x y (m-l+(l-m))).1 else (cs x y (m-l+(l-m))).2)
theorem yok_0_0 (h : Harm.Facts) : YOK 0 0 := by
  intro x y z
  --> x y z : ℝ
  --> ⊢ ∑ j ∈ range (hn 0 0), hc 0 0 j / 128 * (x ^ he 0 0 j 0 * y ^ he 0 0 j 1 * z ^ he 0 0 j 2) = legendreFactor (0 - 0 + (0 - 0)) z (x ^ 2 + y ^ 2 + z ^ 2) (0 - (0 - 0 + (0 - 0))) * if 0 ≤ 0 then (cs x y (0 - 0 + (0 - 0))).1 else (cs x y (0 - 0 + (0 - 0))).2
  have e := h.2.1
  --> e : hn 0 0 = 1 ∧ hc 0 0 0 = 128 ∧ he 0 0 0 0 = 0 ∧ he 0 0 0 1 = 0 ∧ he 0 0 0 2 = 0
  simp only [e, sum_range_succ, sum_range_zero]
  --> ⊢ 0 + 128 / 128 * (x ^ 0 * y ^ 0 * z ^ 0) = …
  norm_num [legendreFactor, cs0, prod_range_succ, -mul_eq_mul_left_iff, -mul_eq_mul_right_iff] <;> ring
theorem yok_1_0 (h : Harm.Facts) : YOK 1 0 := by
  intro x y z
  --> x y z : ℝ
  --> ⊢ ∑ j ∈ range (hn 1 0), hc 1 0 j / 128 * (x ^ he 1 0 j 0 * y ^ he 1 0 j 1 * z ^ he 1 0 j 2) = legendreFactor (0 - 1 + (1 - 0)) z (x ^ 2 + y ^ 2 + z ^ 2) (1 - (0 - 1 + (1 - 0))) * if 1 ≤ 0 then (cs x y (0 - 1 + (1 - 0))).1 else (cs x y (0 - 1 + (1 - 0))).2
  have e := h.2.2.1
  --> e : hn 1 0 = 1 ∧ hc 1 0 0 = 128 ∧ he 1 0 0 0 = 0 ∧ he 1 0 0 1 = 1 ∧ he 1 0 0 2 = 0
  simp only [e, sum_range_succ, sum_range_zero]
  --> ⊢ 0 + 128 / 128 * (x ^ 0 * y ^ 1 * z ^ 0) = …
  norm_num [legendreFactor, cs1, prod_range_succ, -mul_eq_mul_left_iff, -mul_eq_mul_right_iff] <;> ring
theorem yok_1_1 (h : Harm.Facts) : YOK 1 1 := by
  intro x y z
  --> x y z : ℝ
  --> ⊢ ∑ j ∈ range (hn 1 1), hc 1 1 j / 128 * (x ^ he 1 1 j 0 * y ^ he 1 1 j 1 * z ^ he 1 1 j 2) = legendreFactor (1 - 1 + (1 - 1)) z (x ^ 2 + y ^ 2 + z ^ 2) (1 - (1 - 1 + (1 - 1))) * if 1 ≤ 1 then (cs x y (1 - 1 + (1 - 1))).1 else (cs x y (1 - 1 + (1 - 1))).2
  have e := h.2.2.2.1
  --> e : hn 1 1 = 1 ∧ hc 1 1 0 = 128 ∧ he 1 1 0 0 = 0 ∧ he 1 1 0 1 = 0 ∧ he 1 1 0 2 = 1
  simp only [e, sum_range_succ, sum_range_zero]
  --> ⊢ 0 + 128 / 128 * (x ^ 0 * y ^ 0 * z ^ 1) = …
  norm_num [legendreFactor, cs0, prod_range_succ, -mul_eq_mul_left_iff, -mul_eq_mul_right_iff] <;> ring
theorem yok_1_2 (h : Harm.Facts) : YOK 1 2 := by
  intro x y z
  --> x y z : ℝ
  --> ⊢ ∑ j ∈ range (hn 1 2), hc 1 2 j / 128 * (x ^ he 1 2 j 0 * y ^ he 1 2 j 1 * z ^ he 1 2 j 2) = legendreFactor (2 - 1 + (1 - 2)) z (x ^ 2 + y ^ 2 + z ^ 2) (1 - (2 - 1 + (1 - 2))) * if 1 ≤ 2 then (cs x y (2 - 1 + (1 - 2))).1 else (cs x y (2 - 1 + (1 - 2))).2
  have e := h.2.2.2.2.1
  --> e : hn 1 2 = 1 ∧ hc 1 2 0 = 128 ∧ he 1 2 0 0 = 1 ∧ he 1 2 0 1 = 0 ∧ he 1 2 0 2 = 0
  simp only [e, sum_range_succ, sum_range_zero]
  --> ⊢ 0 + 128 / 128 * (x ^ 1 * y ^ 0 * z ^ 0) = …
  norm_num [legendreFactor, cs1, prod_range_succ, -mul_eq_mul_left_iff, -mul_eq_mul_right_iff] <;> ring
theorem yok_2_0 (h : Harm.Facts) : YOK 2 0 := by
  intro x y z
  --> x y z : ℝ
  --> ⊢ ∑ j ∈ range (hn 2 0), hc 2 0 j / 128 * (x ^ he 2 0 j 0 * y ^ he 2 0 j 1 * z ^ he 2 0 j 2) = legendreFactor (0 - 2 + (2 - 0)) z (x ^ 2 + y ^ 2 + z ^ 2) (2 - (0 - 2 + (2 - 0))) * if 2 ≤ 0 then (cs x y (0 - 2 + (2 - 0))).1 else (cs x y (0 - 2 + (2 - 0))).2
  have e := h.2.2.2.2.2.1
  --> e : hn 2 0 = 1 ∧ hc 2 0 0 = 768 ∧ he 2 0 0 0 = 1 ∧ he 2 0 0 1 = 1 ∧ he 2 0 0 2 = 0
  simp only [e, sum_range_succ, sum_range_zero]
  --> ⊢ 0 + 768 / 128 * (x ^ 1 * y ^ 1 * z ^ 0) = …
  norm_num [legendreFactor, cs2, prod_range_succ, -mul_eq_mul_left_iff, -mul_eq_mul_right_iff] <;> ring
theorem yok_2_1 (h : Harm.Facts) : YOK 2 1 := by
  intro x y z
  --> x y z : ℝ
  --> ⊢ ∑ j ∈ range (hn 2 1), hc 2 1 j / 128 * (x ^ he 2 1 j 0 * y ^ he 2 1 j 1 * z ^ he 2 1 j 2) = legendreFactor (1 - 2 + (2 - 1)) z (x ^ 2 + y ^ 2 + z ^ 2) (2 - (1 - 2 + (2 - 1))) * if 2 ≤ 1 then (cs x y (1 - 2 + (2 - 1))).1 else (cs x y (1 - 2 + (2 - 1))).2
  have e := h.2.2.2.2.2.2.1
  --> e : hn 2 1 = 1 ∧ hc 2 1 0 = 384 ∧ he 2 1 0 0 = 0 ∧ he 2 1 0 1 = 1 ∧ he 2 1 0 2 = 1
  simp only [e, sum_range_succ, sum_range_zero]
  --> ⊢ 0 + 384 / 128 * (x ^ 0 * y ^ 1 * z ^ 1) = …
  norm_num [legendreFactor, cs1, prod_range_succ, -mul_eq_mul_left_iff, -mul_eq_mul_right_iff] <;> ring
theorem yok_2_2 (h : Harm.Facts) : YOK 2 2 := by
  intro x y z
  --> x y z : ℝ
  --> ⊢ ∑ j ∈ range (hn 2 2), hc 2 2 j / 128 * (x ^ he 2 2 j 0 * y ^ he 2 2 j 1 * z ^ he 2 2 j 2) = legendreFactor (2 - 2 + (2 - 2)) z (x ^ 2 + y ^ 2 + z ^ 2) (2 - (2 - 2 + (2 - 2))) * if 2 ≤ 2 then (cs x y (2 - 2 + (2 - 2))).1 else (cs x y (2 - 2 + (2 - 2))).2
  have e := h.2.2.2.2.2.2.2.1
  --> e : hn 2 2 = 3 ∧ hc 2 2 0 = -64 ∧ he 2 2 0 0 = 2 ∧ he 2 2 0 1 = 0 ∧ he 2 2 0 2 = 0 ∧ hc 2 2 1 = -64 ∧ he 2 2 1 0 = 0 ∧ he 2 2 1 1 = 2 ∧ he 2 2 1 2 = 0 ∧ hc 2 2 2 = 128 ∧ he 2 2 2 0 = 0 ∧ he 2 2 2 1 = 0 ∧ he 2 2 2 2 = 2
  simp only [e, sum_range_succ, sum_range_zero]
  --> ⊢ 0 + -64 / 128 * (x ^ 2 * y ^ 0 * z ^ 0) + -64 / 128 * (x ^ 0 * y ^ 2 * z ^ 0) + 128 / 128 * (x ^ 0 * y ^ 0 * z ^ 2) = …
  norm_num [legendreFactor, cs0, prod_range_succ, -mul_eq_mul_left_iff, -mul_eq_mul_right_iff] <;> ring
theorem yok_2_3 (h : Harm.Facts) : YOK 2 3 := by
  intro x y z
  --> x y z : ℝ
  --> ⊢ ∑ j ∈ range (hn 2 3), hc 2 3 j / 128 * (x ^ he 2 3 j 0 * y ^ he 2 3 j 1 * z ^ he 2 3 j 2) = legendreFactor (3 - 2 + (2 - 3)) z (x ^ 2 + y ^ 2 + z ^ 2) (2 - (3 - 2 + (2 - 3))) * if 2 ≤ 3 then (cs x y (3 - 2 + (2 - 3))).1 else (cs x y (3 - 2 + (2 - 3))).2
  have e := h.2.2.2.2.2.2.2.2.1
  --> e : hn 2 3 = 1 ∧ hc 2 3 0 = 384 ∧ he 2 3 0 0 = 1 ∧ he 2 3 0 1 = 0 ∧ he 2 3 0 2 = 1
  simp only [e, sum_range_succ, sum_range_zero]
  --> ⊢ 0 + 384 / 128 * (x ^ 1 * y ^ 0 * z ^ 1) = …
  norm_num [legendreFactor, cs1, prod_range_succ, -mul_eq_mul_left_iff, -mul_eq_mul_right_iff] <;> ring
theorem yok_2_4 (h : Harm.Facts) : YOK 2 4 := by
  intro x y z
  --> x y z : ℝ
  --> ⊢ ∑ j ∈ range (hn 2 4), hc 2 4 j / 128 * (x ^ he 2 4 j 0 * y ^ he 2 4 j 1 * z ^ he 2 4 j 2) = legendreFactor (4 - 2 + (2 - 4)) z (x ^ 2 + y ^ 2 + z ^ 2) (2 - (4 - 2 + (2 - 4))) * if 2 ≤ 4 then (cs x y (4 - 2 + (2 - 4))).1 else (cs x y (4 - 2 + (2 - 4))).2
  have e := h.2.2.2.2.2.2.2.2.2.1
  --> e : hn 2 4 = 2 ∧ hc 2 4 0 = 384 ∧ he 2 4 0 0 = 2 ∧ he 2 4 0 1 = 0 ∧ he 2 4 0 2 = 0 ∧ hc 2 4 1 = -384 ∧ he 2 4 1 0 = 0 ∧ he 2 4 1 1 = 2 ∧ he 2 4 1 2 = 0
  simp only [e, sum_range_succ, sum_range_zero]
  --> ⊢ 0 + 384 / 128 * (x ^ 2 * y ^ 0 * z ^ 0) + -384 / 128 * (x ^ 0 * y ^ 2 * z ^ 0) = …
  norm_num [legendreFactor, cs2, prod_range_succ, -mul_eq_mul_left_iff, -mul_eq_mul_right_iff] <;> ring
theorem yok_3_0 (h : Harm.Facts) : YOK 3 0 := by
  intro x y z
  --> x y z : ℝ
  --> ⊢ ∑ j ∈ range (hn 3 0), hc 3 0 j / 128 * (x ^ he 3 0 j 0 * y ^ he 3 0 j 1 * z ^ he 3 0 j 2) = legendreFactor (0 - 3 + (3 - 0)) z (x ^ 2 + y ^ 2 + z ^ 2) (3 - (0 - 3 + (3 - 0))) * if 3 ≤ 0 then (cs x y (0 - 3 + (3 - 0))).1 else (cs x y (0 - 3 + (3 - 0))).2
  have e := h.2.2.2.2.2.2.2.2.2.2.1
  --> e : hn 3 0 = 2 ∧ hc 3 0 0 = 5760 ∧ he 3 0 0 0 = 2 ∧ he 3 0 0 1 = 1 ∧ he 3 0 0 2 = 0 ∧ hc 3 0 1 = -1920 ∧ he 3 0 1 0 = 0 ∧ he 3 0 1 1 = 3 ∧ he 3 0 1 2 = 0
  simp only [e, sum_range_succ, sum_range_zero]
  --> ⊢ 0 + 5760 / 128 * (x ^ 2 * y ^ 1 * z ^ 0) + -1920 / 128 * (x ^ 0 * y ^ 3 * z ^ 0) = …
  norm_num [legendreFactor, cs3, prod_range_succ, -mul_eq_mul_left_iff, -mul_eq_mul_right_iff] <;> ring
theorem yok_3_1 (h : Harm.Facts) : YOK 3 1 := by
  intro x y z
  --> x y z : ℝ
  --> ⊢ ∑ j ∈ range (hn 3 1), hc 3 1 j / 128 * (x ^ he 3 1 j 0 * y ^ he 3 1 j 1 * z ^ he 3 1 j 2) = legendreFactor (1 - 3 + (3 - 1)) z (x ^ 2 + y ^ 2 + z ^ 2) (3 - (1 - 3 + (3 - 1))) * if 3 ≤ 1 then (cs x y (1 - 3 + (3 - 1))).1 else (cs x y (1 - 3 + (3 - 1))).2
  have e := h.2.2.2.2.2.2.2.2.2.2.2.1
  --> e : hn 3 1 = 1 ∧ hc 3 1 0 = 3840 ∧ he 3 1 0 0 = 1 ∧ he 3 1 0 1 = 1 ∧ he 3 1 0 2 = 1
  simp only [e, sum_range_succ, sum_range_zero]
  --> ⊢ 0 + 3840 / 128 * (x ^ 1 * y ^ 1 * z ^ 1) = …
  norm_num [legendreFactor, cs2, prod_range_succ, -mul_eq_mul_left_iff, -mul_eq_mul_right_iff] <;> ring
theorem yok_3_2 (h : Harm.Facts) : YOK 3 2 := …  -- left out, as it's much like another proof
theorem yok_3_3 (h : Harm.Facts) : YOK 3 3 := by
  intro x y z
  --> x y z : ℝ
  --> ⊢ ∑ j ∈ range (hn 3 3), hc 3 3 j / 128 * (x ^ he 3 3 j 0 * y ^ he 3 3 j 1 * z ^ he 3 3 j 2) = legendreFactor (3 - 3 + (3 - 3)) z (x ^ 2 + y ^ 2 + z ^ 2) (3 - (3 - 3 + (3 - 3))) * if 3 ≤ 3 then (cs x y (3 - 3 + (3 - 3))).1 else (cs x y (3 - 3 + (3 - 3))).2
  have e := h.2.2.2.2.2.2.2.2.2.2.2.2.2.1
  --> e : hn 3 3 = 3 ∧ hc 3 3 0 = -192 ∧ he 3 3 0 0 = 2 ∧ he 3 3 0 1 = 0 ∧ he 3 3 0 2 = 1 ∧ hc 3 3 1 = -192 ∧ he 3 3 1 0 = 0 ∧ he 3 3 1 1 = 2 ∧ he 3 3 1 2 = 1 ∧ hc 3 3 2 = 128 ∧ he 3 3 2 0 = 0 ∧ he 3 3 2 1 = 0 ∧ he 3 3 2 2 = 3
  simp only [e, sum_range_succ, sum_range_zero]
  --> ⊢ 0 + -192 / 128 * (x ^ 2 * y ^ 0 * z ^ 1) + -192 / 128 * (x ^ 0 * y ^ 2 * z ^ 1) + 128 / 128 * (x ^ 0 * y ^ 0 * z ^ 3) = …
  norm_num [legendreFactor, cs0, prod_range_succ, -mul_eq_mul_left_iff, -mul_eq_mul_right_iff] <;> ring
theorem yok_3_4 (h : Harm.Facts) : YOK 3 4 := …  -- left out, as it's much like another proof
theorem yok_3_5 (h : Harm.Facts) : YOK 3 5 := …  -- left out, as it's much like another proof
theorem yok_3_6 (h : Harm.Facts) : YOK 3 6 := …  -- left out, as it's much like another proof
theorem yok_4_0 (h : Harm.Facts) : YOK 4 0 := …  -- left out, as it's much like another proof
theorem yok_4_1 (h : Harm.Facts) : YOK 4 1 := …  -- left out, as it's much like another proof
theorem yok_4_2 (h : Harm.Facts) : YOK 4 2 := …  -- left out, as it's much like another proof
theorem yok_4_3 (h : Harm.Facts) : YOK 4 3 := …  -- left out, as it's much like another proof
theorem yok_4_4 (h : Harm.Facts) : YOK 4 4 := by
  intro x y z
  --> x y z : ℝ
  --> ⊢ ∑ j ∈ range (hn 4 4), hc 4 4 j / 128 * (x ^ he 4 4 j 0 * y ^ he 4 4 j 1 * z ^ he 4 4 j 2) = legendreFactor (4 - 4 + (4 - 4)) z (x ^ 2 + y ^ 2 + z ^ 2) (4 - (4 - 4 + (4 - 4))) * if 4 ≤ 4 then (cs x y (4 - 4 + (4 - 4))).1 else (cs x y (4 - 4 + (4 - 4))).2
  have e := h.2.2.2.2.2.2.2.2.2.2.2.2.2.2.2.2.2.2.2.2.2.1
  --> e : hn 4 4 = 6 ∧ hc 4 4 0 = 48 ∧ he 4 4 0 0 = 4 ∧ he 4 4 0 1 = 0 ∧ he 4 4 0 2 = 0 ∧ hc 4 4 1 = 96 ∧ he 4 4 1 0 = 2 ∧ he 4 4 1 1 = 2 ∧ he 4 4 1 2 = 0 ∧ hc 4 4 2 = -384 ∧ he 4 4 2 0 = 2 ∧ he 4 4 2 1 = 0 ∧ he 4 4 2 2 = 2 ∧ hc 4 4 3 = 48 ∧ he 4 4 3 0 = 0 ∧ he 4 4 3 1 = 4 ∧ he 4 4 3 2 = 0 ∧ hc 4 4 4 = -384 ∧ he 4 4 4 0 = 0 ∧ he 4 4 4 1 = 2 ∧ he 4 4 4 2 = 2 ∧ hc 4 4 5 = 128 ∧ he 4 4 5 0 = 0 ∧ he 4 4 5 1 = 0 ∧ he 4 4 5 2 = 4
  simp only [e, sum_range_succ, sum_range_zero]
  --> ⊢ 0 + 48 / 128 * (x ^ 4 * y ^ 0 * z ^ 0) + 96 / 128 * (x ^ 2 * y ^ 2 * z ^ 0) + -384 / 128 * (x ^ 2 * y ^ 0 * z ^ 2) + 48 / 128 * (x ^ 0 * y ^ 4 * z ^ 0) + -384 / 128 * (x ^ 0 * y ^ 2 * z ^ 2) + 128 / 128 * (x ^ 0 * y ^ 0 * z ^ 4) = …
  norm_num [legendreFactor, cs0, prod_range_succ, -mul_eq_mul_left_iff, -mul_eq_mul_right_iff] <;> ring
theorem yok_4_5 (h : Harm.Facts) : YOK 4 5 := …  -- left out, as it's much like another proof
theorem yok_4_6 (h : Harm.Facts) : YOK 4 6 := …  -- left out, as it's much like another proof
theorem yok_4_7 (h : Harm.Facts) : YOK 4 7 := …  -- left out, as it's much like another proof
theorem yok_4_8 (h : Harm.Facts) : YOK 4 8 := …  -- left out, as it's much like another proof
theorem yok_5_0 (h : Harm.Facts) : YOK 5 0 := …  -- left out, as it's much like another proof
theorem yok_5_1 (h : Harm.Facts) : YOK 5 1 := …  -- left out, as it's much like another proof
theorem yok_5_2 (h : Harm.Facts) : YOK 5 2 := …  -- left out, as it's much like another proof
theorem yok_5_3 (h : Harm.Facts) : YOK 5 3 := …  -- left out, as it's much like another proof
theorem yok_5_4 (h : Harm.Facts) : YOK 5 4 := …  -- left out, as it's much like another proof
theorem yok_5_5 (h : Harm.Facts) : YOK 5 5 := by
  intro x y z
  --> x y z : ℝ
  --> ⊢ ∑ j ∈ range (hn 5 5), hc 5 5 j / 128 * (x ^ he 5 5 j 0 * y ^ he 5 5 j 1 * z ^ he 5 5 j 2) = legendreFactor (5 - 5 + (5 - 5)) z (x ^ 2 + y ^ 2 + z ^ 2) (5 - (5 - 5 + (5 - 5))) * if 5 ≤ 5 then (cs x y (5 - 5 + (5 - 5))).1 else (cs x y (5 - 5 + (5 - 5))).2
  have e := h.2.2.2.2.2.2.2.2.2.2.2.2.2.2.2.2.2.2.2.2.2.2.2.2.2.2.2.2.2.2.2.1
  --> e : hn 5 5 = 6 ∧ hc 5 5 0 = 240 ∧ he 5 5 0 0 = 4 ∧ he 5 5 0 1 = 0 ∧ he 5 5 0 2 = 1 ∧ hc 5 5 1 = 480 ∧ he 5 5 1 0 = 2 ∧ he 5 5 1 1 = 2 ∧ he 5 5 1 2 = 1 ∧ hc 5 5 2 = -640 ∧ he 5 5 2 0 = 2 ∧ he 5 5 2 1 = 0 ∧ he 5 5 2 2 = 3 ∧ hc 5 5 3 = 240 ∧ he 5 5 3 0 = 0 ∧ he 5 5 3 1 = 4 ∧ he 5 5 3 2 = 1 ∧ hc 5 5 4 = -640 ∧ he 5 5 4 0 = 0 ∧ he 5 5 4 1 = 2 ∧ he 5 5 4 2 = 3 ∧ hc 5 5 5 = 128 ∧ he 5 5 5 0 = 0 ∧ he 5 5 5 1 = 0 ∧ he 5 5 5 2 = 5
  simp only [e, sum_range_succ, sum_range_zero]
  --> ⊢ 0 + 240 / 128 * (x ^ 4 * y ^ 0 * z ^ 1) + 480 / 128 * (x ^ 2 * y ^ 2 * z ^ 1) + -640 / 128 * (x ^ 2 * y ^ 0 * z ^ 3) + 240 / 128 * (x ^ 0 * y ^ 4 * z ^ 1) + -640 / 128 * (x ^ 0 * y ^ 2 * z ^ 3) + 128 / 128 * (x ^ 0 * y ^ 0 * z ^ 5) = …
  norm_num [legendreFactor, cs0, prod_range_succ, -mul_eq_mul_left_iff, -mul_eq_mul_right_iff] <;> ring
theorem yok_5_6 (h : Harm.Facts) : YOK 5 6 := …  -- left out, as it's much like another proof
theorem yok_5_7 (h : Harm.Facts) : YOK 5 7 := …  -- left out, as it's much like another proof
theorem yok_5_8 (h : Harm.Facts) : YOK 5 8 := …  -- left out, as it's much like another proof
theorem yok_5_9 (h : Harm.Facts) : YOK 5 9 := …  -- left out, as it's much like another proof
theorem yok_5_10 (h : Harm.Facts) : YOK 5 10 := …  -- left out, as it's much like another proof
theorem yok_6_0 (h : Harm.Facts) : YOK 6 0 := …  -- left out, as it's much like another proof
theorem yok_6_1 (h : Harm.Facts) : YOK 6 1 := …  -- left out, as it's much like another proof
theorem yok_6_2 (h : Harm.Facts) : YOK 6 2 := …  -- left out, as it's much like another proof
theorem yok_6_3 (h : Harm.Facts) : YOK 6 3 := …  -- left out, as it's much like another proof
theorem yok_6_4 (h : Harm.Facts) : YOK 6 4 := …  -- left out, as it's much like another proof
theorem yok_6_5 (h : Harm.Facts) : YOK 6 5 := …  -- left out, as it's much like another proof
theorem yok_6_6 (h : Harm.Facts) : YOK 6 6 := by
  intro x y z
  --> x y z : ℝ
  --> ⊢ ∑ j ∈ range (hn 6 6), hc 6 6 j / 128 * (x ^ he 6 6 j 0 * y ^ he 6 6 j 1 * z ^ he 6 6 j 2) = legendreFactor (6 - 6 + (6 - 6)) z (x ^ 2 + y ^ 2 + z ^ 2) (6 - (6 - 6 + (6 - 6))) * if 6 ≤ 6 then (cs x y (6 - 6 + (6 - 6))).1 else (cs x y (6 - 6 + (6 - 6))).2
  have e := h.2.2.2.2.2.2.2.2.2.2.2.2.2.2.2.2.2.2.2.2.2.2.2.2.2.2.2.2.2.2.2.2.2.2.2.2.2.2.2.2.2.2.2.1
  simp only [e, sum_range_succ, sum_range_zero]
  --> ⊢ 0 + -40 / 128 * (x ^ 6 * y ^ 0 * z ^ 0) + -120 / 128 * (x ^ 4 * y ^ 2 * z ^ 0) + 720 / 128 * (x ^ 4 * y ^ 0 * z ^ 2) + -120 / 128 * (x ^ 2 * y ^ 4 * z ^ 0) + 1440 / 128 * (x ^ 2 * y ^ 2 * z ^ 2) + -960 / 128 * (x ^ 2 * y ^ 0 * z ^ 4) + -40 / 128 * (x ^ 0 * y ^ 6 * z ^ 0) + 720 / 128 * (x ^ 0 * y ^ 4 * z ^ 2) + -960 / 128 * (x ^ 0 * y ^ 2 * z ^ 4) + 128 / 128 * (x ^ 0 * y ^ 0 * z ^ 6) = …
  norm_num [legendreFactor, cs0, prod_range_succ, -mul_eq_mul_left_iff, -mul_eq_mul_right_iff] <;> ring
theorem yok_6_7 (h : Harm.Facts) : YOK 6 7 := …  -- left out, as it's much like another proof
theorem yok_6_8 (h : Harm.Facts) : YOK 6 8 := …  -- left out, as it's much like another proof
theorem yok_6_9 (h : Harm.Facts) : YOK 6 9 := …  -- left out, as it's much like another proof
theorem yok_6_10 (h : Harm.Facts) : YOK 6 10 := …  -- left out, as it's much like another proof
theorem yok_6_11 (h : Harm.Facts) : YOK 6 11 := …  -- left out, as it's much like another proof
theorem yok_6_12 (h : Harm.Facts) : YOK 6 12 := …  -- left out, as it's much like another proof
theorem yok_7_0 (h : Harm.Facts) : YOK 7 0 := …  -- left out, as it's much like another proof
theorem yok_7_1 (h : Harm.Facts) : YOK 7 1 := …  -- left out, as it's much like another proof
theorem yok_7_2 (h : Harm.Facts) : YOK 7 2 := …  -- left out, as it's much like another proof
theorem yok_7_3 (h : Harm.Facts) : YOK 7 3 := …  -- left out, as it's much like another proof
theorem yok_7_4 (h : Harm.Facts) : YOK 7 4 := …  -- left out, as it's much like another proof
theorem yok_7_5 (h : Harm.Facts) : YOK 7 5 := …  -- left out, as it's much like another proof
theorem yok_7_6 (h : Harm.Facts) : YOK 7 6 := …  -- left out, as it's much like another proof
theorem yok_7_7 (h : Harm.Facts) : YOK 7 7 := by
  intro x y z
  --> x y z : ℝ
  --> ⊢ ∑ j ∈ range (hn 7 7), hc 7 7 j / 128 * (x ^ he 7 7 j 0 * y ^ he 7 7 j 1 * z ^ he 7 7 j 2) = legendreFactor (7 - 7 + (7 - 7)) z (x ^ 2 + y ^ 2 + z ^ 2) (7 - (7 - 7 + (7 - 7))) * if 7 ≤ 7 then (cs x y (7 - 7 + (7 - 7))).1 else (cs x y (7 - 7 + (7 - 7))).2
  have e := h.2.2.2.2.2.2.2.2.2.2.2.2.2.2.2.2.2.2.2.2.2.2.2.2.2.2.2.2.2.2.2.2.2.2.2.2.2.2.2.2.2.2.2.2.2.2.2.2.2.2.2.2.2.2.2.2.2.1
  simp only [e, sum_range_succ, sum_range_zero]
  --> ⊢ 0 + -280 / 128 * (x ^ 6 * y ^ 0 * z ^ 1) + -840 / 128 * (x ^ 4 * y ^ 2 * z ^ 1) + 1680 / 128 * (x ^ 4 * y ^ 0 * z ^ 3) + -840 / 128 * (x ^ 2 * y ^ 4 * z ^ 1) + 3360 / 128 * (x ^ 2 * y ^ 2 * z ^ 3) + -1344 / 128 * (x ^ 2 * y ^ 0 * z ^ 5) + -280 / 128 * (x ^ 0 * y ^ 6 * z ^ 1) + 1680 / 128 * (x ^ 0 * y ^ 4 * z ^ 3) + -1344 / 128 * (x ^ 0 * y ^ 2 * z ^ 5) + 128 / 128 * (x ^ 0 * y ^ 0 * z ^ 7) = …
  norm_num [legendreFactor, cs0, prod_range_succ, -mul_eq_mul_left_iff, -mul_eq_mul_right_iff] <;> ring
theorem yok_7_8 (h : Harm.Facts) : YOK 7 8 := …  -- left out, as it's much like another proof
theorem yok_7_9 (h : Harm.Facts) : YOK 7 9 := …  -- left out, as it's much like another proof
theorem yok_7_10 (h : Harm.Facts) : YOK 7 10 := …  -- left out, as it's much like another proof
theorem yok_7_11 (h : Harm.Facts) : YOK 7 11 := …  -- left out, as it's much like another proof
theorem yok_7_12 (h : Harm.Facts) : YOK 7 12 := …  -- left out, as it's much like another proof
theorem yok_7_13 (h : Harm.Facts) : YOK 7 13 := …  -- left out, as it's much like another proof
theorem yok_7_14 (h : Harm.Facts) : YOK 7 14 := …  -- left out, as it's much like another proof
theorem yok (h : Harm.Facts) {l m : ℕ} (hl : l < 8) (hm : m < 2*l+1) : YOK l m := by
  interval_cases l <;> interval_cases m
  --> hl : 0 < 8;  hm : 0 < 2 * 0 + 1  ⊢ YOK 0 0
  exacts [yok_0_0 h, yok_1_0 h, yok_1_1 h, yok_1_2 h, yok_2_0 h, yok_2_1 h, yok_2_2 h, yok_2_3 h, yok_2_4 h, yok_3_0 h, yok_3_1 h, yok_3_2 h, yok_3_3 h, yok_3_4 h, yok_3_5 h, yok_3_6 h, yok_4_0 h, yok_4_1 h, yok_4_2 h, yok_4_3 h, yok_4_4 h, yok_4_5 h, yok_4_6 h, yok_4_7 h, yok_4_8 h, yok_5_0 h, yok_5_1 h, yok_5_2 h, yok_5_3 h, yok_5_4 h, yok_5_5 h, yok_5_6 h, yok_5_7 h, yok_5_8 h, yok_5_9 h, yok_5_10 h, yok_6_0 h, yok_6_1 h, yok_6_2 h, yok_6_3 h, yok_6_4 h, yok_6_5 h, yok_6_6 h, yok_6_7 h, yok_6_8 h, yok_6_9 h, yok_6_10 h, yok_6_11 h, yok_6_12 h, yok_7_0 h, yok_7_1 h, yok_7_2 h, yok_7_3 h, yok_7_4 h, yok_7_5 h, yok_7_6 h, yok_7_7 h, yok_7_8 h, yok_7_9 h, yok_7_10 h, yok_7_11 h, yok_7_12 h, yok_7_13 h, yok_7_14 h]
theorem Yp_eq (h : Harm.Facts) {l m : ℕ} (hl : l < 8) (hm : m < 2*l+1) (x : Space) : Yp l m x = solidHarmonic l ((m:ℤ) - l) x := by
  have e : ((m:ℤ) - l).natAbs = m-l+(l-m) := by omega
  have e2 : ((m:ℤ) - l = 0) ↔ m-l+(l-m) = 0 := by omega
  have e3 : (0 ≤ (m:ℤ) - l) ↔ l ≤ m := by omega
  have := yok h hl hm (x 0) (x 1) (x 2)
  --> this : ∑ j ∈ range (hn l m), hc l m j / 128 * (x.ofLp 0 ^ he l m j 0 * x.ofLp 1 ^ he l m j 1 * x.ofLp 2 ^ he l m j 2) = legendreFactor (m - l + (l - m)) (x.ofLp 2) (x.ofLp 0 ^ 2 + x.ofLp 1 ^ 2 + x.ofLp 2 ^ 2) (l - (m - l + (l - m))) * if l ≤ m then (cs (x.ofLp 0) (x.ofLp 1) (m - l + (l - m))).1 else (cs (x.ofLp 0) (x.ofLp 1) (m - l + (l - m))).2
  simp only [Yp, yc, mul_assoc (hnorm _ _), ← mul_sum, solidHarmonic, e, e2, e3, nsq, Fin.prod_univ_three]
  congr 1
  --> ⊢ ∑ i ∈ range (hn l m), hc l m i / 128 * (x.ofLp 0 ^ he l m i ↑0 * x.ofLp 1 ^ he l m i ↑1 * x.ofLp 2 ^ he l m i ↑2) = legendreFactor (m - l + (l - m)) (x.ofLp 2) (x.ofLp 0 ^ 2 + x.ofLp 1 ^ 2 + x.ofLp 2 ^ 2) (l - (m - l + (l - m))) * ((if l ≤ m then 1 else -Complex.I) * (↑(x.ofLp 0) + ↑(x.ofLp 1) * Complex.I) ^ (m - l + (l - m))).re
  refine this.trans ?_
  --> ⊢ (… * if l ≤ m then (cs (x.ofLp 0) (x.ofLp 1) (m - l + (l - m))).1 else (cs (x.ofLp 0) (x.ofLp 1) (m - l + (l - m))).2) = legendreFactor (m - l + (l - m)) (x.ofLp 2) (x.ofLp 0 ^ 2 + x.ofLp 1 ^ 2 + x.ofLp 2 ^ 2) (l - (m - l + (l - m))) * …
  rw [cs_eq]; split_ifs <;> simp
end W
end
end

-- Module Mol
def Mol.Facts : Prop :=
  ((Numerics.«nb0» ≤ Numerics.«nb») ∧ (∀ «p» : ℕ, «p» < Numerics.«nb» → (((Numerics.«fS» «p») < Numerics.«nsh») ∧ (((Numerics.«shL» (Numerics.«fS» «p»)) < (8 : ℕ)) ∧ (((Numerics.«fM» «p») < (((2 : ℕ) * (Numerics.«shL» (Numerics.«fS» «p»))) + (1 : ℕ))) ∧ (((Numerics.«shA» … (the rest restates the numerics in Lean)
section
set_option maxHeartbeats 800000
noncomputable section
namespace W
open QM Finset Numerics
open Real (exp)
open QM.Gaussian QM.HermiteGaussian
def mom (u h : ℝ) : ℕ → ℝ
  | 0 => 1
  | 1 => u
  | n+2 => u * mom u h (n+1) + (n+1) * h * mom u h n
theorem mom_succ (u h n) : mom u h (n+1) = u * mom u h n + n * h * mom u h (n-1) := by
  cases n <;> simp [mom]
theorem momr_eq (u h : ℝ) (k n : ℕ) (b : ℝ) (hb : n = 0 ∨ b = mom u h (n-1)) : momr k n (mom u h n) b u h = mom u h (n+k) := by
  induction k generalizing n b with
  --> ⊢ momr 0 n (mom u h n) b u h = mom u h (n + 0)
  | zero => rw [momr]; /-> ⊢ (if 0 = 0 then mom u h n else momr (0 - 1) (n + 1) (u * mom u h n + ↑n * h * b) (mom u h n) u h) = mom u h (n + 0) -/ simp
  | succ k ih =>
    --> ih : ∀ (n : ℕ) (b : ℝ), n = 0 ∨ b = mom u h (n - 1) → momr k n (mom u h n) b u h = mom u h (n + k)
    --> ⊢ momr (k + 1) n (mom u h n) b u h = mom u h (n + (k + 1))
    rw [momr, if_neg (by omega), show u * mom u h n + n * h * b = mom u h (n+1) by rw [mom_succ]; /-> ⊢ u * mom u h n + ↑n * h * b = u * mom u h n + ↑n * h * mom u h (n - 1) -/ rcases hb with h | h <;> simp [h]]
    --> ⊢ momr (k + 1 - 1) (n + 1) (mom u h (n + 1)) (mom u h n) u h = mom u h (n + (k + 1))
    rw [Nat.add_sub_cancel, ih (n+1) (mom u h n) (.inr rfl)]; congr 1; /-> ⊢ n + 1 + k = n + (k + 1) -/ omega
theorem exp0 (h u v : ℝ) (i t : ℕ) : qm_expansion i 0 t h u v = h ^ t * (i.choose t * mom u h (i-t)) := by
  induction i generalizing t with
  --> ⊢ qm_expansion 0 0 t h u v = h ^ t * (↑(Nat.choose 0 t) * mom u h (0 - t))
  | zero => rw [qm_expansion]; /-> ⊢ (if 0 + 0 < t then 0 else if 0 > 0 then (if t = 0 then 0 else h * qm_expansion (0 - 1) 0 (t - 1) h u v) + u * qm_expansion (0 - 1) 0 t h u v + ↑(t + 1) * qm_expansion (0 - 1) 0 (t + 1) h u v else if 0 > 0 then (if t = 0 then 0 else h * qm_expansion 0 (0 - 1) (t - 1) h u v) + v * qm_expansion 0 (0 - 1) t h u v + ↑(t + 1) * qm_expansion 0 (0 - 1) (t + 1) h u v else 1) = … -/ cases t <;> simp [mom]
  | succ i ih =>
    --> ih : ∀ (t : ℕ), qm_expansion i 0 t h u v = h ^ t * (↑(i.choose t) * mom u h (i - t))
    --> ⊢ qm_expansion (i + 1) 0 t h u v = h ^ t * (↑((i + 1).choose t) * mom u h (i + 1 - t))
    have k (t : ℕ) : u * (h^t * (i.choose t * mom u h (i-t))) + (t+1) * (h^(t+1) * (i.choose (t+1) * mom u h (i-(t+1)))) = h^t * (i.choose t * mom u h (i+1-t)) := by
      by_cases c : t ≤ i
      --> c : t ≤ i
      · rw [show i+1-t = i-t+1 by omega, mom_succ, Nat.sub_sub]
        --> ⊢ … = h ^ t * (↑(i.choose t) * (u * mom u h (i - t) + ↑(i - t) * h * mom u h (i - (t + 1))))
        have : (i.choose (t+1) : ℝ) * (t+1) = i.choose t * (i-t : ℕ) := by exact_mod_cast Nat.choose_succ_right_eq i t
        linear_combination h^(t+1) * mom u h (i-(t+1)) * this
      --> c : ¬t ≤ i
      · simp (disch := omega) [Nat.choose_eq_zero_of_lt]
    simp only [expansion_left, raise, ih]
    --> ⊢ (if t = 0 then 0 else h * (h ^ (t - 1) * (↑(i.choose (t - 1)) * mom u h (i - (t - 1))))) + u * (h ^ t * (↑(i.choose t) * mom u h (i - t))) + (↑t + 1) * (h ^ (t + 1) * (↑(i.choose (t + 1)) * mom u h (i - (t + 1)))) = …
    rw [add_assoc, k]
    --> ⊢ … + h ^ t * (↑(i.choose t) * mom u h (i + 1 - t)) = …
    cases t <;> simp [Nat.choose_succ_succ]; /-> ⊢ h * (h ^ n✝ * (↑(i.choose n✝) * mom u h (i - n✝))) + h ^ (n✝ + 1) * (↑(i.choose (n✝ + 1)) * mom u h (i - n✝)) = h ^ (n✝ + 1) * ((↑(i.choose n✝) + ↑(i.choose (n✝ + 1))) * mom u h (i - n✝)) -/ ring
theorem exp_hrr (h u v : ℝ) (i j t : ℕ) : qm_expansion i (j+1) t h u v = qm_expansion (i+1) j t h u v + (v-u) * qm_expansion i j t h u v := by
  induction i generalizing t with
  --> ⊢ qm_expansion 0 (j + 1) t h u v = qm_expansion (0 + 1) j t h u v + (v - u) * qm_expansion 0 j t h u v
  | zero => rw [expansion_right, expansion_left]; simp only [raise]; /-> ⊢ (if t = 0 then 0 else h * qm_expansion 0 j (t - 1) h u v) + v * qm_expansion 0 j t h u v + (↑t + 1) * qm_expansion 0 j (t + 1) h u v = (if t = 0 then 0 else h * qm_expansion 0 j (t - 1) h u v) + u * qm_expansion 0 j t h u v + (↑t + 1) * qm_expansion 0 j (t + 1) h u v + (v - u) * qm_expansion 0 j t h u v -/ ring
  | succ i ih =>
    --> ih : ∀ (t : ℕ), qm_expansion i (j + 1) t h u v = qm_expansion (i + 1) j t h u v + (v - u) * qm_expansion i j t h u v
    --> ⊢ qm_expansion (i + 1) (j + 1) t h u v = qm_expansion (i + 1 + 1) j t h u v + (v - u) * qm_expansion (i + 1) j t h u v
    rw [expansion_left, expansion_left (i := i+1), expansion_left (i := i) (j := j) (t := t)]
    --> ⊢ raise h u (fun x => qm_expansion i (j + 1) x h u v) t = raise h u (fun x => qm_expansion (i + 1) j x h u v) t + (v - u) * raise h u (fun x => qm_expansion i j x h u v) t
    simp only [raise, ih]; split_ifs <;> ring
theorem hrr_eq (h u v : ℝ) (j i t : ℕ) : h^t * hrr j i t h u (v-u) = qm_expansion i j t h u v := by
  induction j generalizing i with
  | zero =>
    --> ⊢ h ^ t * hrr 0 i t h u (v - u) = qm_expansion i 0 t h u v
    rw [hrr]; split
    --> h✝ : i + 0 < t  ⊢ h ^ t * 0 = qm_expansion i 0 t h u v
    · rw [expansion_eq_zero ‹_›]; /-> ⊢ h ^ t * 0 = 0 -/ simp
    --> h✝ : ¬i + 0 < t
    --> ⊢ (h ^ t * if 0 = 0 then chs i t * momr (i - t) 0 1 0 u h else hrr (0 - 1) (i + 1) t h u (v - u) + (v - u) * hrr (0 - 1) i t h u (v - u)) = qm_expansion i 0 t h u v
    · have := momr_eq u h (i-t) 0 0 (.inl rfl)
      --> this : momr (i - t) 0 (mom u h 0) 0 u h = mom u h (0 + (i - t))
      simp only [mom, zero_add] at this
      --> this : momr (i - t) 0 1 0 u h = mom u h (i - t)
      simp [exp0, this, chs]
  | succ j ih =>
    --> ih : ∀ (i : ℕ), h ^ t * hrr j i t h u (v - u) = qm_expansion i j t h u v
    --> ⊢ h ^ t * hrr (j + 1) i t h u (v - u) = qm_expansion i (j + 1) t h u v
    rw [hrr]; split
    --> h✝ : i + (j + 1) < t  ⊢ h ^ t * 0 = qm_expansion i (j + 1) t h u v
    · rw [expansion_eq_zero ‹_›]; simp
    --> h✝ : ¬i + (j + 1) < t
    --> ⊢ (h ^ t * if j + 1 = 0 then chs i t * momr (i - t) 0 1 0 u h else hrr (j + 1 - 1) (i + 1) t h u (v - u) + (v - u) * hrr (j + 1 - 1) i t h u (v - u)) = qm_expansion i (j + 1) t h u v
    · rw [exp_hrr, ← ih, ← ih]; simp; /-> ⊢ h ^ t * (hrr j (i + 1) t h u (v - u) + (v - u) * hrr j i t h u (v - u)) = h ^ t * hrr j (i + 1) t h u (v - u) + (v - u) * (h ^ t * hrr j i t h u (v - u)) -/ ring
theorem eco_eq {a b : ℝ} (h : 0 < a + b) (A B i j t) : eco a A i b B j t = qm_product a A i b B j t := by
  simp only [eco, qm_product, ← hrr_eq]; congr 3; field_simp; /-> ⊢ (A - B) * (a + b) = (A - B) * a - b * (B - A) -/ ring
theorem ov1_eq {a b : ℝ} (h : 0 < a + b) (A B i j) : ov1 a A i b B j = qm_overlap a A i b B j := by
  simp only [ov1, qm_overlap, eco_eq h]
theorem sl1_eq {a b : ℝ} (h : 0 < a + b) (A B i j) : sl1 a A i b B j = qm_slopes a A i b B j := by
  simp only [sl1, sl0, qm_slopes, ov1_eq h]
theorem gc_pow (x : ℝ) (n t : ℕ) : qm_gauss_coefficient t n x = qm_gauss_coefficient t n 1 * x ^ (2*n-t) := …  -- left out, as it's proved elsewhere
theorem gcx_eq (t n x) : gcx t n x = qm_gauss_coefficient t n x := by
  unfold gcx; split
  --> h✝ : t < n ∨ 2 * n < t  ⊢ 0 = qm_gauss_coefficient t n x
  · rw [coefficient_eq_zero ‹_›]
  --> h✝ : ¬(t < n ∨ 2 * n < t)  ⊢ gco t n * x ^ (2 * n - t) = qm_gauss_coefficient t n x
  · exact (gc_pow ..).symm
theorem shE_pos (s) : 0 < shE s := lt_max_of_lt_right (by norm_num)
theorem shE2 (s t) : 0 < shE s + shE t := add_pos (shE_pos _) (shE_pos _)
def mg (s m j : ℕ) : Space → ℝ := gto (shE s) (Xn (shA s)) fun k => he (shL s) m j k
def sf (s m : ℕ) : Space → ℝ := fun x => ∑ j ∈ Finset.range (hn (shL s) m), (shN s * yc (shL s) m j) * mg s m j x
def χ (p : ℕ) : Space → ℝ := sf (fS p) (fM p)
@[fun_prop] theorem mg_t (s m j) : Trial (mg s m j) := trial_gto (shE_pos _)
@[fun_prop] theorem χ_t (p) : Trial (χ p) := by unfold χ sf; /-> ⊢ Trial fun x => ∑ j ∈ range (hn (shL (fS p)) (fM p)), shN (fS p) * yc (shL (fS p)) (fM p) j * mg (fS p) (fM p) j x -/ exact Trial.sum _ fun j _ => (mg_t ..).const_mul _
@[fun_prop] theorem χ_r (p) : Rapid (χ p) := (χ_t p).rapid
theorem sf_eq (s m x) : sf s m x = shN s * exp (-shE s * ‖x - Xn (shA s)‖^2) * Yp (shL s) m (x - Xn (shA s)) := by
  simp only [sf, mg, gto, Yp, PiLp.sub_apply]; /-> ⊢ ∑ x_1 ∈ range (hn (shL s) m), shN s * yc (shL s) m x_1 * ((∏ x_2, (x.ofLp x_2 - (Xn (shA s)).ofLp x_2) ^ he (shL s) m x_1 ↑x_2) * exp (-shE s * ‖x - Xn (shA s)‖ ^ 2)) = … * ∑ j ∈ range (hn (shL s) m), yc (shL s) m j * ∏ k, (x.ofLp k - (Xn (shA s)).ofLp k) ^ he (shL s) m j ↑k -/ sums
def Vr (o : ℕ) (r : ℝ) : ℝ := ∑ g ∈ Finset.range (wn o), wc o g * exp (-we o g * r ^ 2)
def VV (o : ℕ) (x : Space) : ℝ := Vr o ‖x - Xn (o % 6)‖
theorem we_nn (o g) : 0 ≤ we o g := abs_nonneg _
theorem gs_t {e : ℝ} (h : 0 ≤ e) (C : Space) : Tempered fun x : Space => exp (-e * ‖x - C‖^2) := (Tempered.id.sub (.const C)).gaussian h
@[fun_prop] theorem VV_t (o) : Tempered (VV o) := by unfold VV Vr; /-> ⊢ Tempered fun x => ∑ g ∈ range (wn o), wc o g * exp (-we o g * ‖x - Xn (o % 6)‖ ^ 2) -/ exact Tempered.sum _ fun g _ => (Tempered.const _).mul (gs_t (we_nn o g) _)
theorem sf_pot {V : Space → ℝ} (hV : Weight V) (s m t n) : ∫ x, V x * (sf s m x * sf t n x) =
    shN s * shN t * ∑ i ∈ Finset.range (hn (shL s) m), yc (shL s) m i * ∑ j ∈ Finset.range (hn (shL t) n), yc (shL t) n j * ∫ x, V x * (mg s m i x * mg t n j x) := by
  have := integral_sum_mul_sum (μ := volume) (u := fun i x => V x * mg s m i x) (w := mg t n) (range (hn (shL s) m)) (range (hn (shL t) n))
    (fun i => shN s * yc (shL s) m i) (fun i => shN t * yc (shL t) n i) (fun i _ j _ => by fun_prop)
  --> this : ∫ (x : Space), (∑ i ∈ range (hn (shL s) m), shN s * yc (shL s) m i * (V x * mg s m i x)) * ∑ j ∈ range (hn (shL t) n), shN t * yc (shL t) n j * mg t n j x = ∑ i ∈ range (hn (shL s) m), ∑ j ∈ range (hn (shL t) n), (shN s * yc (shL s) m i * ∫ (x : Space), V x * mg s m i x * mg t n j x) * (shN t * yc (shL t) n j)
  simp only [mul_assoc (V _)] at this
  --> this : … = ∑ x ∈ range (hn (shL s) m), ∑ x_1 ∈ range (hn (shL t) n), (shN s * yc (shL s) m x * ∫ (x_2 : Space), V x_2 * (mg s m x x_2 * mg t n x_1 x_2)) * (shN t * yc (shL t) n x_1)
  refine .trans (.trans ?_ this) (by sums)
  --> ⊢ … = ∫ (x : Space), (∑ i ∈ range (hn (shL s) m), shN s * yc (shL s) m i * (V x * mg s m i x)) * ∑ j ∈ range (hn (shL t) n), shN t * yc (shL t) n j * mg t n j x
  congr 1; ext x; simp only [sf, mul_left_comm _ (V x), ← mul_sum]; /-> x : Space  ⊢ V x * ((∑ j ∈ range (hn (shL s) m), shN s * yc (shL s) m j * mg s m j x) * …) = (V x * ∑ i ∈ range (hn (shL s) m), shN s * yc (shL s) m i * mg s m i x) * ∑ j ∈ range (hn (shL t) n), shN t * yc (shL t) n j * mg t n j x -/ ring
def cax (a A : ℝ) (i : ℕ) (b B : ℝ) (j : ℕ) (X : ℝ) (n : ℕ) : ℝ := ∑ t ∈ Finset.range (min (i+j+1-n) (n+1)), qm_product a A i b B j (n+t) * qm_gauss_coefficient (n+t) n X
theorem cax_eq (a A i b B j X p) : ∑ t ∈ Finset.range (i+j+1), qm_product a A i b B j t * D t p X = ∑ n ∈ Finset.range (i+j+1), cax a A i b B j X n * ((-2*p)^n * exp (-p * X^2)) := by
  have this (n) (hn : n < i+j+1) : cax a A i b B j X n = ∑ t ∈ Finset.range (i+j+1), qm_product a A i b B j t * qm_gauss_coefficient t n X := by
    conv_rhs => rw [show i+j+1 = n + (i+j+1-n) by omega, sum_range_add, szr fun t ht => by rw [coefficient_eq_zero (.inl ht), mul_zero], zero_add]
    --> ⊢ cax a A i b B j X n = ∑ x ∈ range (i + j + 1 - n), qm_product a A i b B j (n + x) * qm_gauss_coefficient (n + x) n X
    refine sum_subset (range_mono (min_le_left ..)) fun t h1 h2 => ?_
    --> t : ℕ;  h1 : t ∈ range (i + j + 1 - n);  h2 : t ∉ range (min (i + j + 1 - n) (n + 1))
    --> ⊢ qm_product a A i b B j (n + t) * qm_gauss_coefficient (n + t) n X = 0
    rw [mem_range] at h1 h2
    --> h1 : t < i + j + 1 - n;  h2 : ¬t < min (i + j + 1 - n) (n + 1)
    rw [coefficient_eq_zero (by omega), mul_zero]
  rw [scr fun t ht => by rw [D_eq_sum ht]]
  --> ⊢ ∑ i_1 ∈ range (i + j + 1), qm_product a A i b B j i_1 * ∑ n ∈ range (i + j + 1), qm_gauss_coefficient i_1 n X * ((-2 * p) ^ n * exp (-p * X ^ 2)) = …
  conv_rhs => rw [scr fun t ht => by rw [this t ht]]
  --> ⊢ … = ∑ i_1 ∈ range (i + j + 1), (∑ t ∈ range (i + j + 1), qm_product a A i b B j t * qm_gauss_coefficient t i_1 X) * ((-2 * p) ^ i_1 * exp (-p * X ^ 2))
  sums
theorem gto_gauss {a b e : ℝ} (h : 0 < a + b) (he : 0 ≤ e) (A B C : Space) (l m) :
    ∫ x, exp (-e * ‖x - C‖^2) * (gto a A l x * gto b B m x) =
    ∑ x ∈ Finset.range (l 0+m 0+1), cax a (A 0) (l 0) b (B 0) (m 0) ((productCentre a A b B - C) 0) x *
    ∑ y ∈ Finset.range (l 1+m 1+1), cax a (A 1) (l 1) b (B 1) (m 1) ((productCentre a A b B - C) 1) y *
    ∑ z ∈ Finset.range (l 2+m 2+1), cax a (A 2) (l 2) b (B 2) (m 2) ((productCentre a A b B - C) 2) z * fterm (a+b) e (x+y+z) (‖productCentre a A b B - C‖^2) := by
  rw [gto_potential h (gs_t he C).weight]
  --> ⊢ (hermiteSum a A l b B m fun t => ∫ (x : Space), exp (-e * ‖x - C‖ ^ 2) * hermiteGauss (a + b) t (productCentre a A b B - x)) = …
  simp only [hermiteGauss_gaussian h he, hermiteSum_const_mul]
  --> ⊢ (√(Real.pi / (a + b + e)) ^ 3 * hermiteSum a A l b B m fun t => hermiteGauss ((a + b) * e / (a + b + e)) t (productCentre a A b B - C)) = ∑ x ∈ range (l 0 + m 0 + 1), … * ∑ x_1 ∈ range (l 1 + m 1 + 1), cax a (A.ofLp 1) (l 1) b (B.ofLp 1) (m 1) … x_1 * ∑ x_2 ∈ range (l 2 + m 2 + 1), cax a (A.ofLp 2) (l 2) b (B.ofLp 2) (m 2) … x_2 * fterm (a + b) e (x + x_1 + x_2) (‖productCentre a A b B - C‖ ^ 2)
  generalize productCentre a A b B - C = X
  --> X : Space
  --> ⊢ (√(Real.pi / (a + b + e)) ^ 3 * hermiteSum a A l b B m fun t => hermiteGauss ((a + b) * e / (a + b + e)) t X) = ∑ x ∈ range (l 0 + m 0 + 1), cax a (A.ofLp 0) (l 0) b (B.ofLp 0) (m 0) (X.ofLp 0) x * ∑ x_1 ∈ range (l 1 + m 1 + 1), cax a (A.ofLp 1) (l 1) b (B.ofLp 1) (m 1) (X.ofLp 1) x_1 * ∑ x_2 ∈ range (l 2 + m 2 + 1), cax a (A.ofLp 2) (l 2) b (B.ofLp 2) (m 2) (X.ofLp 2) x_2 * fterm (a + b) e (x + x_1 + x_2) (‖X‖ ^ 2)
  have this (p) : hermiteSum a A l b B m (fun t => hermiteGauss p t X) = ∏ k, ∑ t ∈ Finset.range (l k+m k+1), qm_product a (A k) (l k) b (B k) (m k) t * D t p (X k) := by
    simp only [hermiteSum, hermiteGauss_eq_prod, Fin.prod_univ_three, Matrix.cons_val]; sums
  simp only [this, cax_eq, Fin.prod_univ_three, fterm, exp_norm_sq, pow_add]
  generalize (a+b)*e/(a+b+e) = p
  --> p : ℝ  ⊢ (long)
  generalize -2*p = q
  --> q : ℝ  ⊢ (long)
  sums
structure SOK (s m : ℕ) : Prop where
  deg : ∀ j < hn (shL s) m, he (shL s) m j 0 + he (shL s) m j 1 + he (shL s) m j 2 = shL s
  u : ∀ j < hn (shL s) m, ∀ k < 3, uS (uu s m j k) = s ∧ uI (uu s m j k) = he (shL s) m j k
theorem sok (hH : Harm.Facts) (hM : Mol.Facts) {p} (hp : p < nb) : SOK (fS p) (fM p) := by
  obtain ⟨a, b, c, -⟩ := hM.1.2 p hp
  --> a : fS p < nsh;  b : shL (fS p) < 8;  c : fM p < 2 * shL (fS p) + 1
  refine ⟨fun j hj => (hH.1 _ b _ c j hj).1, fun j hj k hk => hM.2.1 _ a _ ?_⟩
  --> j : ℕ;  hj : j < hn (shL (fS p)) (fM p);  k : ℕ;  hk : k < 3
  --> ⊢ he (shL (fS p)) (fM p) j k < shL (fS p) + 1
  have := (hH.1 _ b _ c j hj).1
  --> this : he (shL (fS p)) (fM p) j 0 + he (shL (fS p)) (fM p) j 1 + he (shL (fS p)) (fM p) j 2 = shL (fS p)
  interval_cases k <;> omega
theorem dT1_eq (k u v) : dT1 k u v = dT k u v := by unfold dT1 dT0; /-> ⊢ (if uPr u * uPr v = 1 then if uPr u * uPr v = 1 then dT k u v else 0 else dT k u v) = dT k u v -/ split <;> rfl
theorem fT2_eq (hM : Mol.Facts) {f} (hf : f < 2) (o s t n) : fT2 f o s t n = fV o s t n := by
  have a (o s t) : fT1 o s t n = fV o s t n := by
    unfold fT1 fT0; split_ifs; rfl; swap; /-> h✝¹ : ¬n < fNeed o s t;  h✝ : ¬n < fNeed o t s  ⊢ fV o s t n = fV o s t n -/ rfl
    --> h✝¹ : ¬n < fNeed o s t;  h✝ : n < fNeed o t s  ⊢ fV o t s n = fV o s t n
    simp only [fV, pcx, add_comm (shE t), add_comm (shE t * _)]
  unfold fT2; split; swap; /-> h✝ : ¬(o < 12 ∧ s < nsh ∧ t < nsh)  ⊢ fV o s t n = fV o s t n -/ rfl
  --> h✝ : o < 12 ∧ s < nsh ∧ t < nsh  ⊢ fT1 (mir f o) (fRep f s) (fRep f t) n = fV o s t n
  rename_i c
  --> c : o < 12 ∧ s < nsh ∧ t < nsh
  obtain ⟨s0, s1, s2⟩ := hM.2.2.1.1 f hf s c.2.1
  --> s0 : shA s < 6;  s1 : shE (fRep f s) = shE s;  s2 : shA (fRep f s) = mir f (shA s)
  obtain ⟨t0, t1, t2⟩ := hM.2.2.1.1 f hf t c.2.2
  --> t0 : shA t < 6;  t1 : shE (fRep f t) = shE t;  t2 : shA (fRep f t) = mir f (shA t)
  obtain ⟨w1, w2⟩ := hM.2.2.1.2 f hf o c.1
  --> w1 : wn (mir f o) = wn o;  w2 : ∀ g < wn o, wc (mir f o) g = wc o g ∧ we (mir f o) g = we o g
  have m : mir f o % 6 = mir f (o % 6) := by unfold mir; /-> ⊢ (if f = 0 ∨ o % 6 < 2 then o else if o % 2 = 0 then o + 1 else o - 1) % 6 = if f = 0 ∨ o % 6 % 6 < 2 then o % 6 else if o % 6 % 2 = 0 then o % 6 + 1 else o % 6 - 1 -/ split_ifs <;> omega
  have x {A} (h : A < 6) : nuX (mir f A) 0 = (-1)^f * nuX A 0 ∧ nuX (mir f A) 1 = nuX A 1 ∧ nuX (mir f A) 2 = nuX A 2 := by
    clear * - h hf; interval_cases f <;> interval_cases A <;> simp [mir, nuX]
  have w (p r) : fsum (mir f o) p n r = fsum o p n r := by rw [fsum, w1]; /-> ⊢ ∑ g ∈ range (wn o), wc (mir f o) g * fterm p (we (mir f o) g) n r = fsum o p n r -/ exact scr fun g hg => by rw [(w2 g hg).1, (w2 g hg).2]
  simp only [a, fV, w, pcx, s1, s2, t1, t2, m, x s0, x t0, x (Nat.mod_lt o (by omega : 6 > 0))]
  refine congrArg _ ?_
  rcases neg_one_pow_eq_or ℝ f with h | h <;> rw [h] <;> ring
theorem wraw_eq (hM : Mol.Facts) {s m t n} (a : SOK s m) (b : SOK t n) (h : t ≤ s) (o) : wraw o s m t n = ∫ x, VV o x * (sf s m x * sf t n x) := by
  rw [sf_pot (VV_t o).weight]
  --> ⊢ wraw o s m t n = shN s * shN t * ∑ i ∈ range (hn (shL s) m), yc (shL s) m i * ∑ j ∈ range (hn (shL t) n), yc (shL t) n j * ∫ (x : Space), VV o x * (mg s m i x * mg t n j x)
  simp only [wraw]
  refine congrArg _ (scr fun i hi => congrArg _ (scr fun j hj => congrArg _ ?_))
  --> i : ℕ;  hi : i < hn (shL s) m;  j : ℕ;  hj : j < hn (shL t) n  ⊢ (long)
  have e (k) (hk : k < 3) (r) : eT k (uu s m i k) (uu t n j k) r = qm_product (shE s) (nuX (shA s) k) (he (shL s) m i k) (shE t) (nuX (shA t) k) (he (shL t) n j k) r := by
    simp only [eT, a.u i hi k hk, b.u j hj k hk, h, true_and, eco_eq (shE2 s t)]
    --> ⊢ (if r ≤ he (shL s) m i k + he (shL t) n j k then … else 0) = qm_product (shE s) (nuX (shA s) k) (he (shL s) m i k) (shE t) (nuX (shA t) k) (he (shL t) n j k) r
    split; rfl; /-> h✝ : ¬r ≤ he (shL s) m i k + he (shL t) n j k  ⊢ 0 = qm_product (shE s) (nuX (shA s) k) (he (shL s) m i k) (shE t) (nuX (shA t) k) (he (shL t) n j k) r -/ rw [qm_product_eq_zero (by omega)]
  simp only [e 0 (by omega), e 1 (by omega), e 2 (by omega), gcx_eq, ← cax.eq_1]
  simp only [VV, Vr, sum_mul, mul_assoc (wc _ _)]
  rw [integral_finsetSum _ fun g _ => by have := we_nn o g; /-> g : ℕ;  x✝ : g ∈ range (wn o);  this : 0 ≤ we o g  ⊢ Integrable (fun x => wc o g * (exp (-we o g * ‖x - Xn (o % 6)‖ ^ 2) * (mg s m i x * mg t n j x))) volume -/ fp]
  have X (k : Fin 3) : (productCentre (shE s) (Xn (shA s)) (shE t) (Xn (shA t)) - Xn (o%6)) k = pcx o s t k := by
    simp only [productCentre, PiLp.sub_apply, Xn_ap, pcx]
  simp only [integral_const_mul, mg, gto_gauss (shE2 s t) (we_nn _ _)]
  simp only [nsq, X, Xn_ap, Fin.val_zero, Fin.val_one, Fin.val_two]
  rw [scr fun x hx => congrArg _ <| scr fun y hy => congrArg _ <| scr fun z hz => by
    --> x : ℕ;  hx : x < he (shL s) m i 0 + he (shL t) n j 0 + 1;  y : ℕ
    --> hy : y < he (shL s) m i 1 + he (shL t) n j 1 + 1;  z : ℕ
    --> hz : z < he (shL s) m i 2 + he (shL t) n j 2 + 1
    --> ⊢ cax (shE s) (nuX (shA s) 2) (he (shL s) m i 2) (shE t) (nuX (shA t) 2) (he (shL t) n j 2) (pcx o s t 2) z * fT o s t (x + y + z) = ?m.353 x y z
    rw [fT, if_pos ⟨h, by have := a.deg i hi; have := b.deg j hj; omega⟩, fT2_eq hM (Nat.mod_lt _ two_pos)]]
  simp only [fV, fsum]; sums
theorem sraw_eq {s m t n} (a : SOK s m) (b : SOK t n) (h : t ≤ s) : sraw s m t n = ip (sf s m) (sf t n) := by
  have := sf_pot (V := fun _ => 1) (by fun_prop) s m t n
  --> this : ∫ (x : Space), 1 * (sf s m x * sf t n x) = shN s * shN t * ∑ i ∈ range (hn (shL s) m), yc (shL s) m i * ∑ j ∈ range (hn (shL t) n), yc (shL t) n j * ∫ (x : Space), 1 * (mg s m i x * mg t n j x)
  simp only [one_mul] at this
  --> this : ∫ (x : Space), sf s m x * sf t n x = shN s * shN t * ∑ x ∈ range (hn (shL s) m), yc (shL s) m x * ∑ x_1 ∈ range (hn (shL t) n), yc (shL t) n x_1 * ∫ (x_2 : Space), mg s m x x_2 * mg t n x_1 x_2
  rw [ip, this]
  --> ⊢ sraw s m t n = shN s * shN t * ∑ x ∈ range (hn (shL s) m), yc (shL s) m x * ∑ x_1 ∈ range (hn (shL t) n), yc (shL t) n x_1 * ∫ (x_2 : Space), mg s m x x_2 * mg t n x_1 x_2
  refine congrArg _ (scr fun i hi => congrArg _ (scr fun j hj => congrArg _ ?_))
  --> i : ℕ;  hi : i < hn (shL s) m;  j : ℕ;  hj : j < hn (shL t) n
  --> ⊢ ∏ k ∈ range 3, oT k (uu s m i k) (uu t n j k) = ∫ (x : Space), mg s m i x * mg t n j x
  simp only [mg, gto_overlap (shE2 s t), prod_range, oT, a.u i hi _ (Fin.is_lt _), b.u j hj _ (Fin.is_lt _), h, if_true, ov1_eq (shE2 s t), Xn_ap]
def TT (f g : Space → ℝ) : ℝ := form₁ (fun _ => 0) f g
theorem TT_gto {a b : ℝ} (ha : 0 < a) (hb : 0 < b) (A B l m) : TT (gto a A l) (gto b B m) = (∑ k : Fin 3, ∏ j,
      if j = k then qm_slopes a (A j) (l j) b (B j) (m j) else qm_overlap a (A j) (l j) b (B j) (m j)) / 2 := by
  rw [TT, form₁_eq (by fun_prop) (trial_gto ha) (trial_gto hb)]
  --> ⊢ ∑ k, (∫ (x : Space), pd (unit k) (gto a A l) x * pd (unit k) (gto b B m) x) / 2 + ∫ (x : Space), 0 * (gto a A l x * gto b B m x) = …
  simp [gto_slopes (add_pos ha hb), sum_div]
theorem traw_eq {s m t n} (a : SOK s m) (b : SOK t n) (h : t ≤ s) : traw s m t n = TT (sf s m) (sf t n) := by
  have : TT (sf s m) (sf t n) = shN s * shN t * ∑ i ∈ Finset.range (hn (shL s) m), yc (shL s) m i * ∑ j ∈ Finset.range (hn (shL t) n), yc (shL t) n j * TT (mg s m i) (mg t n j) := by
    unfold TT sf
    --> ⊢ (form₁ (fun x => 0) (fun x => ∑ j ∈ range (hn (shL s) m), shN s * yc (shL s) m j * mg s m j x) fun x => ∑ j ∈ range (hn (shL t) n), shN t * yc (shL t) n j * mg t n j x) = shN s * shN t * ∑ i ∈ range (hn (shL s) m), yc (shL s) m i * ∑ j ∈ range (hn (shL t) n), yc (shL t) n j * form₁ (fun x => 0) (mg s m i) (mg t n j)
    rw [form₁_sum_sum (by fun_prop) _ _ _ _ (fun _ _ => mg_t ..) (fun _ _ => mg_t ..)]; /-> ⊢ ∑ i ∈ range (hn (shL s) m), ∑ j ∈ range (hn (shL t) n), shN s * yc (shL s) m i * … * (shN t * yc (shL t) n j) = shN s * shN t * ∑ i ∈ range (hn (shL s) m), yc (shL s) m i * ∑ j ∈ range (hn (shL t) n), yc (shL t) n j * form₁ (fun x => 0) (mg s m i) (mg t n j) -/ sums
  rw [this]
  --> ⊢ traw s m t n = shN s * shN t * ∑ i ∈ range (hn (shL s) m), yc (shL s) m i * ∑ j ∈ range (hn (shL t) n), yc (shL t) n j * TT (mg s m i) (mg t n j)
  refine congrArg _ (scr fun i hi => congrArg _ (scr fun j hj => congrArg _ ?_))
  --> i : ℕ;  hi : i < hn (shL s) m;  j : ℕ;  hj : j < hn (shL t) n
  --> ⊢ (∑ a ∈ range 3, ∏ k ∈ range 3, if k = a then dT1 k (uu s m i k) (uu t n j k) else oT k (uu s m i k) (uu t n j k)) / 2 = TT (mg s m i) (mg t n j)
  simp only [mg, TT_gto (shE_pos s) (shE_pos t), prod_range, sum_range, oT, dT1_eq, dT, a.u i hi _ (Fin.is_lt _), b.u j hj _ (Fin.is_lt _), h, if_true, ov1_eq (shE2 s t), sl1_eq (shE2 s t), Xn_ap, Fin.val_inj]
theorem exp_odd (h : ℝ) (i j t : ℕ) (o : (i+j+t) % 2 = 1) : qm_expansion i j t h 0 0 = 0 := by
  induction i generalizing t with
  | succ i ih => rw [expansion_left, raise, ih (t+1) (by omega)]; split; simp; rw [ih (t-1) (by omega)]; simp
  | zero =>
    induction j generalizing t with
    | zero => exact expansion_eq_zero (by omega)
    | succ j ih => rw [expansion_right, raise, ih (t+1) (by omega)]; split; simp; rw [ih (t-1) (by omega)]; simp
theorem Xn1 (a) : Xn a 1 = 0 := rfl
def opM (o : ℕ) (f g : Space → ℝ) : ℝ := if o < 12 then ∫ x, VV o x * (f x * g x) else if o = 12 then ip f g else TT f g
theorem opM_comm (o f g) : opM o f g = opM o g f := by
  simp only [opM, ip_comm f, mul_comm (f _), TT, form₁_comm (φ := f)]
theorem opM_odd {s m t n} (h : ∀ i < hn (shL s) m, ∀ j < hn (shL t) n, (he (shL s) m i 1 + he (shL t) n j 1) % 2 = 1) (o) : opM o (sf s m) (sf t n) = 0 := by
  have ov (a b i j) (h : (i+j)%2 = 1) : qm_overlap a 0 i b 0 j = 0 := by simp [qm_overlap, qm_product, exp_odd _ i j 0 h]
  have sl (a b i j) (h : (i+j)%2 = 1) : qm_slopes a 0 i b 0 j = 0 := by
    rcases i with _ | i <;> rcases j with _ | j <;> simp (disch := omega) [qm_slopes, ov]
  unfold opM; split_ifs
  --> h✝ : o < 12  ⊢ ∫ (x : Space), VV o x * (sf s m x * sf t n x) = 0
  · rw [sf_pot (VV_t o).weight]
    --> ⊢ shN s * shN t * ∑ i ∈ range (hn (shL s) m), yc (shL s) m i * ∑ j ∈ range (hn (shL t) n), yc (shL t) n j * ∫ (x : Space), VV o x * (mg s m i x * mg t n j x) = 0
    refine mul_eq_zero_of_right _ (szr fun i hi => mul_eq_zero_of_right _ (szr fun j hj => mul_eq_zero_of_right _ ?_))
    --> i : ℕ;  hi : i < hn (shL s) m;  j : ℕ;  hj : j < hn (shL t) n
    --> ⊢ ∫ (x : Space), VV o x * (mg s m i x * mg t n j x) = 0
    simp only [VV, Vr, sum_mul, mul_assoc (wc _ _)]
    --> ⊢ ∫ (x : Space), ∑ x_1 ∈ range (wn o), wc o x_1 * (exp (-we o x_1 * ‖x - Xn (o % 6)‖ ^ 2) * (mg s m i x * mg t n j x)) = 0
    rw [integral_finsetSum _ fun g _ => by have := we_nn o g; fp]
    --> ⊢ ∑ i_1 ∈ range (wn o), ∫ (a : Space), wc o i_1 * (exp (-we o i_1 * ‖a - Xn (o % 6)‖ ^ 2) * (mg s m i a * mg t n j a)) = 0
    refine szr fun g _ => ?_
    --> g : ℕ;  x✝ : g < wn o
    --> ⊢ ∫ (a : Space), wc o g * (exp (-we o g * ‖a - Xn (o % 6)‖ ^ 2) * (mg s m i a * mg t n j a)) = 0
    have this (x) : exp (-we o g * ‖x - Xn (o%6)‖^2) = gto (we o g) (Xn (o%6)) 0 x := by simp [gto]
    simp only [integral_const_mul, this, mg, gto_triple (add_pos_of_pos_of_nonneg (shE2 s t) (we_nn o g))]
    --> ⊢ wc o g * ∏ x, qm_triple (shE s) ((Xn (shA s)).ofLp x) (he (shL s) m i ↑x) (shE t) ((Xn (shA t)).ofLp x) (he (shL t) n j ↑x) (we o g) ((Xn (o % 6)).ofLp x) (0 x) = 0
    refine mul_eq_zero_of_right _ (prod_eq_zero (mem_univ 1) ?_)
    --> ⊢ qm_triple (shE s) ((Xn (shA s)).ofLp 1) (he (shL s) m i ↑1) (shE t) ((Xn (shA t)).ofLp 1) (he (shL t) n j ↑1) (we o g) ((Xn (o % 6)).ofLp 1) (0 1) = 0
    simp [qm_triple, Xn1, exp_odd _ _ _ 0 (h i hi j hj)]
  --> h✝¹ : ¬o < 12;  h✝ : o = 12  ⊢ ip (sf s m) (sf t n) = 0
  · unfold sf; rw [ip_ss _ _ _ _ (fun _ => (mg_t ..).rapid) (fun _ => (mg_t ..).rapid)]
    --> ⊢ ∑ i ∈ range (hn (shL s) m), shN s * yc (shL s) m i * ∑ j ∈ range (hn (shL t) n), shN t * yc (shL t) n j * ip (mg s m i) (mg t n j) = 0
    refine szr fun i hi => mul_eq_zero_of_right _ (szr fun j hj => mul_eq_zero_of_right _ ?_)
    --> i : ℕ;  hi : i < hn (shL s) m;  j : ℕ;  hj : j < hn (shL t) n  ⊢ ip (mg s m i) (mg t n j) = 0
    simp [ip, mg, gto_overlap (shE2 s t), Fin.prod_univ_three, Xn1, ov _ _ _ _ (h i hi j hj)]
  --> h✝¹ : ¬o < 12;  h✝ : ¬o = 12  ⊢ TT (sf s m) (sf t n) = 0
  · unfold TT sf
    --> ⊢ (form₁ (fun x => 0) (fun x => ∑ j ∈ range (hn (shL s) m), shN s * yc (shL s) m j * mg s m j x) fun x => ∑ j ∈ range (hn (shL t) n), shN t * yc (shL t) n j * mg t n j x) = 0
    rw [form₁_sum_sum (by fun_prop) _ _ _ _ (fun _ _ => mg_t ..) (fun _ _ => mg_t ..)]
    --> ⊢ ∑ i ∈ range (hn (shL s) m), ∑ j ∈ range (hn (shL t) n), shN s * yc (shL s) m i * form₁ (fun x => 0) (mg s m i) (mg t n j) * (shN t * yc (shL t) n j) = 0
    refine szr fun i hi => szr fun j hj => ?_
    --> i : ℕ;  hi : i < hn (shL s) m;  j : ℕ;  hj : j < hn (shL t) n
    rw [← TT]
    --> ⊢ shN s * yc (shL s) m i * TT (mg s m i) (mg t n j) * (shN t * yc (shL t) n j) = 0
    simp [mg, TT_gto (shE_pos s) (shE_pos t), Fin.prod_univ_three, Xn1, ov _ _ _ _ (h i hi j hj), sl _ _ _ _ (h i hi j hj)]
theorem wM_eq (hH : Harm.Facts) (hM : Mol.Facts) (o) {p q} (hp : p < nb) (hq : q < nb) : wM o p q = opM o (χ p) (χ q) := by
  have k {p q} (hp : p < nb) (hq : q < nb) (h : fS q ≤ fS p) : wLow o p q = opM o (χ p) (χ q) := by
    have a := sok hH hM hp; have b := sok hH hM hq
    --> a : SOK (fS p) (fM p);  b : SOK (fS q) (fM q)
    by_cases c : par p = par q
    --> c : par p = par q
    · rw [wLow, if_pos ⟨c, h⟩, wraw_eq hM a b h, sraw_eq a b h, traw_eq a b h]; /-> ⊢ (if o < 12 then ∫ (x : Space), VV o x * (sf (fS p) (fM p) x * sf (fS q) (fM q) x) else if o = 12 then ip (sf (fS p) (fM p)) (sf (fS q) (fM q)) else TT (sf (fS p) (fM p)) (sf (fS q) (fM q))) = opM o (χ p) (χ q) -/ rfl
    --> c : ¬par p = par q
    · rw [wLow, if_neg (by tauto)]
      --> ⊢ 0 = opM o (χ p) (χ q)
      refine (opM_odd (fun i hi j hj => ?_) o).symm
      --> i : ℕ;  hi : i < hn (shL (fS p)) (fM p);  j : ℕ;  hj : j < hn (shL (fS q)) (fM q)
      --> ⊢ (he (shL (fS p)) (fM p) i 1 + he (shL (fS q)) (fM q) j 1) % 2 = 1
      obtain ⟨-, a1, a2, -, a3⟩ := hM.1.2 p hp
      --> a1 : shL (fS p) < 8;  a2 : fM p < 2 * shL (fS p) + 1
      --> a3 : (if fM p < shL (fS p) then 1 else 0) = if p < nb0 then 0 else 1
      obtain ⟨-, b1, b2, -, b3⟩ := hM.1.2 q hq
      --> b1 : shL (fS q) < 8;  b2 : fM q < 2 * shL (fS q) + 1
      --> b3 : (if fM q < shL (fS q) then 1 else 0) = if q < nb0 then 0 else 1
      have : _ = par p := (hH.1 _ a1 _ a2 i hi).2.trans a3
      --> this : he (shL (fS p)) (fM p) i 1 % 2 = par p
      have : _ = par q := (hH.1 _ b1 _ b2 j hj).2.trans b3
      --> this : he (shL (fS q)) (fM q) j 1 % 2 = par q
      omega
  unfold wM; split
  --> h✝ : fS q ≤ fS p  ⊢ wLow o p q = opM o (χ p) (χ q)
  · exact k hp hq ‹_›
  --> h✝ : ¬fS q ≤ fS p  ⊢ wLow o q p = opM o (χ p) (χ q)
  · rw [opM_comm]; /-> ⊢ wLow o q p = opM o (χ q) (χ p) -/ exact k hq hp (by omega)
theorem sM_eq (hH : Harm.Facts) (hM : Mol.Facts) {p q} (hp : p < nb) (hq : q < nb) : sM p q = ip (χ p) (χ q) := wM_eq hH hM 12 hp hq
end W
end
end

-- Module Rad
section
set_option maxHeartbeats 800000
noncomputable section
namespace W
open QM Finset Numerics
open Real (exp)
open Set (Ioi Ioc Icc Iic)
theorem gmo_succ (n : ℕ) : gmo (n+1) = n * gmo (n-1) := by
  rw [gmo]; cases n <;> simp
theorem gmo0 : gmo 0 = 1 := by rw [gmo]; simp
theorem half_ftc {f f' : ℝ → ℝ} (h : ∀ x, HasDerivAt f (f' x) x) (i : Integrable f) (i' : Integrable f') (z : f 0 = 0) : ∫ x in Ioi 0, f' x = 0 := by
  rw [integral_Ioi_of_hasDerivAt_of_tendsto' (fun x _ => h x) i'.integrableOn
    (tendsto_zero_of_hasDerivAt_of_integrableOn_Ioi (a := 0) (fun x _ => h x) i'.integrableOn i.integrableOn), z, sub_self]
theorem pg_t {c : ℝ} (hc : 0 < c) (n : ℕ) : Trial fun t : ℝ => t ^ n * exp (-c * t^2) := by
  simpa using (Trial.gaussian (Proper.id (E := ℝ)) hc).tempered_mul (Tempered.id.pow n)
theorem dgauss (c x : ℝ) : HasDerivAt (fun t => exp (-c * t^2)) (-2*c*x * exp (-c * x^2)) x :=
  (((hasDerivAt_id' x).fun_pow 2).const_mul (-c)).exp.congr_deriv (by simp; ring)
theorem half_mom {c : ℝ} (hc : 0 < c) (l : ℕ) : ∫ t in Ioi 0, t ^ (2*l) * exp (-c * t^2) = gmo (2*l) / (2*c)^l * (√(Real.pi / c) / 2) := by
  induction l with
  --> ⊢ ∫ (t : ℝ) in Set.Ioi 0, t ^ (2 * 0) * exp (-c * t ^ 2) = gmo (2 * 0) / (2 * c) ^ 0 * (√(Real.pi / c) / 2)
  | zero => simpa [gmo0] using integral_gaussian_Ioi c
  | succ l ih =>
    --> ih : ∫ (t : ℝ) in Set.Ioi 0, t ^ (2 * l) * exp (-c * t ^ 2) = gmo (2 * l) / (2 * c) ^ l * (√(Real.pi / c) / 2)
    --> ⊢ ∫ (t : ℝ) in Set.Ioi 0, t ^ (2 * (l + 1)) * exp (-c * t ^ 2) = gmo (2 * (l + 1)) / (2 * c) ^ (l + 1) * (√(Real.pi / c) / 2)
    have i (n) (k : ℝ) := (pg_t hc n).integrable.const_mul k
    --> i : ∀ (n : ℕ) (k : ℝ), Integrable (fun x => k * (x ^ n * exp (-c * x ^ 2))) volume
    have := half_ftc (f' := fun t => (2*l+1) * (t ^ (2*l) * exp (-c * t^2)) - 2*c * (t ^ (2*(l+1)) * exp (-c * t^2)))
      (fun x => ((hasDerivAt_pow (2*l+1) x).fun_mul (dgauss c x)).congr_deriv (by simp; ring)) (pg_t hc _).integrable ((i _ _).sub (i _ _)) (by simp)
    --> this : ∫ (x : ℝ) in Set.Ioi 0, (2 * ↑l + 1) * (x ^ (2 * l) * exp (-c * x ^ 2)) - 2 * c * (x ^ (2 * (l + 1)) * exp (-c * x ^ 2)) = 0
    rw [integral_sub (i _ _).integrableOn (i _ _).integrableOn, integral_const_mul, integral_const_mul, ih, sub_eq_zero] at this
    --> this : (2 * ↑l + 1) * (gmo (2 * l) / (2 * c) ^ l * (√(Real.pi / c) / 2)) = 2 * c * ∫ (a : ℝ) in Set.Ioi 0, a ^ (2 * (l + 1)) * exp (-c * a ^ 2)
    apply mul_left_cancel₀ (a := 2*c) (by positivity)
    --> ⊢ 2 * c * … = 2 * c * (… * (√(Real.pi / c) / 2))
    rw [← this, show 2*(l+1) = 2*l+1+1 by ring, gmo_succ, pow_succ]; simp; /-> ⊢ (2 * ↑l + 1) * (gmo (2 * l) / (2 * c) ^ l * (√(Real.pi / c) / 2)) = 2 * c * ((2 * ↑l + 1) * gmo (2 * l) / ((2 * c) ^ l * (2 * c)) * (√(Real.pi / c) / 2)) -/ field_simp
def DD (l : ℕ) (R : ℝ → ℝ) (r : ℝ) : ℝ := (l+1) * R r + r * deriv R r
section
variable {R : ℝ → ℝ} (hR : Test R) (l : ℕ)
include hR
theorem dR_t : Test (deriv R) := ⟨hR.smooth.deriv', hR.compact.deriv⟩
theorem DD_t : Test (DD l R) := by have := dR_t hR; unfold DD; /-> this : Test (deriv R)  ⊢ Test fun r => (↑l + 1) * R r + r * deriv R r -/ fun_prop
theorem dR (x) : HasDerivAt R (deriv R x) x := (hR.differentiable x).hasDerivAt
theorem dw (x) : HasDerivAt (fun r => r^(l+1) * R r) (x^l * DD l R x) x :=
  ((hasDerivAt_pow (l+1) x).fun_mul (dR hR x)).congr_deriv (by simp [DD]; /-> ⊢ (↑l + 1) * x ^ l * R x + x ^ (l + 1) * deriv R x = x ^ l * ((↑l + 1) * R x + x * deriv R x) -/ ring)
theorem kin_eq : ∫ r in Ioi 0, (r^2 * deriv R r^2 + l*(l+1) * R r^2) = ∫ r in Ioi 0, DD l R r^2 := by
  have a := dR_t hR; have b := DD_t hR l
  --> a : Test (deriv R);  b : Test (DD l R)
  have := half_ftc (f' := fun r => DD l R r^2 - (r^2 * deriv R r^2 + l*(l+1) * R r^2))
    (fun x => (((hasDerivAt_id' x).fun_mul ((dR hR x).fun_pow 2)).const_mul (l+1:ℝ)).congr_deriv (by simp [DD]; ring)) (by fun_prop) (by fun_prop) (by simp)
  --> this : ∫ (x : ℝ) in Set.Ioi 0, DD l R x ^ 2 - (x ^ 2 * deriv R x ^ 2 + ↑l * (↑l + 1) * R x ^ 2) = 0
  rw [integral_sub (Integrable.integrableOn (by fun_prop)) (Integrable.integrableOn (by fun_prop))] at this
  --> this : (∫ (a : ℝ) in Set.Ioi 0, DD l R a ^ 2) - ∫ (a : ℝ) in Set.Ioi 0, a ^ 2 * deriv R a ^ 2 + ↑l * (↑l + 1) * R a ^ 2 = 0
  linarith
theorem y_eq {a : ℝ} (ha : 0 < a) : ∫ r in Ioi 0, (r^l * exp (-a*r^2)) * DD l R r = 2*a * ∫ r in Ioi 0, r^2 * (r^l * exp (-a*r^2) * R r) := by
  have b := DD_t hR l
  --> b : Test (DD l R)
  have i1 : Integrable fun r => (r^l * exp (-a*r^2)) * DD l R r := b.integrable_mul (by fun_prop)
  have i2 : Integrable fun r => r^2 * (r^l * exp (-a*r^2) * R r) := by simp only [← mul_assoc]; /-> ⊢ Integrable (fun r => r ^ 2 * r ^ l * exp (-a * r ^ 2) * R r) volume -/ exact hR.integrable_mul (by fun_prop)
  have := half_ftc (f' := fun r => (r^l * exp (-a*r^2)) * DD l R r - 2*a * (r^2 * (r^l * exp (-a*r^2) * R r)))
    (fun x => ((dgauss a x).fun_mul (dw hR l x)).congr_deriv (by ring)) (by simp only [← mul_assoc]; exact hR.integrable_mul (by fun_prop)) (i1.sub (i2.const_mul _)) (by simp)
  --> this : ∫ (x : ℝ) in Set.Ioi 0, x ^ l * exp (-a * x ^ 2) * DD l R x - 2 * a * (x ^ 2 * (x ^ l * exp (-a * x ^ 2) * R x)) = 0
  rwa [integral_sub i1.integrableOn (i2.const_mul _).integrableOn, integral_const_mul, sub_eq_zero] at this
theorem w_eq (a b : ℝ) : ∫ t in a..b, t^l * DD l R t = b^(l+1) * R b - a^(l+1) * R a :=
  intervalIntegral.integral_eq_sub_of_hasDerivAt (fun x _ => dw hR l x) (((continuous_pow l).mul (DD_t hR l).smooth.continuous).intervalIntegrable _ _)
theorem cell_le {a b r : ℝ} (ha : 0 ≤ a) (h1 : a < r) (h2 : r ≤ b) :
    (r * R r)^2 ≤ 1.06 * (a * R a)^2 + 53/3 * ((b-a) * ∫ t in a..b, DD l R t^2) := by
  have c := (DD_t hR l).smooth.continuous
  --> c : Continuous (DD l R)
  have hr : 0 < r := by linarith
  have ab : a ≤ b := by linarith
  set I := ∫ t in a..b, |DD l R t| with hI
  have e1 : |r^(l+1) * R r - a^(l+1) * R a| ≤ r^l * I := by
    rw [← w_eq hR, hI, ← intervalIntegral.integral_const_mul]
    --> ⊢ |∫ (t : ℝ) in a..r, t ^ l * DD l R t| ≤ ∫ (x : ℝ) in a..b, r ^ l * |DD l R x|
    refine (intervalIntegral.abs_integral_le_integral_abs h1.le).trans (.trans (intervalIntegral.integral_mono_on (g := fun t => r^l * |DD l R t|) h1.le (Continuous.intervalIntegrable (by fun_prop) _ _) (Continuous.intervalIntegrable (by fun_prop) _ _) fun t ht => ?_)
      (intervalIntegral.integral_mono_interval le_rfl h1.le h2 (.of_forall fun t => by simp only [Pi.zero_apply]; positivity) (Continuous.intervalIntegrable (by fun_prop) _ _)))
    --> t : ℝ;  ht : t ∈ Set.Icc a r  ⊢ |t ^ l * DD l R t| ≤ r ^ l * |DD l R t|
    have := ha.trans ht.1
    --> this : 0 ≤ t
    rw [abs_mul, abs_of_nonneg (by positivity)]; gcongr; /-> ⊢ t ≤ r -/ exact ht.2
  have e2 : |r * R r| ≤ |a * R a| + I := by
    refine le_of_mul_le_mul_left ?_ (pow_pos hr l)
    --> ⊢ r ^ l * |r * R r| ≤ r ^ l * (|a * R a| + I)
    have := (abs_sub_abs_le_abs_sub _ _).trans e1
    --> this : |r ^ (l + 1) * R r| - |a ^ (l + 1) * R a| ≤ r ^ l * I
    rw [pow_succ, pow_succ, mul_assoc, mul_assoc, abs_mul (r^l), abs_mul (a^l), abs_of_nonneg (a := r^l) (by positivity), abs_of_nonneg (a := a^l) (by positivity)] at this
    --> this : r ^ l * |r * R r| - a ^ l * |a * R a| ≤ r ^ l * I
    have : a^l * |a * R a| ≤ r^l * |a * R a| := by gcongr
    linarith
  have e3 : I^2 ≤ (b-a) * ∫ t in a..b, DD l R t^2 := by
    have := cauchy_schwarz (μ := volume.restrict (Ioc a b)) (memLp_const (1:ℝ)) ((DD_t hR l).rapid.abs.memLp.restrict _)
    --> this : (∫ (x : ℝ) in Set.Ioc a b, 1 * |DD l R x|) ^ 2 ≤ (∫ (x : ℝ) in Set.Ioc a b, 1 ^ 2) * ∫ (x : ℝ) in Set.Ioc a b, |DD l R x| ^ 2
    simpa [hI, intervalIntegral.integral_of_le ab, ab] using this
  have := pow_le_pow_left₀ (abs_nonneg _) e2 2
  --> this : |r * R r| ^ 2 ≤ (|a * R a| + I) ^ 2
  rw [sq_abs] at this; rw [← sq_abs (a * R a)]
  --> this : (r * R r) ^ 2 ≤ (|a * R a| + I) ^ 2
  --> ⊢ (r * R r) ^ 2 ≤ 1.06 * |a * R a| ^ 2 + 53 / 3 * ((b - a) * ∫ (t : ℝ) in a..b, DD l R t ^ 2)
  nlinarith [sq_nonneg (0.06 * |a * R a| - I)]
end
structure Cells (v : ℝ → ℝ) (n : ℕ) (r vb : ℕ → ℝ) : Prop where
  cont : Continuous v
  z : r 0 = 0
  inc : ∀ j < n, r j < r (j+1)
  pos : ∀ j < n, 0 < vb j
  le : ∀ j < n, ∀ x, r j < x → x ≤ r (j+1) → v x ≤ vb j
  tail : ∀ x, r n < x → v x ≤ 0
variable {v R : ℝ → ℝ} {n : ℕ} {r vb : ℕ → ℝ}
theorem Cells.nn (C : Cells v n r vb) : ∀ j ≤ n, 0 ≤ r j := by
  intro j; induction j with
  --> ⊢ 0 ≤ n → 0 ≤ r 0
  | zero => exact fun _ => C.z.ge
  --> j : ℕ;  ih : j ≤ n → 0 ≤ r j  ⊢ j + 1 ≤ n → 0 ≤ r (j + 1)
  | succ j ih => exact fun h => (ih (by omega)).trans (C.inc j h).le
theorem Cells.pot (C : Cells v n r vb) (hR : Test R) (l : ℕ) {e : ℝ} (e0 : 0 ≤ e) (he : ∀ j < n, vb j * (r (j+1) - r j)^2 * 53 / 3 ≤ e) :
    ∫ x in Ioi 0, v x * (x * R x)^2 ≤ (∑ j ∈ Finset.range (n), 1.06 * vb j * (r (j+1) - r j) * (r j * R (r j))^2) + e * ∫ t in Ioi 0, DD l R t^2 := by
  have b := DD_t hR l
  --> b : Test (DD l R)
  have i2 : Integrable fun t => DD l R t^2 := by fun_prop
  have i1 : Integrable fun x => v x * (x * R x)^2 := by
    have := C.cont; have := hR.smooth.continuous
    --> this✝ : Continuous v;  this : Continuous R
    simp only [sq, ← mul_assoc]; /-> ⊢ Integrable (fun x => v x * x * R x * x * R x) volume -/ exact hR.integrable_mul (by fun_prop)
  have sp {f : ℝ → ℝ} (i : Integrable f) : ∫ x in Ioi 0, f x = (∑ j ∈ Finset.range (n), ∫ x in r j..r (j+1), f x) + ∫ x in Ioi (r n), f x := by
    rw [intervalIntegral.sum_integral_adjacent_intervals fun _ _ => i.intervalIntegrable, C.z, intervalIntegral.integral_interval_add_Ioi i.integrableOn i.integrableOn]
  rw [sp i1, sp i2, mul_add, ← add_assoc, mul_sum, ← sum_add_distrib]
  --> ⊢ (∑ j ∈ range n, ∫ (x : ℝ) in r j..r (j + 1), v x * (x * R x) ^ 2) + ∫ (x : ℝ) in Set.Ioi (r n), v x * (x * R x) ^ 2 ≤ ∑ x ∈ range n, (1.06 * vb x * (r (x + 1) - r x) * (r x * R (r x)) ^ 2 + e * ∫ (x : ℝ) in r x..r (x + 1), DD l R x ^ 2) + e * ∫ (x : ℝ) in Set.Ioi (r n), DD l R x ^ 2
  refine add_le_add (slr fun j hj => ?_) (.trans (setIntegral_nonpos measurableSet_Ioi fun x hx => mul_nonpos_of_nonpos_of_nonneg (C.tail x hx) (sq_nonneg _)) (by positivity))
  --> j : ℕ;  hj : j < n
  --> ⊢ … ≤ 1.06 * vb j * (r (j + 1) - r j) * (r j * R (r j)) ^ 2 + e * ∫ (x : ℝ) in r j..r (j + 1), DD l R x ^ 2
  have p : 0 ≤ ∫ t in r j..r (j+1), DD l R t^2 := intervalIntegral.integral_nonneg (C.inc j hj).le fun _ _ => sq_nonneg _
  refine (intervalIntegral.integral_mono_on_of_le_Ioo (C.inc j hj).le i1.intervalIntegrable intervalIntegrable_const fun x hx =>
    mul_le_mul (C.le j hj x hx.1 hx.2.le) (cell_le hR l (C.nn j hj.le) hx.1 hx.2.le) (sq_nonneg _) (C.pos j hj).le).trans ?_
  --> ⊢ ∫ (u : ℝ) in r j..r (j + 1), vb j * (1.06 * (r j * R (r j)) ^ 2 + 53 / 3 * ((r (j + 1) - r j) * ∫ (t : ℝ) in r j..r (j + 1), DD l R t ^ 2)) ≤ …
  rw [intervalIntegral.integral_const, smul_eq_mul]
  --> ⊢ (r (j + 1) - r j) * (vb j * …) ≤ …
  linarith [mul_le_mul_of_nonneg_right (he j hj) p]
theorem radE (hv : Continuous v) (hR : Test R) (l : ℕ) (ε : ℝ) : radialEnergy (fun _ => ε) (fun x => -v x) l R = ε/2 * (∫ t in Ioi 0, DD l R t^2) - ∫ x in Ioi 0, v x * (x * R x)^2 := by
  have a := dR_t hR
  --> a : Test (deriv R)
  have i1 : Integrable fun x => v x * (x * R x)^2 := by
    have := hR.smooth.continuous
    --> this : Continuous R
    simp only [sq, ← mul_assoc]; exact hR.integrable_mul (by fun_prop)
  rw [← kin_eq hR, ← integral_const_mul, ← integral_sub (Integrable.integrableOn (by fun_prop)) i1.integrableOn, radialEnergy]
  --> ⊢ ∫ (r : ℝ) in Set.Ioi 0, ε * ((r ^ 2 * deriv R r ^ 2 + ↑l * (↑l + 1) * R r ^ 2) / 2) + r ^ 2 * -v r * R r ^ 2 = ∫ (a : ℝ) in Set.Ioi 0, ε / 2 * (a ^ 2 * deriv R a ^ 2 + ↑l * (↑l + 1) * R a ^ 2) - v a * (a * R a) ^ 2
  congr 1; ext x; /-> x : ℝ  ⊢ ε * ((x ^ 2 * deriv R x ^ 2 + ↑l * (↑l + 1) * R x ^ 2) / 2) + x ^ 2 * -v x * R x ^ 2 = ε / 2 * (x ^ 2 * deriv R x ^ 2 + ↑l * (↑l + 1) * R x ^ 2) - v x * (x * R x) ^ 2 -/ ring
theorem inproj {ι : Type*} {μ : Measure ℝ} (s : Finset ι) (u : ι → ℝ → ℝ) (hu : ∀ i ∈ s, MemLp (u i) 2 μ) {D : ℝ → ℝ} (hD : MemLp D 2 μ) (c : ι → ℝ) :
    2 * (∑ i ∈ s, c i * ∫ x, u i x * D x ∂μ) - ∑ i ∈ s, ∑ j ∈ s, c i * (∫ x, u i x * u j x ∂μ) * c j ≤ ∫ x, D x^2 ∂μ := by
  have m : MemLp (fun x => ∑ i ∈ s, c i * u i x) 2 μ := memLp_finsetSum _ fun i hi => (hu i hi).const_mul _
  have im {f g : ℝ → ℝ} (a : MemLp f 2 μ) (b : MemLp g 2 μ) : Integrable (fun x => f x * g x) μ := a.integrable_mul b
  have : (∑ i ∈ s, c i * ∫ x, u i x * D x ∂μ) = ∫ x, (∑ i ∈ s, c i * u i x) * D x ∂μ := by
    simp only [sum_mul, mul_assoc, ← integral_const_mul]
    --> ⊢ ∑ x ∈ s, ∫ (a : ℝ), c x * (u x a * D a) ∂μ = ∫ (x : ℝ), ∑ x_1 ∈ s, c x_1 * (u x_1 x * D x) ∂μ
    exact (integral_finsetSum _ fun i hi => (im (hu i hi) hD).const_mul _).symm
  rw [← integral_sum_mul_sum _ _ _ _ fun i hi j hj => im (hu i hi) (hu j hj), this, ← integral_const_mul, ← integral_sub ((im m hD).const_mul _) (im m m)]
  --> ⊢ ∫ (a : ℝ), 2 * ((∑ i ∈ s, c i * u i a) * D a) - (∑ i ∈ s, c i * u i a) * ∑ i ∈ s, c i * u i a ∂μ ≤ ∫ (x : ℝ), D x ^ 2 ∂μ
  exact integral_mono (((im m hD).const_mul _).sub (im m m)) hD.integrable_sq fun x => by dsimp only; /-> x : ℝ  ⊢ 2 * ((∑ i ∈ s, c i * u i x) * D x) - (∑ i ∈ s, c i * u i x) * ∑ i ∈ s, c i * u i x ≤ D x ^ 2 -/ nlinarith [sq_nonneg (D x - ∑ i ∈ s, c i * u i x)]
theorem cut_int {b : ℝ} (hb : 0 ≤ b) (f : ℝ → ℝ) : ∫ t in Ioi 0, (Iic b).indicator f t = ∫ t in 0..b, f t := by
  rw [setIntegral_indicator measurableSet_Iic, intervalIntegral.integral_of_le hb]; /-> ⊢ ∫ (x : ℝ) in Set.Ioi 0 ∩ Set.Iic b, f x = ∫ (x : ℝ) in Set.Ioc 0 b, f x ∂volume -/ rfl
theorem boys_int {b : ℝ} (l : ℕ) (a : ℝ) : ∫ t in 0..b, t^l * (t^l * exp (-a*t^2)) = b^(2*l+1) * boys l (a*b^2) := by
  have := intervalIntegral.smul_integral_comp_mul_left (a := 0) (b := 1) (fun t => t^l * (t^l * exp (-a*t^2))) b
  --> this : b • ∫ (x : ℝ) in 0..1, (b * x) ^ l * ((b * x) ^ l * exp (-a * (b * x) ^ 2)) = ∫ (x : ℝ) in b * 0..b * 1, x ^ l * (x ^ l * exp (-a * x ^ 2))
  rw [mul_zero, mul_one] at this
  --> this : … = ∫ (x : ℝ) in 0..b, x ^ l * (x ^ l * exp (-a * x ^ 2))
  rw [← this, boys, smul_eq_mul, ← intervalIntegral.integral_const_mul, ← intervalIntegral.integral_const_mul]
  --> ⊢ ∫ (x : ℝ) in 0..1, b * ((b * x) ^ l * ((b * x) ^ l * exp (-a * (b * x) ^ 2))) = ∫ (x : ℝ) in 0..1, b ^ (2 * l + 1) * (x ^ (2 * l) * exp (-(a * b ^ 2) * x ^ 2))
  congr 1; ext t; /-> t : ℝ  ⊢ b * ((b * t) ^ l * ((b * t) ^ l * exp (-a * (b * t) ^ 2))) = b ^ (2 * l + 1) * (t ^ (2 * l) * exp (-(a * b ^ 2) * t ^ 2)) -/ ring_nf
theorem kin_proj (hR : Test R) (l n k : ℕ) (r a : ℕ → ℝ) (hr : ∀ j < n, 0 ≤ r j) (ha : ∀ i, 0 < a i) (x c : ℕ → ℝ) :
    2 * (∑ j ∈ Finset.range (n), x j * (r j^(l+1) * R (r j))) + 2 * (∑ i ∈ Finset.range (k), c i * (2 * a i * ∫ t in Ioi 0, t^2 * (t^l * exp (-a i*t^2) * R t)))
    - quad n (fun i j => min (r i) (r j)^(2*l+1) / (2*l+1)) x - 2 * (∑ j ∈ Finset.range (n), ∑ i ∈ Finset.range (k), x j * (r j^(2*l+1) * boys l (a i * r j^2)) * c i)
    - quad k (fun i j => gmo (2*l) / (2*(a i+a j))^l * (√(Real.pi / (a i+a j)) / 2)) c ≤ ∫ t in Ioi 0, DD l R t^2 := by
  let u (j) := (Iic (r j)).indicator fun t : ℝ => t^l
  let g (i) (t : ℝ) := t^l * exp (-a i * t^2)
  have := inproj (μ := volume.restrict (Ioi 0)) ((range n).disjSum (range k)) (Sum.elim u g) (by
    --> ⊢ ∀ i ∈ (range n).disjSum (range k), MemLp (Sum.elim u g i) 2 (volume.restrict (Set.Ioi 0))
    rintro (j | i) _
    --> j : ℕ;  a✝ : Sum.inl j ∈ (range n).disjSum (range k)
    --> ⊢ MemLp (Sum.elim u g (Sum.inl j)) 2 (volume.restrict (Set.Ioi 0))
    · refine (memLp_indicator_iff_restrict measurableSet_Iic).2 ((memLp_two_iff_integrable_sq (by fun_prop)).2 ?_)
      --> ⊢ Integrable (fun x => (x ^ l) ^ 2) ((volume.restrict (Set.Ioi 0)).restrict (Set.Iic (r j)))
      rw [Measure.restrict_restrict measurableSet_Iic, Set.Iic_inter_Ioi]
      --> ⊢ Integrable (fun x => (x ^ l) ^ 2) (volume.restrict (Set.Ioc 0 (r j)))
      exact Continuous.integrableOn_Ioc (by fun_prop)
    --> i : ℕ;  a✝ : Sum.inr i ∈ (range n).disjSum (range k)
    --> ⊢ MemLp (Sum.elim u g (Sum.inr i)) 2 (volume.restrict (Set.Ioi 0))
    · exact (pg_t (ha i) l).memLp.restrict _) ((DD_t hR l).rapid.memLp.restrict _) (Sum.elim x c)
  --> this : 2 * ∑ i ∈ (range n).disjSum (range k), Sum.elim x c i * ∫ (x : ℝ) in Set.Ioi 0, Sum.elim u g i x * DD l R x ∂volume - ∑ i ∈ (range n).disjSum (range k), ∑ j ∈ (range n).disjSum (range k), (Sum.elim x c i * ∫ (x : ℝ) in Set.Ioi 0, Sum.elim u g i x * Sum.elim u g j x ∂volume) * Sum.elim x c j ≤ ∫ (x : ℝ) in Set.Ioi 0, DD l R x ^ 2 ∂volume
  have U (j) (hj : j < n) (f : ℝ → ℝ) : ∫ t in Ioi 0, u j t * f t = ∫ t in 0..r j, t^l * f t := by
    rw [← cut_int (hr j hj)]; /-> ⊢ ∫ (t : ℝ) in Set.Ioi 0, u j t * f t = ∫ (t : ℝ) in Set.Ioi 0, (Set.Iic (r j)).indicator (fun t => t ^ l * f t) t -/ simp only [u, Set.indicator_mul_left]
  have e1 (j) (hj : j ∈ range n) : ∫ t in Ioi 0, u j t * DD l R t = r j^(l+1) * R (r j) := by rw [U j (mem_range.1 hj), w_eq hR]; /-> ⊢ r j ^ (l + 1) * R (r j) - 0 ^ (l + 1) * R 0 = r j ^ (l + 1) * R (r j) -/ simp
  have e2 (j) (hj : j ∈ range n) (i) : ∫ t in Ioi 0, u j t * g i t = r j^(2*l+1) * boys l (a i * r j^2) := by rw [U j (mem_range.1 hj), boys_int]
  have e3 (i) (hi : i ∈ range n) (j) (hj : j ∈ range n) : ∫ t in Ioi 0, u i t * u j t = min (r i) (r j)^(2*l+1) / (2*l+1) := by
    simp only [u, ← Set.inter_indicator_mul, Set.Iic_inter_Iic, ← pow_add, ← two_mul]
    --> ⊢ ∫ (t : ℝ) in Set.Ioi 0, (Set.Iic (min (r i) (r j))).indicator (fun j => j ^ (2 * l)) t = …
    rw [cut_int (le_min (hr i (mem_range.1 hi)) (hr j (mem_range.1 hj)))]; /-> ⊢ ∫ (t : ℝ) in 0..min (r i) (r j), t ^ (2 * l) = min (r i) (r j) ^ (2 * l + 1) / (2 * ↑l + 1) -/ simp
  have e4 (i j) : ∫ t in Ioi 0, g i t * g j t = gmo (2*l) / (2*(a i+a j))^l * (√(Real.pi / (a i+a j)) / 2) := by
    rw [← half_mom (add_pos (ha i) (ha j))]; congr 1; ext t; simp only [g, neg_add, add_mul, Real.exp_add]; /-> t : ℝ  ⊢ t ^ l * exp (-a i * t ^ 2) * (t ^ l * exp (-a j * t ^ 2)) = t ^ (2 * l) * (exp (-a i * t ^ 2) * exp (-a j * t ^ 2)) -/ ring
  have e5 (i) : ∫ t in Ioi 0, g i t * DD l R t = _ := y_eq hR l (ha i)
  --> e5 : ∀ (i : ℕ), ∫ (t : ℝ) in Set.Ioi 0, g i t * DD l R t = 2 * a i * ∫ (r : ℝ) in Set.Ioi 0, r ^ 2 * (r ^ l * exp (-a i * r ^ 2) * R r)
  simp only [sum_disjSum, Sum.elim_inl, Sum.elim_inr, sum_add_distrib, mul_comm (g _ _) (u _ _)] at this
  simp +contextual only [e1, e2, e3, e4, e5] at this
  have s : ∑ i ∈ Finset.range (k), ∑ j ∈ Finset.range (n), c i * (r j^(2*l+1) * boys l (a i * r j^2)) * x j = ∑ j ∈ Finset.range (n), ∑ i ∈ Finset.range (k), x j * (r j^(2*l+1) * boys l (a i * r j^2)) * c i := by sums
  unfold quad; /-> ⊢ … - ∑ i ∈ range n, ∑ j ∈ range n, x i * … i j * x j - … - ∑ i ∈ range k, ∑ j ∈ range k, c i * … i j * c j ≤ … -/ linarith
theorem Cells.tailE (C : Cells v n r vb) {ε : ℝ} (h0 : 0 ≤ ε) {L : ℕ} (h : ∀ j < n, vb j * r (j+1)^2 ≤ ε * L * (L+1) / 2) (R) : 0 ≤ radialEnergy (fun _ => ε) (fun x => -v x) L R := by
  refine setIntegral_nonneg measurableSet_Ioi fun x (hx : 0 < x) => ?_
  --> x : ℝ;  hx : 0 < x
  --> ⊢ 0 ≤ (fun x => ε) x * ((x ^ 2 * deriv R x ^ 2 + ↑L * (↑L + 1) * R x ^ 2) / 2) + x ^ 2 * (fun x => -v x) x * R x ^ 2
  have k : ∀ j ≤ n, x ≤ r j → v x * x^2 ≤ ε * L * (L+1) / 2 := by
    intro j; induction j with
    --> ⊢ 0 ≤ n → x ≤ r 0 → v x * x ^ 2 ≤ ε * ↑L * (↑L + 1) / 2
    | zero => intro _ h; /-> a✝ : 0 ≤ n;  h : x ≤ r 0 -/ linarith [C.z]
    | succ j ih =>
      --> j : ℕ;  ih : j ≤ n → x ≤ r j → v x * x ^ 2 ≤ ε * ↑L * (↑L + 1) / 2
      --> ⊢ j + 1 ≤ n → x ≤ r (j + 1) → v x * x ^ 2 ≤ ε * ↑L * (↑L + 1) / 2
      intro hj h2
      --> hj : j + 1 ≤ n;  h2 : x ≤ r (j + 1)
      rcases le_or_gt x (r j) with c | c
      --> c : x ≤ r j
      · exact ih (by omega) c
      --> c : r j < x
      · exact (mul_le_mul (C.le j hj x c h2) (by gcongr) (sq_nonneg _) (C.pos j hj).le).trans (h j hj)
  have : v x * x^2 ≤ ε * L * (L+1) / 2 := by
    rcases le_or_gt x (r n) with c | c
    --> c : x ≤ r n
    · exact k n le_rfl c
    --> c : r n < x
    · exact (mul_nonpos_of_nonpos_of_nonneg (C.tail x c) (sq_nonneg _)).trans (by positivity)
  have p : 0 ≤ ε * (x^2 * deriv R x^2) := by positivity
  linarith [mul_le_mul_of_nonneg_right this (sq_nonneg (R x))]
end W
end
end

-- Module Cru
def Cru.Facts : Prop :=
  (∀ «a» : ℕ, «a» < (12 : ℕ) → (((Numerics.«kr» «a» (0 : ℕ)) = (0 : ℝ)) ∧ (((0 : ℝ) ≤ (Numerics.«kS» «a»)) ∧ (((0 : ℝ) < (Numerics.«kk» «a»)) ∧ (∀ «j» : ℕ, «j» < (Numerics.«kN» «a») → (((Numerics.«kr» «a» «j») < (Numerics.«kr» «a» («j» + (1 : ℕ)))) ∧ (((0 : ℝ) < … (the rest restates the numerics in Lean)
section
set_option maxHeartbeats 800000
noncomputable section
namespace W
open QM Finset Numerics
open Real (exp)
def vv (a : ℕ) (r : ℝ) : ℝ := (∑ g ∈ Finset.range (vn a), wc a g * exp (-we a g * r^2)) - kK a
theorem cells (h : Cru.Facts) {a} (ha : a < 12) : Cells (vv a) (kN a) (kr a) (kb a) := by
  obtain ⟨z, -, -, c⟩ := h.1 a ha
  --> z : kr a 0 = 0
  --> c : ∀ j < kN a, kr a j < kr a (j + 1) ∧ 0 < kb a j ∧ (∀ i < kms j + 1, -kK a - kb a j ≤ vLow a (kmg a j i) (kmg a j (i + 1))) ∧ kb a j * (kr a (j + 1) - kr a j) ^ 2 * 53 / 3 ≤ kS a ∧ kb a j * kr a (j + 1) ^ 2 ≤ kE a * ↑(kL (a % 6)) * (↑(kL (a % 6)) + 1) / 2
  have M (r₀) : Minorant r₀ 4 (fun x => ∑ g ∈ Finset.range (vn a), -wc a g * exp (-we a g * x^2)) (vP a) := Minorant.sum fun g _ => mbel _ (we_nn a g)
  have nn : ∀ j ≤ kN a, 0 ≤ kr a j := by
    intro j; induction j with
    --> ⊢ 0 ≤ kN a → 0 ≤ kr a 0
    | zero => exact fun _ => z.ge
    --> j : ℕ;  ih : j ≤ kN a → 0 ≤ kr a j  ⊢ j + 1 ≤ kN a → 0 ≤ kr a (j + 1)
    | succ j ih => exact fun h => (ih (by omega)).trans (c j h).1.le
  refine ⟨by unfold vv; fun_prop, z, fun j hj => (c j hj).1, fun j hj => (c j hj).2.1, fun j hj x h1 h2 => ?_, fun x hx => ?_⟩
  --> j : ℕ;  hj : j < kN a;  x : ℝ;  h1 : kr a j < x;  h2 : x ≤ kr a (j + 1)  ⊢ vv a x ≤ kb a j
  · have e : kmg a j 0 = kr a j := by simp [kmg]
    have e2 : kmg a j (kms j+1) = kr a (j+1) := by rw [kmg, div_self (by positivity)]; /-> ⊢ kr a j + (kr a (j + 1) - kr a j) * 1 = kr a (j + 1) -/ ring
    have := Minorant.le (g := kmg a j) (M _) (c j hj).2.2.1 (by omega) (e ▸ nn j hj.le) ((nn j hj.le).trans_lt h1) (e ▸ h1.le) (.inr (e2 ▸ h2))
    --> this : -kK a - kb a j ≤ ∑ g ∈ range (vn a), -wc a g * exp (-we a g * x ^ 2)
    simp only [neg_mul (wc _ _), sum_neg_distrib] at this
    --> this : -kK a - kb a j ≤ -∑ x_1 ∈ range (vn a), wc a x_1 * exp (-we a x_1 * x ^ 2)
    unfold vv; /-> ⊢ ∑ g ∈ range (vn a), wc a g * exp (-we a g * x ^ 2) - kK a ≤ kb a j -/ linarith
  --> x : ℝ;  hx : kr a (kN a) < x  ⊢ vv a x ≤ 0
  · have e : tmsh a 0 = kr a (kN a) := by simp [tmsh]
    have := Minorant.le (g := tmsh a) (M _) (h.2.1 a ha) (by omega) (e ▸ nn _ le_rfl) ((nn _ le_rfl).trans_lt hx) (e ▸ hx.le) (.inl (by simp [tmsh]))
    --> this : -kK a ≤ ∑ g ∈ range (vn a), -wc a g * exp (-we a g * x ^ 2)
    simp only [neg_mul (wc _ _), sum_neg_distrib] at this
    --> this : -kK a ≤ -∑ x_1 ∈ range (vn a), wc a x_1 * exp (-we a x_1 * x ^ 2)
    unfold vv; /-> ⊢ ∑ g ∈ range (vn a), wc a g * exp (-we a g * x ^ 2) - kK a ≤ 0 -/ linarith
theorem rad_le (h : Cru.Facts) {a l} (ha : a < 12) (hl : l < kL (a%6)) {R : ℝ → ℝ} (hR : Test R) :
    quad (chN (a%6) l) (kLam a l) (fun i => shN (chS (a%6) l + i) * ∫ t in Set.Ioi 0, t^2 * (t^l * exp (-ka a l i * t^2) * R t)) ≤ radialEnergy (fun _ => kE a) (fun x => -vv a x) l R := by
  have C := cells h ha
  --> C : Cells (vv a) (kN a) (kr a) (kb a)
  obtain ⟨z, s0, k0, c⟩ := h.1 a ha
  --> z : kr a 0 = 0;  s0 : 0 ≤ kS a;  k0 : 0 < kk a
  --> c : ∀ j < kN a, kr a j < kr a (j + 1) ∧ 0 < kb a j ∧ (∀ i < kms j + 1, -kK a - kb a j ≤ vLow a (kmg a j i) (kmg a j (i + 1))) ∧ kb a j * (kr a (j + 1) - kr a j) ^ 2 * 53 / 3 ≤ kS a ∧ kb a j * kr a (j + 1) ^ 2 ≤ kE a * ↑(kL (a % 6)) * (↑(kL (a % 6)) + 1) / 2
  obtain ⟨p1, p2⟩ := h.2.2.2.1 a ha l hl
  --> p1 : psd (chN (a % 6) l) fun i j => (if i = j then 1 else 0) - ∑ s ∈ range (chN (a % 6) l), kF a l i s * kFG a l s j
  --> p2 : psd (kn a + chN (a % 6) l) fun i j => if i < kn a then if j < kn a then kA a l i j else kB a l i (j - kn a) else if j < kn a then kB a l j (i - kn a) else kD a l (i - kn a) (j - kn a)
  set y := fun i => shN (chS (a%6) l + i) * ∫ t in Set.Ioi 0, t^2 * (t^l * exp (-ka a l i * t^2) * R t) with hy
  --> ⊢ quad (chN (a % 6) l) (kLam a l) y ≤ radialEnergy (fun x => kE a) (fun x => -vv a x) l R
  obtain ⟨x, hx⟩ : ∃ x : ℕ → ℝ, ∀ j, x j = kv a l j * (kr a (j+1)^(l+1) * R (kr a (j+1))) := ⟨_, fun _ => rfl⟩
  obtain ⟨η, hη⟩ : ∃ η : ℕ → ℝ, ∀ i, η i = ∑ j ∈ Finset.range (chN (a%6) l), kLi a l i j * y j := ⟨_, fun _ => rfl⟩
  obtain ⟨b, hb⟩ : ∃ b : ℕ → ℝ, ∀ i, b i = ∑ j ∈ Finset.range (kn a), kB a l j i * x j := ⟨_, fun _ => rfl⟩
  obtain ⟨w, hw⟩ : ∃ w : ℕ → ℝ, ∀ i, w i = η i - b i := ⟨_, fun _ => rfl⟩
  have K := kin_proj hR l (kn a) (chN (a%6) l) (fun j => kr a (j+1)) (ka a l) (fun j hj => C.nn _ (by unfold kn at hj; omega)) (fun _ => shE_pos _) x (fun t => ∑ i ∈ Finset.range (chN (a%6) l), w i * kF a l i t)
  have P := C.pot hR l s0 fun j hj => (c j hj).2.2.2.1
  --> P : ∫ (x : ℝ) in Set.Ioi 0, vv a x * (x * R x) ^ 2 ≤ ∑ j ∈ range (kN a), 1.06 * kb a j * (kr a (j + 1) - kr a j) * (kr a j * R (kr a j)) ^ 2 + kS a * ∫ (t : ℝ) in Set.Ioi 0, DD l R t ^ 2
  have q1 := quad_one p1 w
  --> q1 : ∑ i ∈ range (chN (a % 6) l), ∑ j ∈ range (chN (a % 6) l), (w i * ∑ s ∈ range (chN (a % 6) l), kF a l i s * kFG a l s j) * w j ≤ ∑ i ∈ range (chN (a % 6) l), w i ^ 2
  have q2 := psd_schur p2 x η
  --> q2 : 2 * ∑ i ∈ range (kn a), ∑ j ∈ range (chN (a % 6) l), x i * kB a l i j * η j ≤ quad (kn a) (kA a l) x + quad (chN (a % 6) l) (kD a l) η
  unfold kA kD at q2
  --> q2 : … ≤ quad (kn a) (fun i j => (if i = j then 1 / kv a l i else 0) - min (kr a (i + 1)) (kr a (j + 1)) ^ (2 * l + 1) / (2 * ↑l + 1) + ∑ t ∈ range (chN (a % 6) l), kB a l i t * kB a l j t) x + quad (chN (a % 6) l) (fun i j => (if i = j then 1 else 0) - kM a l i j) η
  rw [quad_add, quad_sub, quad_sub, quad_diagonal, quad_diagonal (fun _ => 1), quad_sum] at q2
  --> q2 : … ≤ ∑ i ∈ range (kn a), 1 / kv a l i * x i ^ 2 - quad (kn a) (fun i j => …) x + ∑ a_1 ∈ range (chN (a % 6) l), quad (kn a) (fun i j => kB a l i a_1 * kB a l j a_1) x + (∑ i ∈ range (chN (a % 6) l), 1 * η i ^ 2 - quad (chN (a % 6) l) (kM a l) η)
  simp only [quad_outer, ← hb] at q2
  --> q2 : … ≤ … + ∑ x ∈ range (chN (a % 6) l), b x * b x + …
  have e1 : ∑ j ∈ Finset.range (kn a), ∑ i ∈ Finset.range (chN (a%6) l), x j * kB a l j i * η i = ∑ i ∈ Finset.range (chN (a%6) l), b i * η i := by simp only [hb]; /-> ⊢ … = ∑ x_1 ∈ range (chN (a % 6) l), (∑ j ∈ range (kn a), kB a l j x_1 * x j) * η x_1 -/ sums
  have e2 : ∑ j ∈ Finset.range (kn a), 1 / kv a l j * x j^2 = ∑ j ∈ Finset.range (kn a), x j * (kr a (j+1)^(l+1) * R (kr a (j+1))) := scr fun j _ => by
    --> j : ℕ;  x✝ : j < kn a  ⊢ 1 / kv a l j * x j ^ 2 = x j * (kr a (j + 1) ^ (l + 1) * R (kr a (j + 1)))
    rw [hx]; by_cases c : kv a l j = 0; simp [c]; /-> c : ¬kv a l j = 0  ⊢ 1 / kv a l j * (kv a l j * …) ^ 2 = kv a l j * (kr a (j + 1) ^ (l + 1) * R (kr a (j + 1))) * (kr a (j + 1) ^ (l + 1) * R (kr a (j + 1))) -/ field_simp
  have e3 : ∑ t ∈ Finset.range (chN (a%6) l), (∑ i ∈ Finset.range (chN (a%6) l), w i * kF a l i t) * (2 * ka a l t * ∫ r in Set.Ioi 0, r^2 * (r^l * exp (-ka a l t * r^2) * R r)) = ∑ i ∈ Finset.range (chN (a%6) l), w i * η i := by
    simp only [hη, sum_mul, mul_sum]; rw [sum_comm]
    --> ⊢ ∑ y ∈ range (chN (a % 6) l), ∑ x ∈ range (chN (a % 6) l), w y * kF a l y x * (2 * ka a l x * ∫ (r : ℝ) in Set.Ioi 0, r ^ 2 * (r ^ l * exp (-ka a l x * r ^ 2) * R r)) = ∑ x ∈ range (chN (a % 6) l), ∑ i ∈ range (chN (a % 6) l), w x * (kLi a l x i * y i)
    refine scr fun i _ => scr fun t ht => ?_
    --> i : ℕ;  x✝ : i < chN (a % 6) l;  t : ℕ;  ht : t < chN (a % 6) l
    --> ⊢ w i * kF a l i t * (2 * ka a l t * ∫ (r : ℝ) in Set.Ioi 0, r ^ 2 * (r ^ l * exp (-ka a l t * r ^ 2) * R r)) = w i * (kLi a l i t * y t)
    have : 0 < ka a l t := shE_pos _
    simp only [kF, if_pos ht, hy]
    --> ⊢ w i * (kLi a l i t * (shN (chS (a % 6) l + t) / (2 * ka a l t))) * … = w i * (kLi a l i t * (shN (chS (a % 6) l + t) * ∫ (r : ℝ) in Set.Ioi 0, r ^ 2 * (r ^ l * exp (-ka a l t * r ^ 2) * R r)))
    generalize (∫ r in Set.Ioi (0:ℝ), (_ : ℝ)) = I
    --> I : ℝ  ⊢ … * (2 * ka a l t * I) = w i * (kLi a l i t * (shN (chS (a % 6) l + t) * I))
    field_simp
  have e4 : ∑ j ∈ Finset.range (kn a), ∑ t ∈ Finset.range (chN (a%6) l), x j * (kr a (j+1)^(2*l+1) * boys l (ka a l t * kr a (j+1)^2)) * (∑ i ∈ Finset.range (chN (a%6) l), w i * kF a l i t) = ∑ i ∈ Finset.range (chN (a%6) l), w i * b i := by
    trans ∑ j ∈ Finset.range (kn a), ∑ t ∈ Finset.range (chN (a%6) l), x j * kGe a l j t * (∑ i ∈ Finset.range (chN (a%6) l), w i * kF a l i t)
    --> ⊢ … = ∑ j ∈ range (kn a), ∑ t ∈ range (chN (a % 6) l), x j * kGe a l j t * ∑ i ∈ range (chN (a % 6) l), w i * kF a l i t
    · exact scr fun j hj => scr fun t ht => by rw [kGe, if_pos ⟨hj, ht⟩]
    --> ⊢ ∑ j ∈ range (kn a), ∑ t ∈ range (chN (a % 6) l), x j * kGe a l j t * … = …
    simp only [hb, kB]; /-> ⊢ … = ∑ x_1 ∈ range (chN (a % 6) l), w x_1 * ∑ j ∈ range (kn a), (∑ t ∈ range (chN (a % 6) l), kF a l x_1 t * kGe a l j t) * x j -/ sums
  have e5 : quad (chN (a%6) l) (kGy a l) (fun t => ∑ i ∈ Finset.range (chN (a%6) l), w i * kF a l i t) ≤ ∑ i ∈ Finset.range (chN (a%6) l), w i^2 := by
    refine le_trans (le_of_eq ?_) q1
    --> ⊢ … = ∑ i ∈ range (chN (a % 6) l), ∑ j ∈ range (chN (a % 6) l), (w i * ∑ s ∈ range (chN (a % 6) l), kF a l i s * kFG a l s j) * w j
    rw [quad_conj]
    --> ⊢ ∑ a_1 ∈ range (chN (a % 6) l), ∑ b ∈ range (chN (a % 6) l), (w a_1 * ∑ i ∈ range (chN (a % 6) l), ∑ j ∈ range (chN (a % 6) l), kF a l a_1 i * kGy a l i j * kF a l b j) * w b = …
    refine scr fun i _ => scr fun j _ => ?_
    --> i : ℕ;  x✝¹ : i < chN (a % 6) l;  j : ℕ;  x✝ : j < chN (a % 6) l
    --> ⊢ (w i * ∑ i_1 ∈ range (chN (a % 6) l), ∑ j_1 ∈ range (chN (a % 6) l), kF a l i i_1 * kGy a l i_1 j_1 * kF a l j j_1) * w j = …
    refine congrArg (w i * · * w j) ?_; refine scr fun s hs => ?_
    --> s : ℕ;  hs : s < chN (a % 6) l
    --> ⊢ ∑ j_1 ∈ range (chN (a % 6) l), kF a l i s * kGy a l s j_1 * kF a l j j_1 = kF a l i s * kFG a l s j
    rw [kFG, if_pos hs]; /-> ⊢ … = kF a l i s * ∑ t ∈ range (chN (a % 6) l), kGy a l s t * kF a l j t -/ sums
  unfold kGy at e5
  --> e5 : (quad (chN (a % 6) l) (fun i j => gmo (2 * l) / (2 * (ka a l i + ka a l j)) ^ l * (√(Real.pi / (ka a l i + ka a l j)) / 2)) …) ≤ …
  have e6 : ∑ j ∈ Finset.range (kN a), 1.06 * kb a j * (kr a (j+1) - kr a j) * (kr a j * R (kr a j))^2 = kk a * ∑ j ∈ Finset.range (kn a), x j * (kr a (j+1)^(l+1) * R (kr a (j+1))) := by
    by_cases c0 : kN a = 0
    --> c0 : kN a = 0
    · simp [kn, c0]
    --> c0 : ¬kN a = 0
    have e : kN a = kn a + 1 := by unfold kn; /-> ⊢ kN a = kN a - 1 + 1 -/ omega
    rw [e, sum_range_succ', z, mul_sum]
    --> ⊢ ∑ k ∈ range (kn a), 1.06 * kb a (k + 1) * (kr a (k + 1 + 1) - kr a (k + 1)) * (kr a (k + 1) * R (kr a (k + 1))) ^ 2 + 1.06 * kb a 0 * (kr a (0 + 1) - 0) * (0 * R 0) ^ 2 = ∑ i ∈ range (kn a), kk a * (x i * (kr a (i + 1) ^ (l + 1) * R (kr a (i + 1))))
    simp only [zero_mul, ne_eq, OfNat.ofNat_ne_zero, not_false_eq_true, zero_pow, mul_zero, add_zero]
    --> ⊢ ∑ k ∈ range (kn a), 1.06 * kb a (k + 1) * (kr a (k + 1 + 1) - kr a (k + 1)) * (kr a (k + 1) * R (kr a (k + 1))) ^ 2 = ∑ i ∈ range (kn a), kk a * (x i * (kr a (i + 1) ^ (l + 1) * R (kr a (i + 1))))
    refine scr fun j hj => ?_
    --> j : ℕ;  hj : j < kn a
    --> ⊢ 1.06 * kb a (j + 1) * (kr a (j + 1 + 1) - kr a (j + 1)) * (kr a (j + 1) * R (kr a (j + 1))) ^ 2 = kk a * (x j * (kr a (j + 1) ^ (l + 1) * R (kr a (j + 1))))
    have := (C.nn j (by omega)).trans_lt (C.inc j (by omega))
    --> this : 0 < kr a (j + 1)
    rw [hx, kv]; field_simp; /-> ⊢ kb a (j + 1) * kr a (j + 1) ^ 2 * (kr a (j + 1 + 1) - kr a (j + 1)) * R (kr a (j + 1)) ^ 2 * kr a (j + 1) ^ (2 * l) = kb a (j + 1) * (kr a (j + 1 + 1) - kr a (j + 1)) * R (kr a (j + 1)) ^ 2 * (kr a (j + 1) ^ (l + 1)) ^ 2 -/ ring
  have e7 : quad (chN (a%6) l) (kLam a l) y = kk a * quad (chN (a%6) l) (kM a l) η := by
    simp only [quad, hη, kLam, kML]; /-> ⊢ ∑ i ∈ range (chN (a % 6) l), ∑ j ∈ range (chN (a % 6) l), y i * (kk a * ∑ s ∈ range (chN (a % 6) l), kLi a l s i * ∑ t ∈ range (chN (a % 6) l), kM a l s t * kLi a l t j) * y j = kk a * ∑ x ∈ range (chN (a % 6) l), ∑ x_1 ∈ range (chN (a % 6) l), (∑ j ∈ range (chN (a % 6) l), kLi a l x j * y j) * kM a l x x_1 * ∑ j ∈ range (chN (a % 6) l), kLi a l x_1 j * y j -/ sums
  have e8 : 2 * (∑ i ∈ Finset.range (chN (a%6) l), w i * η i) - 2 * (∑ i ∈ Finset.range (chN (a%6) l), w i * b i) - (∑ i ∈ Finset.range (chN (a%6) l), w i^2) = (∑ i ∈ Finset.range (chN (a%6) l), b i * b i) + (∑ i ∈ Finset.range (chN (a%6) l), 1 * η i^2) - 2 * ∑ i ∈ Finset.range (chN (a%6) l), b i * η i := by
    simp only [mul_sum, ← sum_sub_distrib, ← sum_add_distrib, hw]; /-> ⊢ ∑ x ∈ range (chN (a % 6) l), (2 * ((η x - b x) * η x) - 2 * ((η x - b x) * b x) - (η x - b x) ^ 2) = ∑ x ∈ range (chN (a % 6) l), (b x * b x + 1 * η x ^ 2 - 2 * (b x * η x)) -/ sums
  rw [e3, e4] at K; rw [e1, e2] at q2
  --> q2 : 2 * ∑ i ∈ range (chN (a % 6) l), b i * η i ≤ ∑ j ∈ range (kn a), x j * (kr a (j + 1) ^ (l + 1) * R (kr a (j + 1))) - … + … + …
  have F : (∑ j ∈ Finset.range (kn a), x j * (kr a (j+1)^(l+1) * R (kr a (j+1)))) + quad (chN (a%6) l) (kM a l) η ≤ ∫ t in Set.Ioi 0, DD l R t^2 := by linarith
  rw [radE C.cont hR, e7, show kE a / 2 = kk a + kS a by simp [kk]]
  --> ⊢ kk a * quad (chN (a % 6) l) (kM a l) η ≤ ((kk a + kS a) * ∫ (t : ℝ) in Set.Ioi 0, DD l R t ^ 2) - ∫ (x : ℝ) in Set.Ioi 0, vv a x * (x * R x) ^ 2
  linarith [mul_le_mul_of_nonneg_left F k0.le]
theorem win {N o n : ℕ} (h : ∀ i < n, o + i < N) (f : ℕ → ℝ) : ∑ p ∈ Finset.range (N), (if o ≤ p ∧ p < o + n then f p else 0) = ∑ i ∈ Finset.range (n), f (o+i) := by
  rw [← sum_filter, show (range N).filter (fun p => o ≤ p ∧ p < o+n) = Ico o (o+n) by ext p; have := h (p-o); simp; omega, sum_Ico_eq_sum_range]; /-> ⊢ ∑ k ∈ range (o + n - o), f (o + k) = ∑ i ∈ range n, f (o + i) -/ simp
@[fun_prop] theorem vv_t (a) (C : Space) : Tempered fun x : Space => vv a ‖x - C‖ := by
  unfold vv; /-> ⊢ Tempered fun x => ∑ g ∈ range (vn a), wc a g * exp (-we a g * ‖x - C‖ ^ 2) - kK a -/ exact (Tempered.sum _ fun g _ => (Tempered.const _).mul (gs_t (we_nn a g) _)).sub (.const _)
theorem TT_self {f} (hf : Trial f) : TT f f = (∫ x, gradSq f x) / 2 := by simp [TT, form₁_self (Weight.const 0) hf]
theorem crude0 (hH : Harm.Facts) (hM : Mol.Facts) (h : Cru.Facts) {a} (ha : a < 12) {f : Space → ℝ} (hf : Test f) :
    quad nb (kEmb a) (fun p => ip (χ p) f) ≤ kE a * TT f f - ∫ x, vv a ‖x - Xn (a%6)‖ * f x^2 := by
  have C := cells h ha
  --> C : Cells (vv a) (kN a) (kr a) (kb a)
  obtain ⟨z, s0, k0, c⟩ := h.1 a ha
  --> z : kr a 0 = 0;  s0 : 0 ≤ kS a;  k0 : 0 < kk a
  --> c : ∀ j < kN a, kr a j < kr a (j + 1) ∧ 0 < kb a j ∧ (∀ i < kms j + 1, -kK a - kb a j ≤ vLow a (kmg a j i) (kmg a j (i + 1))) ∧ kb a j * (kr a (j + 1) - kr a j) ^ 2 * 53 / 3 ≤ kS a ∧ kb a j * kr a (j + 1) ^ 2 ≤ kE a * ↑(kL (a % 6)) * (↑(kL (a % 6)) + 1) / 2
  have E0 : 0 ≤ kE a := by unfold kk at k0; /-> k0 : 0 < kE a / 2 - kS a -/ linarith
  have cv := C.cont
  --> cv : Continuous (vv a)
  have := sum_radialEnergy_le (w := fun _ => kE a) (v := fun x => -vv a x) (Xn (a%6)) (kL (a%6)) hf (fun _ _ => E0) continuous_const.locallyIntegrable
    (Continuous.locallyIntegrable (by fun_prop)) (by fun_prop) (by fun_prop) fun R _ => C.tailE E0 (fun j hj => (c j hj).2.2.2.2) R
  --> this : ∑ l ∈ range (kL (a % 6)), ∑ m ∈ Icc (-↑l) ↑l, radialEnergy (fun x => kE a) (fun x => -vv a x) l (partialWave (Xn (a % 6)) l m f) ≤ ∫ (x : Space), kE a * (gradSq f x / 2) + -vv a ‖x - Xn (a % 6)‖ * f x ^ 2
  refine le_trans ?_ (this.trans_eq ?_)
  --> ⊢ … ≤ ∑ l ∈ range (kL (a % 6)), ∑ m ∈ Icc (-↑l) ↑l, radialEnergy (fun x => kE a) (fun x => -vv a x) l (partialWave (Xn (a % 6)) l m f)
  · unfold kEmb; rw [quad_sum]
    --> ⊢ (∑ a_1 ∈ range (kL (a % 6)), quad nb (fun p q => ∑ m ∈ range (2 * a_1 + 1), if chO (a % 6) a_1 m ≤ p ∧ p < chO (a % 6) a_1 m + chN (a % 6) a_1 then if chO (a % 6) a_1 m ≤ q ∧ q < chO (a % 6) a_1 m + chN (a % 6) a_1 then kLam a a_1 (p - chO (a % 6) a_1 m) (q - chO (a % 6) a_1 m) else 0 else 0) fun p => ip (χ p) f) ≤ …
    refine slr fun l hl => ?_
    --> l : ℕ;  hl : l < kL (a % 6)
    --> ⊢ (quad nb (fun p q => ∑ m ∈ range (2 * l + 1), if chO (a % 6) l m ≤ p ∧ p < chO (a % 6) l m + chN (a % 6) l then if chO (a % 6) l m ≤ q ∧ q < chO (a % 6) l m + chN (a % 6) l then kLam a l (p - chO (a % 6) l m) (q - chO (a % 6) l m) else 0 else 0) fun p => ip (χ p) f) ≤ …
    rw [quad_sum, Int.Icc_eq_finset_map, sum_map, show ((l:ℤ)+1 - -l).toNat = 2*l+1 by omega]
    refine slr fun m hm => le_trans (le_of_eq ?_) (rad_le h ha hl (test_partialWave hf _ _ _))
    --> m : ℕ;  hm : m < 2 * l + 1
    --> ⊢ (quad nb (fun p q => …) fun p => ip (χ p) f) = quad (chN (a % 6) l) (kLam a l) fun i => shN (chS (a % 6) l + i) * ∫ (t : ℝ) in Set.Ioi 0, t ^ 2 * (t ^ l * exp (-ka a l i * t ^ 2) * partialWave (Xn (a % 6)) l ((Nat.castEmbedding.trans (addLeftEmbedding (-↑l))) m) f t)
    have ch := h.2.2.1 (a%6) (by omega) l hl m hm
    --> ch : ∀ i < chN (a % 6) l, chO (a % 6) l m + i < nb ∧ fS (chO (a % 6) l m + i) = chS (a % 6) l + i ∧ fM (chO (a % 6) l m + i) = m ∧ shA (chS (a % 6) l + i) = a % 6 ∧ shL (chS (a % 6) l + i) = l
    simp only [quad, mul_ite, ite_mul, mul_zero, zero_mul, sum_ite_irrel, sum_const_zero, win fun i hi => (ch i hi).1, Nat.add_sub_cancel_left]
    have Y (i) (hi : i < chN (a%6) l) : ip (χ (chO (a%6) l m + i)) f = shN (chS (a%6) l + i) * ∫ t in Set.Ioi 0, t^2 * (t^l * exp (-ka a l i * t^2) * partialWave (Xn (a%6)) l (-l+m) f t) := by
      obtain ⟨c1, c2, c3, c4, c5⟩ := ch i hi
      --> c1 : chO (a % 6) l m + i < nb;  c2 : fS (chO (a % 6) l m + i) = chS (a % 6) l + i
      --> c3 : fM (chO (a % 6) l m + i) = m;  c4 : shA (chS (a % 6) l + i) = a % 6
      --> c5 : shL (chS (a % 6) l + i) = l
      have l8 := (hM.1.2 _ c1).2.1
      --> l8 : shL (fS (chO (a % 6) l m + i)) < 8
      rw [c2, c5] at l8
      --> l8 : l < 8
      have mm : (-l+m : ℤ) ∈ Finset.Icc (-l : ℤ) l := by rw [mem_Icc]; /-> ⊢ -↑l ≤ -↑l + ↑m ∧ -↑l + ↑m ≤ ↑l -/ omega
      rw [← integral_timesHarmonic_mul (R := fun t => t^l * exp (-ka a l i * t^2)), ← integral_const_mul]
      --> ⊢ ip (χ (chO (a % 6) l m + i)) f = ∫ (a_1 : Space), shN (chS (a % 6) l + i) * (timesHarmonic (fun t => t ^ l * exp (-ka a l i * t ^ 2)) l (-↑l + ↑m) (a_1 - Xn (a % 6)) * f a_1)
      · simp only [ip, χ, sf_eq, c2, c3, c4, c5, timesHarmonic_pow_mul mm, Yp_eq hH l8 hm, ka]
        --> ⊢ ∫ (x : Space), shN (chS (a % 6) l + i) * exp (-shE (chS (a % 6) l + i) * ‖x - Xn (a % 6)‖ ^ 2) * solidHarmonic l (↑m - ↑l) (x - Xn (a % 6)) * f x = ∫ (a_1 : Space), shN (chS (a % 6) l + i) * (exp (-shE (chS (a % 6) l + i) * ‖a_1 - Xn (a % 6)‖ ^ 2) * solidHarmonic l (-↑l + ↑m) (a_1 - Xn (a % 6)) * f a_1)
        simp only [neg_add_eq_sub, mul_assoc]
      --> ⊢ Integrable (fun x => timesHarmonic (fun t => t ^ l * exp (-ka a l i * t ^ 2)) l (-↑l + ↑m) (x - Xn (a % 6)) * f x) volume
      · simp only [timesHarmonic_pow_mul mm]
        --> ⊢ Integrable (fun x => exp (-ka a l i * ‖x - Xn (a % 6)‖ ^ 2) * solidHarmonic l (-↑l + ↑m) (x - Xn (a % 6)) * f x) volume
        simp only [neg_add_eq_sub, ← Yp_eq hH l8 hm, Yp]
        --> ⊢ Integrable (fun x => (… * ∑ x_1 ∈ range (hn l m), yc l m x_1 * ∏ x_2, (x - Xn (a % 6)).ofLp x_2 ^ he l m x_1 ↑x_2) * f x) volume
        exact hf.integrable_mul (by fun_prop)
    exact scr fun i hi => scr fun j hj => by rw [Y i hi, Y j hj]; /-> i : ℕ;  hi : i < chN (a % 6) l;  j : ℕ;  hj : j < chN (a % 6) l  ⊢ (long) -/ rfl
  --> ⊢ ∫ (x : Space), kE a * (gradSq f x / 2) + -vv a ‖x - Xn (a % 6)‖ * f x ^ 2 = …
  · have i1 : Integrable fun x => vv a ‖x - Xn (a%6)‖ * f x^2 := ((vv_t a _).weight.mul_rapid (by fun_prop)).integrable
    simp only [neg_mul, ← sub_eq_add_neg]
    --> ⊢ ∫ (x : Space), kE a * (gradSq f x / 2) - vv a ‖x - Xn (a % 6)‖ * f x ^ 2 = …
    rw [integral_sub (by fun_prop) i1, integral_const_mul, integral_div, TT_self hf.trial]
theorem crude (hH : Harm.Facts) (hM : Mol.Facts) (h : Cru.Facts) {a} (ha : a < 12) {f : Space → ℝ} (hf : Trial f) :
    quad nb (kEmb a) (fun p => ip (χ p) f) ≤ kE a * TT f f - ∫ x, vv a ‖x - Xn (a%6)‖ * f x^2 := by
  obtain ⟨F, A⟩ := hf.exists_approximates
  --> F : ℕ → Space → ℝ;  A : Approximates F f
  have y (p) := A.value.integral_mul (χ_t p).weight
  --> y : ∀ (p : ℕ), Filter.Tendsto (fun n => ∫ (x : Space), χ p x * F n x) Filter.atTop (nhds (∫ (x : Space), χ p x * f x))
  exact le_of_tendsto_of_tendsto' (tendsto_finsetSum _ fun p _ => tendsto_finsetSum _ fun q _ => ((y p).mul_const _).mul (y q))
    (((A.tendsto_form₁ A (Weight.const 0)).const_mul _).sub (A.value.sq.integral_mul (vv_t a _).weight)) fun n => crude0 hH hM h ha (A.test n)
end W
end
end

-- Module One
def One.Facts : Prop :=
  (((0 : ℝ) < Numerics.«oDe») ∧ (((∑ «o» ∈ Finset.range (6 : ℕ), (Numerics.«oW» «o»)) ≤ (1 : ℝ)) ∧ (((∑ «o» ∈ Finset.range (6 : ℕ), ((Numerics.«kE» «o») + (Numerics.«kE» («o» + (6 : ℕ))))) ≤ Numerics.«oTk») ∧ (∀ «o» : ℕ, «o» < (6 : ℕ) → (((0 : ℝ) < (Numerics.«oW» «o»)) ∧ … (the rest restates the numerics in Lean)
section
set_option maxHeartbeats 800000
noncomputable section
namespace W
open QM Finset Numerics
open Real (exp)
open Matrix
abbrev Mat := Matrix (Fin nb) (Fin nb) ℝ
def tM (A : ℕ → ℕ → ℝ) : Mat := Matrix.of fun i j => A i j
@[simp] theorem tM_ap (A i j) : tM A i j = A i j := rfl
def Blk (A : ℕ → ℕ → ℝ) : Prop := ∀ i < nb, ∀ j < nb, par i ≠ par j → A i j = 0
def mm (lo hi : ℕ → ℕ) (A B : ℕ → ℕ → ℝ) (i j : ℕ) : ℝ := if par i = par j then ∑ k ∈ Finset.range (hi i - lo i), A i (lo i+k) * B j (lo i+k) else 0
def Sup (lo hi : ℕ → ℕ) (A : ℕ → ℕ → ℝ) : Prop := Blk A ∧ ∀ i < nb, hi i ≤ nb ∧ ∀ j < nb, (lo i ≤ j ∧ j < hi i) ∨ A i j = 0
theorem mm_blk (lo hi A B) : Blk (mm lo hi A B) := fun _ _ _ _ h => if_neg h
theorem Blk.t {A} (h : Blk A) : Blk fun i j => A j i := fun i hi j hj c => h j hj i hi c.symm
theorem mm_eq {lo hi A B} (a : Sup lo hi A) (b : Blk B) : tM (mm lo hi A B) = tM A * (tM B)ᵀ := by
  ext i j
  --> i j : Fin nb  ⊢ tM (mm lo hi A B) i j = (tM A * (tM B)ᵀ) i j
  simp only [tM_ap, Matrix.mul_apply, transpose_apply, mm]
  --> ⊢ (if par ↑i = par ↑j then ∑ k ∈ range (hi ↑i - lo ↑i), A (↑i) (lo ↑i + k) * B (↑j) (lo ↑i + k) else 0) = ∑ j_1, A ↑i ↑j_1 * B ↑j ↑j_1
  rw [← sum_range fun k => A i k * B j k]
  --> ⊢ … = ∑ i_1 ∈ range nb, A (↑i) i_1 * B (↑j) i_1
  obtain ⟨h1, h2⟩ := a.2 i i.2
  --> h1 : hi ↑i ≤ nb;  h2 : ∀ j < nb, lo ↑i ≤ j ∧ j < hi ↑i ∨ A (↑i) j = 0
  split
  --> h✝ : par ↑i = par ↑j
  --> ⊢ ∑ k ∈ range (hi ↑i - lo ↑i), A (↑i) (lo ↑i + k) * B (↑j) (lo ↑i + k) = ∑ i_1 ∈ range nb, A (↑i) i_1 * B (↑j) i_1
  · rw [← win (N := nb) (by omega) fun k => A i k * B j k]
    --> ⊢ (∑ p ∈ range nb, if lo ↑i ≤ p ∧ p < lo ↑i + (hi ↑i - lo ↑i) then A (↑i) p * B (↑j) p else 0) = …
    refine scr fun k hk => ?_
    --> k : ℕ;  hk : k < nb
    --> ⊢ (if lo ↑i ≤ k ∧ k < lo ↑i + (hi ↑i - lo ↑i) then A (↑i) k * B (↑j) k else 0) = A (↑i) k * B (↑j) k
    rcases h2 k hk with c | c
    --> c : lo ↑i ≤ k ∧ k < hi ↑i
    · rw [if_pos (by omega)]
    --> c : A (↑i) k = 0
    · simp [c]
  --> h✝ : ¬par ↑i = par ↑j  ⊢ 0 = ∑ i_1 ∈ range nb, A (↑i) i_1 * B (↑j) i_1
  · refine (szr fun k hk => ?_).symm
    --> k : ℕ;  hk : k < nb  ⊢ A (↑i) k * B (↑j) k = 0
    by_cases c : par i = par k
    --> c : par ↑i = par k
    · rw [b j j.2 k hk (by omega), mul_zero]
    --> c : ¬par ↑i = par k
    · rw [a.1 i i.2 k hk c, zero_mul]
theorem mm_eq' {lo hi A B} (a : Sup lo hi A) (b : Blk B) : tM (fun i j => mm lo hi A B j i) = tM B * (tM A)ᵀ := by
  have := congrArg transpose (mm_eq a b)
  --> this : (tM (mm lo hi A B))ᵀ = (tM A * (tM B)ᵀ)ᵀ
  rwa [transpose_mul, transpose_transpose] at this
theorem par_in {i j} (h : par i = par j) (hj : j < nb) : bo i ≤ j ∧ j < be i := by unfold par bo be at *; /-> h : (if i < nb0 then 0 else 1) = if j < nb0 then 0 else 1  ⊢ (if i < nb0 then 0 else nb0) ≤ j ∧ j < if i < nb0 then nb0 else nb -/ split_ifs at * <;> omega
theorem be_le (n0 : nb0 ≤ nb) (i) : be i ≤ nb := by unfold be; /-> ⊢ (if i < nb0 then nb0 else nb) ≤ nb -/ split <;> omega
theorem Blk.sup {A} (h : Blk A) (n0 : nb0 ≤ nb) : Sup bo be A :=
  ⟨h, fun i hi => ⟨be_le n0 i, fun j hj => (em _).imp (par_in · hj) (h i hi j hj)⟩⟩
theorem tri_sup (n0 : nb0 ≤ nb) {A F : ℕ → ℕ → ℝ} (h : ∀ i j, A i j = if par i = par j then (if j ≤ i then F i j else 0) else 0) :
    Sup bo (·+1) A ∧ Sup (fun i => i) be fun i j => A j i := by
  have b : Blk A := fun i _ j _ c => by rw [h, if_neg c]
  refine ⟨⟨b, fun i hi => ⟨hi, fun j hj => ?_⟩⟩, b.t, fun i hi => ⟨be_le n0 i, fun j hj => ?_⟩⟩ <;> simp only [h] <;> split_ifs with c <;> try exact .inr rfl
  --> i : ℕ;  hi : i < nb;  j : ℕ;  hj : j < nb;  c : par i = par j;  h✝ : j ≤ i
  --> ⊢ bo i ≤ j ∧ j < i + 1 ∨ F i j = 0
  · have := par_in c hj; /-> this : bo i ≤ j ∧ j < be i -/ omega
  --> i : ℕ;  hi : i < nb;  j : ℕ;  hj : j < nb;  c : par j = par i;  h✝ : i ≤ j
  --> ⊢ i ≤ j ∧ j < be i ∨ F j i = 0
  · have := par_in c.symm hj; omega
theorem low_sym {F : ℕ → ℕ → ℝ} {M : Mat} (h : tM F = M * Mᵀ) : tM (fun i j => if j ≤ i then (if j ≤ i then F i j else 0) else (if i ≤ j then F j i else 0)) = M * Mᵀ := by
  have s : (tM F)ᵀ = tM F := by simp [h]
  rw [← h]; ext i j; simp only [tM_ap]; split_ifs
  --> i j : Fin nb;  h✝ : ↑j ≤ ↑i  ⊢ F ↑i ↑j = F ↑i ↑j
  · rfl
  --> i j : Fin nb;  h✝¹ : ¬↑j ≤ ↑i;  h✝ : ↑i ≤ ↑j  ⊢ F ↑j ↑i = F ↑i ↑j
  · exact congrFun₂ s i j
  --> i j : Fin nb;  h✝¹ : ¬↑j ≤ ↑i;  h✝ : ¬↑i ≤ ↑j  ⊢ 0 = F ↑i ↑j
  · omega
def QF (M : Mat) (x : Fin nb → ℝ) : ℝ := x ⬝ᵥ M *ᵥ x
theorem quad_QF (A) (x : ℕ → ℝ) : quad nb A x = QF (tM A) fun i => x i := by
  simp only [quad, QF, sum_range, dotProduct, mulVec, tM_ap]; /-> ⊢ ∑ i, ∑ i_1, x ↑i * A ↑i ↑i_1 * x ↑i_1 = ∑ i, x ↑i * ∑ i_1, A ↑i ↑i_1 * x ↑i_1 -/ sums
theorem ex_ext (x : Fin nb → ℝ) : ∃ y : ℕ → ℝ, x = fun i : Fin nb => y i := ⟨fun i => if h : i < nb then x ⟨i, h⟩ else 0, by simp⟩
theorem dTr (M : Mat) (x y) : x ⬝ᵥ Mᵀ *ᵥ y = (M *ᵥ x) ⬝ᵥ y := by rw [dotProduct_mulVec, vecMul_transpose]
theorem QF_sym {A B : Mat} (h : A + Aᵀ = B + Bᵀ) (x) : QF A x = QF B x := by
  have := congrArg (QF · x) h
  --> this : QF (A + Aᵀ) x = QF (B + Bᵀ) x
  simp only [QF, add_mulVec, dotProduct_add, dTr, dotProduct_comm (_ *ᵥ x) x] at this ⊢; /-> this : x ⬝ᵥ A *ᵥ x + x ⬝ᵥ A *ᵥ x = x ⬝ᵥ B *ᵥ x + x ⬝ᵥ B *ᵥ x  ⊢ x ⬝ᵥ A *ᵥ x = x ⬝ᵥ B *ᵥ x -/ linarith
theorem QF_avg (A : ℕ → ℕ → ℝ) (x) : QF (tM fun i j => (A i j + A j i) / 2) x = QF (tM A) x := QF_sym (by ext; simp; ring) x
theorem avg_sym (A : ℕ → ℕ → ℝ) : (tM fun i j => (A i j + A j i) / 2)ᵀ = tM fun i j => (A i j + A j i) / 2 := by ext; /-> i✝ j✝ : Fin nb  ⊢ (tM fun i j => (A i j + A j i) / 2)ᵀ i✝ j✝ = tM (fun i j => (A i j + A j i) / 2) i✝ j✝ -/ simp [add_comm]
def upt (F : ℕ → ℕ → ℝ) (i j : ℕ) : ℝ := if i ≤ j then (if i = j then 1 else 2) * F i j else 0
theorem QF_upt {F} (s : (tM F)ᵀ = tM F) (x) : QF (tM (upt F)) x = QF (tM F) x := QF_sym (by
  --> ⊢ tM (upt F) + (tM (upt F))ᵀ = tM F + (tM F)ᵀ
  ext i j; have : F j i = F i j := congrFun₂ s i j
  --> i j : Fin nb  ⊢ (tM (upt F) + (tM (upt F))ᵀ) i j = (tM F + (tM F)ᵀ) i j
  simp only [Matrix.add_apply, transpose_apply, tM_ap, upt, this]; split_ifs <;> first | omega | ring1) x
theorem chk_le {F} {L A : Mat} (p : psd nb fun i j => (if i = j then 1 else 0) - upt F i j) (s : Aᵀ = A) (e : tM F = L * (L * A)ᵀ) (x) : QF A (Lᵀ *ᵥ x) ≤ x ⬝ᵥ x := by
  obtain ⟨y, hy⟩ := ex_ext x
  --> y : ℕ → ℝ;  hy : x = fun i => y ↑i
  have := quad_one p y
  --> this : ∑ i ∈ range nb, ∑ j ∈ range nb, y i * upt F i j * y j ≤ ∑ i ∈ range nb, y i ^ 2
  rw [← quad, quad_QF, ← hy, QF_upt (by simp [e, s, Matrix.mul_assoc]), e, transpose_mul, s] at this
  --> this : QF (L * (A * Lᵀ)) x ≤ ∑ i ∈ range nb, y i ^ 2
  refine le_trans (le_of_eq ?_) (this.trans_eq (by simp [hy, sum_range, dotProduct, sq]))
  --> ⊢ QF A (Lᵀ *ᵥ x) = QF (L * (A * Lᵀ)) x
  rw [QF, QF, ← dTr]; /-> ⊢ x ⬝ᵥ Lᵀᵀ *ᵥ A *ᵥ Lᵀ *ᵥ x = x ⬝ᵥ (L * (A * Lᵀ)) *ᵥ x -/ simp
theorem wM_blk (o) : Blk (wM o) := fun i _ j _ c => by simp [wM, wLow, c, c.symm]
theorem fast_eq : (∀ i j, oEfff i j = oEff i j) ∧ ∀ i j k, (if pr k ≠ 1 then 0 else oM i k * oMAf j k) = oM i k * oMA j k := by
  have w2 {p q} (a : pr p = 1) (b : pr q = 1) (o) : wMf o p q = wM o p q := by simp only [wMf, wM, wLowf, a, b, and_self, or_true, if_true]
  have w1 {p o} (a : pr p = 1) (b : o < 6) (q) : vMf o p q = vM o p q := by simp only [vMf, vM, wMf, wM, wLowf, a, b, and_self, or_true, true_or, if_true]
  have z {p o} (a : pr p = 1) (b : o < 6) (q) : vZf o p q = vZ o p q := by simp only [vZf, vZ, a, if_true, w1 a b]
  have g {p q o} (a : pr p = 1) (c : pr q = 1) (b : o < 6) : vGf o p q = vG o p q := by simp only [vGf, vG, vG0f, vG0, a, c, and_self, if_true, z a b, z c b]
  have sl {p} (a : pr p = 1) (q) : oSLf p q = oSL p q := by simp only [oSLf, oSL, a, if_true]
  have dp {p} (a : pr p = 1) (q) : oDPf p q = oDP p q := by simp only [oDPf, oDP, a, if_true]
  have h1 {p} (a : pr p = 1) (q) : oH1f p q = oH1 p q := by rw [oH1f, oH1, scr fun o b => z a b q]
  have hx {p} (a : pr p = 1) (q) : oHXf p q = oHX p q := by simp only [oHXf, oHX, a, if_true, h1 a]
  have hy {p} (a : pr p = 1) (q) : oHYf p q = oHY p q := by simp only [oHYf, oHY, oH2f, oH2, a, if_true, h1 a]
  have a0 {p q} (a : pr p = 1) (c : pr q = 1) : oA0f p q = oA0 p q := by
    simp only [oA0f, oA0, a, c, and_self, if_true, oA1f, oA1, oA2f, oA2, oB2f, oB2, oTbf, oTb, hx a, hy a, sl a, dp a, w2 a c, add_right_inj]
    --> ⊢ ∑ x ∈ range 6, (vMf x p q + 1 / (oDe * oW x) * (wM (x + 6) p q - vGf x p q)) = ∑ o ∈ range 6, (vM o p q + 1 / (oDe * oW o) * (wM (o + 6) p q - vG o p q))
    exact scr fun o b => by rw [w1 a b, g a c b]
  have m0 {i k} (c : ¬(pr i = 1 ∧ pr k = 1)) : oM i k = 0 := by simp only [oM, if_neg c, ite_self]
  have sk {i k} {x y : ℝ} (e : pr k = 1 → x = y) : (if pr k ≠ 1 then 0 else oM i k * x) = oM i k * y := by
    split; rw [m0 (by omega), zero_mul]; /-> h✝ : ¬pr k ≠ 1  ⊢ oM i k * x = oM i k * y -/ rw [e (by omega)]
  have ma (i) {j} (a : pr j = 1) : oMAf i j = oMA i j := by
    unfold oMAf oMA; split_ifs with c
    --> c : pr i = 1 ∧ pr j = 1;  h✝ : par i = par j
    --> ⊢ (∑ k ∈ range (i + 1 - bo i), if pr (bo i + k) ≠ 1 then 0 else oM i (bo i + k) * oAf j (bo i + k)) = ∑ k ∈ range (i + 1 - bo i), oM i (bo i + k) * oA j (bo i + k)
    · exact scr fun k _ => sk fun b => by rw [oAf, oA, a0 a b, a0 b a]
    --> c : pr i = 1 ∧ pr j = 1;  h✝ : ¬par i = par j  ⊢ 0 = 0
    · rfl
    --> c : ¬(pr i = 1 ∧ pr j = 1);  h✝ : par i = par j
    --> ⊢ 0 = ∑ k ∈ range (i + 1 - bo i), oM i (bo i + k) * oA j (bo i + k)
    · exact (szr fun k _ => by rw [m0 (by omega), zero_mul]).symm
    --> c : ¬(pr i = 1 ∧ pr j = 1);  h✝ : ¬par i = par j  ⊢ 0 = 0
    · rfl
  have mb (j i) : oMBf j i = oMB j i := by
    unfold oMBf oMB; split_ifs with c
    --> c : pr i = 1;  h✝ : par i = par j
    --> ⊢ (∑ k ∈ range (i + 1 - bo i), if pr (bo i + k) ≠ 1 then 0 else oM i (bo i + k) * oBtf j (bo i + k)) = ∑ k ∈ range (i + 1 - bo i), oM i (bo i + k) * oBt j (bo i + k)
    · exact scr fun k _ => sk fun b => by rw [oBtf, oBt, hy b, sl b, dp b]
    --> c : pr i = 1;  h✝ : ¬par i = par j  ⊢ 0 = 0
    · rfl
    --> c : ¬pr i = 1;  h✝ : par i = par j
    --> ⊢ 0 = ∑ k ∈ range (i + 1 - bo i), oM i (bo i + k) * oBt j (bo i + k)
    · exact (szr fun k _ => by rw [m0 (by omega), zero_mul]).symm
    --> c : ¬pr i = 1;  h✝ : ¬par i = par j  ⊢ 0 = 0
    · rfl
  exact ⟨fun i j => by simp only [oEfff, oEff, oGf, oG, oG0f, oG0, mb], fun i j k => sk (ma j)⟩
def lc (u : Fin nb → ℝ) : Space → ℝ := fun x => ∑ p, u p * χ p x
@[fun_prop] theorem lc_t (u) : Trial (lc u) := by unfold lc; /-> ⊢ Trial fun x => ∑ p, u p * χ (↑p) x -/ exact Trial.sum _ fun p _ => (χ_t _).const_mul _
def yv (f : Space → ℝ) : Fin nb → ℝ := fun p => ip (χ p) f
theorem ip_lc (u) {f} (hf : Rapid f) : ip (lc u) f = u ⬝ᵥ yv f := ip_sum _ _ (fun _ => χ_r _) hf
theorem opM_lc (o u) {f} (hf : Trial f) : opM o (lc u) f = ∑ p, u p * opM o (χ p) f := by
  unfold opM; split_ifs
  --> h✝ : o < 12
  --> ⊢ ∫ (x : Space), VV o x * (lc u x * f x) = ∑ x, u x * ∫ (x_1 : Space), VV o x_1 * (χ (↑x) x_1 * f x_1)
  · have := ip_lc u (f := fun x => VV o x * f x) (by fun_prop)
    --> this : (ip (lc u) fun x => VV o x * f x) = u ⬝ᵥ yv fun x => VV o x * f x
    simpa only [ip, yv, dotProduct, mul_left_comm _ (VV o _)] using this
  --> h✝¹ : ¬o < 12;  h✝ : o = 12  ⊢ ip (lc u) f = ∑ x, u x * ip (χ ↑x) f
  · exact ip_lc u hf.rapid
  --> h✝¹ : ¬o < 12;  h✝ : ¬o = 12  ⊢ TT (lc u) f = ∑ x, u x * TT (χ ↑x) f
  · exact form₁_sum (Weight.const 0) _ _ (fun _ _ => χ_t _) hf
theorem opM_lin (o) {f g h} (hf : Trial f) (hg : Trial g) (hh : Trial h) : opM o (fun x => f x + g x) h = opM o f h + opM o g h := by
  unfold opM; split_ifs
  --> h✝ : o < 12
  --> ⊢ ∫ (x : Space), VV o x * ((fun x => f x + g x) x * h x) = (∫ (x : Space), VV o x * (f x * h x)) + ∫ (x : Space), VV o x * (g x * h x)
  · simp only [add_mul, mul_add]; /-> ⊢ ∫ (x : Space), VV o x * (f x * h x) + VV o x * (g x * h x) = … -/ exact integral_add (by fun_prop) (by fun_prop)
  --> h✝¹ : ¬o < 12;  h✝ : o = 12  ⊢ ip (fun x => f x + g x) h = ip f h + ip g h
  · simp only [ip, add_mul]; /-> ⊢ ∫ (x : Space), f x * h x + g x * h x = (∫ (x : Space), f x * h x) + ∫ (x : Space), g x * h x -/ exact integral_add (by fun_prop) (by fun_prop)
  --> h✝¹ : ¬o < 12;  h✝ : ¬o = 12  ⊢ TT (fun x => f x + g x) h = TT f h + TT g h
  · exact form₁_add (Weight.const 0) hf hg hh
theorem opM_sq (o) {f g} (hf : Trial f) (hg : Trial g) : opM o (fun x => f x + g x) (fun x => f x + g x) = opM o f f + 2 * opM o f g + opM o g g := by
  rw [opM_lin o hf hg (hf.add hg), opM_comm o f, opM_comm o g, opM_lin o hf hg hf, opM_lin o hf hg hg, opM_comm o g f]; /-> ⊢ opM o f f + opM o f g + (opM o f g + opM o g g) = opM o f f + 2 * opM o f g + opM o g g -/ ring
section
variable (hH : Harm.Facts) (hM : Mol.Facts)
include hH hM
theorem wM_sym (o) : (tM (wM o))ᵀ = tM (wM o) := by
  ext i j; /-> i j : Fin nb  ⊢ (tM (wM o))ᵀ i j = tM (wM o) i j -/ simp [wM_eq hH hM, opM_comm o (χ i)]
theorem opM_χ (o u) (p : Fin nb) : opM o (χ p) (lc u) = (tM (wM o) *ᵥ u) p := by
  rw [opM_comm, opM_lc o u (χ_t _)]
  --> ⊢ ∑ p_1, u p_1 * opM o (χ ↑p_1) (χ ↑p) = (tM (wM o) *ᵥ u) p
  simp [mulVec, dotProduct, wM_eq hH hM, opM_comm o (χ p), mul_comm]
theorem opM_QF (o u) : opM o (lc u) (lc u) = QF (tM (wM o)) u := by
  rw [opM_lc o u (lc_t _)]; simp only [opM_χ hH hM]; /-> ⊢ ∑ x, u x * (tM (wM o) *ᵥ u) x = QF (tM (wM o)) u -/ rfl
theorem yv_add (u) {g} (hg : Trial g) : yv (fun x => lc u x + g x) = tM sM *ᵥ u + yv g := by
  ext p
  --> p : Fin nb  ⊢ yv (fun x => lc u x + g x) p = (tM sM *ᵥ u + yv g) p
  show opM 12 _ _ = (tM (wM 12) *ᵥ u) p + opM 12 _ _
  --> ⊢ (opM 12 (χ ↑p) fun x => lc u x + g x) = (tM (wM 12) *ᵥ u) p + opM 12 (χ ↑p) g
  rw [opM_comm, opM_lin 12 (lc_t _) hg (χ_t _), opM_comm 12 g, opM_comm 12 (lc u), opM_χ hH hM]
theorem kin_res (hC : Cru.Facts) (h : One.Facts) (u) {g} (hg : Trial g) :
    QF (tM oP) (tM oD *ᵥ u + (tM sM *ᵥ u + yv g)) ≤ QF (tM oTb) u + 2 * oTk * opM 13 (lc u) g + (∑ o ∈ Finset.range (6), kE (o+6)) * opM 13 g g := by
  let w (o : ℕ) : Fin nb → ℝ := fun p => if fA p = o then oTk / kE (o+6) * u p else 0
  have A6 (p : Fin nb) : fA p ∈ range 6 := mem_range.2 (hM.1.2 p p.2).2.2.2.1
  have E (p : Fin nb) := (h.1.2.2.2 _ (mem_range.1 (A6 p))).2.1
  --> E : ∀ (p : Fin nb), 0 < kE (fA ↑p + 6)
  have k (o) (ho : o < 6) : QF (tM (kEmb (o+6))) (tM oD *ᵥ u + (tM sM *ᵥ u + yv g)) ≤ kE (o+6) * QF (tM (wM 13)) (w o) + 2 * (kE (o+6) * opM 13 (lc (w o)) g) + kE (o+6) * opM 13 g g := by
    have := crude hH hM hC (a := o+6) (by omega) ((lc_t (w o)).add hg)
    --> this : (quad nb (kEmb (o + 6)) fun p => ip (χ p) fun x => lc (w o) x + g x) ≤ (kE (o + 6) * TT (fun x => lc (w o) x + g x) fun x => lc (w o) x + g x) - ∫ (x : Space), vv (o + 6) ‖x - Xn ((o + 6) % 6)‖ * (lc (w o) x + g x) ^ 2
    have z (r) : vv (o+6) r = 0 := by simp [vv, vn, (h.1.2.2.2 o ho).2.2]
    simp only [z, zero_mul, integral_zero, quad_QF] at this
    --> this : (QF (tM (kEmb (o + 6))) fun i => ip (χ ↑i) fun x => lc (w o) x + g x) ≤ … - 0
    change QF _ (yv _) ≤ _ * opM 13 _ _ - _ at this
    --> this : QF (tM (kEmb (o + 6))) (yv fun x => lc (w o) x + g x) ≤ (kE (o + 6) * opM 13 (fun x => lc (w o) x + g x) fun x => lc (w o) x + g x) - 0
    rw [yv_add hH hM _ hg, opM_sq _ (lc_t _) hg, opM_QF hH hM] at this
    --> this : QF (tM (kEmb (o + 6))) (tM sM *ᵥ w o + yv g) ≤ kE (o + 6) * (QF (tM (wM 13)) (w o) + 2 * opM 13 (lc (w o)) g + opM 13 g g) - 0
    refine le_trans (le_of_eq ?_) (this.trans_eq (by ring))
    --> ⊢ QF (tM (kEmb (o + 6))) (tM oD *ᵥ u + (tM sM *ᵥ u + yv g)) = QF (tM (kEmb (o + 6))) (tM sM *ᵥ w o + yv g)
    have e (p : Fin nb) (c : fA p = o) : (tM oD *ᵥ u + (tM sM *ᵥ u + yv g)) p = (tM sM *ᵥ w o + yv g) p := by
      simp only [Pi.add_apply, ← add_assoc, mulVec, dotProduct, ← sum_add_distrib, tM_ap, oD, c, w]
      --> ⊢ ∑ x, (((if fA ↑x = o then oTk / kE (o + 6) * sM ↑p ↑x else 0) - sM ↑p ↑x) * u x + sM ↑p ↑x * u x) + yv g p = (∑ i, sM ↑p ↑i * if fA ↑i = o then oTk / kE (o + 6) * u i else 0) + yv g p
      congr 1; refine sum_congr rfl fun q _ => ?_; /-> q : Fin nb;  x✝ : q ∈ univ  ⊢ ((if fA ↑q = o then oTk / kE (o + 6) * sM ↑p ↑q else 0) - sM ↑p ↑q) * u q + sM ↑p ↑q * u q = sM ↑p ↑q * if fA ↑q = o then oTk / kE (o + 6) * u q else 0 -/ split <;> ring
    generalize tM oD *ᵥ u + (tM sM *ᵥ u + yv g) = X at e ⊢
    --> X : Fin nb → ℝ;  e : ∀ (p : Fin nb), fA ↑p = o → X p = (tM sM *ᵥ w o + yv g) p
    --> ⊢ QF (tM (kEmb (o + 6))) X = QF (tM (kEmb (o + 6))) (tM sM *ᵥ w o + yv g)
    generalize tM sM *ᵥ w o + yv g = Y at e ⊢
    --> Y : Fin nb → ℝ;  e : ∀ (p : Fin nb), fA ↑p = o → X p = Y p
    --> ⊢ QF (tM (kEmb (o + 6))) X = QF (tM (kEmb (o + 6))) Y
    simp only [QF, dotProduct, mulVec, mul_sum, tM_ap]
    --> ⊢ ∑ i, ∑ i_1, X i * (kEmb (o + 6) ↑i ↑i_1 * X i_1) = ∑ i, ∑ i_1, Y i * (kEmb (o + 6) ↑i ↑i_1 * Y i_1)
    refine sum_congr rfl fun p _ => sum_congr rfl fun q _ => ?_
    --> p : Fin nb;  x✝¹ : p ∈ univ;  q : Fin nb;  x✝ : q ∈ univ
    --> ⊢ X p * (kEmb (o + 6) ↑p ↑q * X q) = Y p * (kEmb (o + 6) ↑p ↑q * Y q)
    by_cases c : fA p = o ∧ fA q = o
    --> c : fA ↑p = o ∧ fA ↑q = o
    · rw [e p c.1, e q c.2]
    --> c : ¬(fA ↑p = o ∧ fA ↑q = o)
    suffices kEmb (o+6) p q = 0 by simp [this]
    rw [kEmb, show (o+6)%6 = o by omega]
    --> ⊢ (∑ l ∈ range (kL o), ∑ m ∈ range (2 * l + 1), if chO o l m ≤ ↑p ∧ ↑p < chO o l m + chN o l then if chO o l m ≤ ↑q ∧ ↑q < chO o l m + chN o l then kLam (o + 6) l (↑p - chO o l m) (↑q - chO o l m) else 0 else 0) = 0
    refine szr fun l hl => szr fun m hm => ?_
    --> l : ℕ;  hl : l < kL o;  m : ℕ;  hm : m < 2 * l + 1  ⊢ (if … then … else 0) = 0
    have k (p) (c : chO o l m ≤ p ∧ p < chO o l m + chN o l) : fA p = o := by
      obtain ⟨-, a, -, b, -⟩ := hC.2.2.1 o ho l hl m hm (p - chO o l m) (by omega)
      --> a : fS (chO o l m + (p - chO o l m)) = chS o l + (p - chO o l m)
      --> b : shA (chS o l + (p - chO o l m)) = o
      rw [Nat.add_sub_cancel' c.1] at a
      --> a : fS p = chS o l + (p - chO o l m)
      rw [fA, a, b]
    split_ifs with a b <;> first | rfl | exact (c ⟨k _ a, k _ b⟩).elim
  refine le_trans (le_of_eq ?_) ((slr k).trans_eq ?_)
  --> ⊢ … = ∑ i ∈ range 6, QF (tM (kEmb (i + 6))) (tM oD *ᵥ u + (tM sM *ᵥ u + yv g))
  · refine (QF_avg oPa _).trans ?_
    --> ⊢ QF (tM oPa) (tM oD *ᵥ u + (tM sM *ᵥ u + yv g)) = …
    generalize tM oD *ᵥ u + (tM sM *ᵥ u + yv g) = X
    --> X : Fin nb → ℝ  ⊢ QF (tM oPa) X = ∑ i ∈ range 6, QF (tM (kEmb (i + 6))) X
    simp only [QF, dotProduct, mulVec, tM_ap, oPa]; /-> ⊢ ∑ i, X i * ∑ i_1, (∑ o ∈ range 6, kEmb (o + 6) ↑i ↑i_1) * X i_1 = ∑ i ∈ range 6, ∑ i_1, X i_1 * ∑ i_2, kEmb (i + 6) ↑i_1 ↑i_2 * X i_2 -/ sums
  --> ⊢ ∑ i ∈ range 6, (kE (i + 6) * QF (tM (wM 13)) (w i) + 2 * (kE (i + 6) * opM 13 (lc (w i)) g) + kE (i + 6) * opM 13 g g) = …
  rw [sum_add_distrib, sum_add_distrib, ← sum_mul, ← mul_sum, mul_assoc 2]
  --> ⊢ ∑ x ∈ range 6, kE (x + 6) * QF (tM (wM 13)) (w x) + 2 * ∑ i ∈ range 6, kE (i + 6) * opM 13 (lc (w i)) g + (∑ i ∈ range 6, kE (i + 6)) * opM 13 g g = QF (tM oTb) u + 2 * (oTk * opM 13 (lc u) g) + …
  congr 2
  --> ⊢ ∑ x ∈ range 6, kE (x + 6) * QF (tM (wM 13)) (w x) = QF (tM oTb) u
  · simp only [QF, dotProduct, mulVec, tM_ap, mul_sum _ _ (kE _)]
    --> ⊢ ∑ x ∈ range 6, ∑ i, kE (x + 6) * (w x i * ∑ i_1, wM 13 ↑i ↑i_1 * w x i_1) = ∑ i, u i * ∑ i_1, oTb ↑i ↑i_1 * u i_1
    rw [sum_comm]; refine sum_congr rfl fun p _ => ?_
    --> p : Fin nb;  x✝ : p ∈ univ
    --> ⊢ ∑ x ∈ range 6, kE (x + 6) * (w x p * ∑ i, wM 13 ↑p ↑i * w x i) = u p * ∑ i, oTb ↑p ↑i * u i
    rw [sum_eq_single_of_mem _ (A6 p) fun o _ c => by simp [w, c.symm]]
    --> ⊢ kE (fA ↑p + 6) * (w (fA ↑p) p * ∑ i, wM 13 ↑p ↑i * w (fA ↑p) i) = u p * ∑ i, oTb ↑p ↑i * u i
    simp only [mul_sum, w, oTb, if_true]
    --> ⊢ ∑ i, kE (fA ↑p + 6) * (oTk / kE (fA ↑p + 6) * u p * (wM 13 ↑p ↑i * if fA ↑i = fA ↑p then oTk / kE (fA ↑p + 6) * u i else 0)) = ∑ i, u p * ((if fA ↑i = fA ↑p then oTk ^ 2 / kE (fA ↑p + 6) * wM 13 ↑p ↑i else 0) * u i)
    refine sum_congr rfl fun q _ => ?_
    --> q : Fin nb;  x✝ : q ∈ univ
    --> ⊢ kE (fA ↑p + 6) * (oTk / kE (fA ↑p + 6) * u p * (wM 13 ↑p ↑q * if fA ↑q = fA ↑p then oTk / kE (fA ↑p + 6) * u q else 0)) = u p * ((if fA ↑q = fA ↑p then oTk ^ 2 / kE (fA ↑p + 6) * wM 13 ↑p ↑q else 0) * u q)
    have := E p
    --> this : 0 < kE (fA ↑p + 6)
    split; field_simp; /-> h✝ : ¬fA ↑q = fA ↑p  ⊢ kE (fA ↑p + 6) * (oTk / kE (fA ↑p + 6) * u p * (wM 13 ↑p ↑q * 0)) = u p * (0 * u q) -/ simp
  --> ⊢ 2 * ∑ i ∈ range 6, kE (i + 6) * opM 13 (lc (w i)) g = 2 * (oTk * opM 13 (lc u) g)
  · simp only [opM_lc 13 _ hg, mul_sum]
    --> ⊢ ∑ x ∈ range 6, ∑ i, 2 * (kE (x + 6) * (w x i * opM 13 (χ ↑i) g)) = ∑ i, 2 * (oTk * (u i * opM 13 (χ ↑i) g))
    rw [sum_comm]; refine sum_congr rfl fun p _ => ?_
    --> p : Fin nb;  x✝ : p ∈ univ
    --> ⊢ ∑ x ∈ range 6, 2 * (kE (x + 6) * (w x p * opM 13 (χ ↑p) g)) = 2 * (oTk * (u p * opM 13 (χ ↑p) g))
    rw [sum_eq_single_of_mem _ (A6 p) fun o _ c => by simp [w, c.symm]]
    --> ⊢ 2 * (kE (fA ↑p + 6) * (w (fA ↑p) p * opM 13 (χ ↑p) g)) = 2 * (oTk * (u p * opM 13 (χ ↑p) g))
    have := E p
    --> this : 0 < kE (fA ↑p + 6)
    simp only [w, if_true]; /-> ⊢ 2 * (kE (fA ↑p + 6) * (oTk / kE (fA ↑p + 6) * u p * opM 13 (χ ↑p) g)) = 2 * (oTk * (u p * opM 13 (χ ↑p) g)) -/ field_simp
theorem pot_res (hB : Base.Facts) (h : One.Facts) {L : Mat} (hL : ∀ x, QF (tM sM) (Lᵀ *ᵥ x) ≤ x ⬝ᵥ x) (u) {g} (hg : Trial g) {o} (ho : o < 6) {t : ℝ} (ht : 0 < t) :
    0 ≤ ip g g - (L *ᵥ yv g) ⬝ᵥ (L *ᵥ yv g) ∧
    2 * opM o (lc u) g ≤ 2 * (L *ᵥ tM (wM o) *ᵥ u) ⬝ᵥ (L *ᵥ yv g) + 1 / t * (QF (tM (wM (o+6))) u - (L *ᵥ tM (wM o) *ᵥ u) ⬝ᵥ (L *ᵥ tM (wM o) *ᵥ u)) + t * (ip g g - (L *ᵥ yv g) ⬝ᵥ (L *ᵥ yv g)) := by
  have B : Bes univ fun i => lc (L i) := ⟨fun _ => (lc_t _).rapid, fun c => le_trans (le_of_eq (by
    --> c : Fin nb → ℝ
    --> ⊢ ∑ i, ∑ j, c i * ip ((fun i => lc (L i)) i) ((fun i => lc (L i)) j) * c j = QF (tM sM) (Lᵀ *ᵥ c)
    unfold lc
    --> ⊢ ∑ i, ∑ j, c i * ip ((fun i x => ∑ p, L i p * χ (↑p) x) i) ((fun i x => ∑ p, L i p * χ (↑p) x) j) * c j = QF (tM sM) (Lᵀ *ᵥ c)
    simp only [ip_ss _ _ _ _ (fun p : Fin nb => χ_r p) (fun p : Fin nb => χ_r p), QF, dotProduct, mulVec, transpose_apply, tM_ap, sM_eq hH hM (Fin.is_lt _) (Fin.is_lt _)]; sums)) ((hL c).trans_eq (by simp [dotProduct, sq]))⟩
  have P {f g} (hf : Rapid f) (hg : Rapid g) : perp univ (fun i => lc (L i)) f g = ip f g - (L *ᵥ yv f) ⬝ᵥ (L *ᵥ yv g) := by
    simp only [perp, ip_lc _ hf, ip_lc _ hg]; /-> ⊢ ip f g - ∑ x, L x ⬝ᵥ yv f * L x ⬝ᵥ yv g = ip f g - L *ᵥ yv f ⬝ᵥ L *ᵥ yv g -/ rfl
  refine ⟨P hg.rapid hg.rapid ▸ B.nn hg.rapid, ?_⟩
  --> ⊢ 2 * opM o (lc u) g ≤ 2 * L *ᵥ tM (wM o) *ᵥ u ⬝ᵥ L *ᵥ yv g + 1 / t * (QF (tM (wM (o + 6))) u - L *ᵥ tM (wM o) *ᵥ u ⬝ᵥ L *ᵥ tM (wM o) *ᵥ u) + t * (ip g g - L *ᵥ yv g ⬝ᵥ L *ᵥ yv g)
  have r : Rapid fun x => VV o x * lc u x := by fun_prop
  have q := B.quad r hg.rapid (-t)
  --> q : 0 ≤ perp univ (fun i => lc (L i)) g g * (-t * -t) + 2 * perp univ (fun i => lc (L i)) (fun x => VV o x * lc u x) g * -t + perp univ (fun i => lc (L i)) (fun x => VV o x * lc u x) fun x => VV o x * lc u x
  have e (g) : ip (fun x => VV o x * lc u x) g = opM o (lc u) g := by simp only [opM, if_pos (show o < 12 by omega), ip, mul_assoc]
  have y : yv (fun x => VV o x * lc u x) = tM (wM o) *ᵥ u := by
    ext p; /-> p : Fin nb  ⊢ yv (fun x => VV o x * lc u x) p = (tM (wM o) *ᵥ u) p -/ rw [yv, ip_comm, e, opM_comm, opM_χ hH hM]
  have n : ip (fun x => VV o x * lc u x) (fun x => VV o x * lc u x) ≤ QF (tM (wM (o+6))) u := by
    rw [← opM_QF hH hM, opM, if_pos (by omega)]
    --> ⊢ (ip (fun x => VV o x * lc u x) fun x => VV o x * lc u x) ≤ ∫ (x : Space), VV (o + 6) x * (lc u x * lc u x)
    refine integral_mono_ae (by fun_prop) (by fun_prop) ?_
    --> ⊢ (fun x => (fun x => VV o x * lc u x) x * (fun x => VV o x * lc u x) x) ≤ᵐ[volume] fun x => VV (o + 6) x * (lc u x * lc u x)
    filter_upwards [volume.ae_ne (Xn (o%6))] with x hx
    --> x : Space;  hx : x ≠ Xn (o % 6)
    --> ⊢ VV o x * lc u x * (VV o x * lc u x) ≤ VV (o + 6) x * (lc u x * lc u x)
    have := mesh_le hB (P := v2P o) (Minorant.add (.sum fun g _ => mbel (wc (o+6) g) (we_nn (o+6) g)) (.sum fun g _ => .sum fun k _ => mbel (-((if g = k then 1 else 2) * wc o g * wc o k)) (add_nonneg (we_nn o g) (we_nn o k))))
      (h.2.1 o ho) (norm_pos_iff.2 (sub_ne_zero.2 hx))
    --> this : 0 ≤ ∑ j ∈ range (wn (o + 6)), wc (o + 6) j * exp (-we (o + 6) j * ‖x - Xn (o % 6)‖ ^ 2) + ∑ j ∈ range (wn o), ∑ j_1 ∈ range (j + 1), -((if j = j_1 then 1 else 2) * wc o j * wc o j_1) * exp (-(we o j + we o j_1) * ‖x - Xn (o % 6)‖ ^ 2)
    have v : 0 ≤ VV (o+6) x + -(VV o x * VV o x) := by
      refine this.trans_eq ?_
      --> ⊢ ∑ j ∈ range (wn (o + 6)), wc (o + 6) j * exp (-we (o + 6) j * ‖x - Xn (o % 6)‖ ^ 2) + ∑ j ∈ range (wn o), ∑ j_1 ∈ range (j + 1), -((if j = j_1 then 1 else 2) * wc o j * wc o j_1) * exp (-(we o j + we o j_1) * ‖x - Xn (o % 6)‖ ^ 2) = VV (o + 6) x + -(VV o x * VV o x)
      simp only [VV, Vr, Nat.add_mod_right]; congr 1
      --> ⊢ … = -((∑ g ∈ range (wn o), wc o g * exp (-we o g * ‖x - Xn (o % 6)‖ ^ 2)) * ∑ g ∈ range (wn o), wc o g * exp (-we o g * ‖x - Xn (o % 6)‖ ^ 2))
      rw [sum_mul_sum, tri_sum _ _ fun _ _ => mul_comm ..]
      --> ⊢ … = -∑ i ∈ range (wn o), ∑ j ∈ range (i + 1), (if i = j then 1 else 2) * (wc o i * exp (-we o i * ‖x - Xn (o % 6)‖ ^ 2) * (wc o j * exp (-we o j * ‖x - Xn (o % 6)‖ ^ 2)))
      simp only [neg_add, add_mul, Real.exp_add]; /-> ⊢ ∑ x_1 ∈ range (wn o), ∑ x_2 ∈ range (x_1 + 1), -((if x_1 = x_2 then 1 else 2) * wc o x_1 * wc o x_2) * (exp (-we o x_1 * ‖x - Xn (o % 6)‖ ^ 2) * exp (-we o x_2 * ‖x - Xn (o % 6)‖ ^ 2)) = … -/ sums
    linarith [mul_nonneg v (mul_self_nonneg (lc u x))]
  rw [P r r, P r hg.rapid, P hg.rapid hg.rapid, y, e g] at q
  --> q : 0 ≤ (ip g g - L *ᵥ yv g ⬝ᵥ L *ᵥ yv g) * (-t * -t) + 2 * (opM o (lc u) g - L *ᵥ tM (wM o) *ᵥ u ⬝ᵥ L *ᵥ yv g) * -t + ((ip (fun x => VV o x * lc u x) fun x => VV o x * lc u x) - L *ᵥ tM (wM o) *ᵥ u ⬝ᵥ L *ᵥ tM (wM o) *ᵥ u)
  refine le_of_mul_le_mul_left ?_ ht
  --> ⊢ t * (2 * opM o (lc u) g) ≤ t * (… + …)
  rw [mul_add, mul_add, ← mul_assoc t (1/t), mul_one_div_cancel ht.ne']
  --> ⊢ t * (2 * opM o (lc u) g) ≤ t * (2 * L *ᵥ tM (wM o) *ᵥ u ⬝ᵥ L *ᵥ yv g) + 1 * … + t * (t * (ip g g - L *ᵥ yv g ⬝ᵥ L *ᵥ yv g))
  linarith
theorem one_body (hB : Base.Facts) (hC : Cru.Facts) (h : One.Facts) {f} (hf : Trial f) :
    quad nb oEff (fun p => ip (χ p) f) ≤ oTk * TT f f - ∑ o ∈ Finset.range (6), opM o f f := by
  have n0 := hM.1.1
  --> n0 : nb0 ≤ nb
  obtain ⟨⟨d0, w1, t1, ww⟩, -, c1, sp, c2, -⟩ := id h
  --> d0 : 0 < oDe;  w1 : ∑ o ∈ range 6, oW o ≤ 1;  t1 : ∑ o ∈ range 6, (kE o + kE (o + 6)) ≤ oTk
  --> ww : ∀ o < 6, 0 < oW o ∧ 0 < kE (o + 6) ∧ kK (o + 6) = 0
  --> c1 : psd nb fun i j => (if i = j then 1 else 0) - if i ≤ j then (if i = j then 1 else 2) * if par i = par j then ∑ k ∈ range (i + 1 - bo i), oL i (bo i + k) * oZ j (bo i + k) else 0 else 0
  --> sp : ∀ i < nb, bo i ≤ spO i ∧ spE i ≤ be i ∧ ∀ j < nb, spO i ≤ j ∧ j < spE i ∨ oLam i j = 0 ∧ oP i j = 0
  --> c2 : psd nb fun i j => (if i = j then 1 else 0) - if i ≤ j then (if i = j then 1 else 2) * if par i = par j then ∑ k ∈ range (i + 1 - bo i), if pr (bo i + k) ≠ 1 then 0 else oM i (bo i + k) * oMAf j (bo i + k) else 0 else 0
  simp only [fast_eq.2] at c2
  --> c2 : psd nb fun i j => (if i = j then 1 else 0) - if i ≤ j then (if i = j then 1 else 2) * if par i = par j then ∑ x ∈ range (i + 1 - bo i), oM i (bo i + x) * oMA j (bo i + x) else 0 else 0
  obtain ⟨sL, sLt⟩ := tri_sup n0 (A := oL) fun _ _ => rfl
  --> sL : Sup bo (fun x => x + 1) oL;  sLt : Sup (fun i => i) be fun i j => oL j i
  obtain ⟨sM2, -⟩ := tri_sup n0 (A := oM) fun _ _ => rfl
  --> sM2 : Sup bo (fun x => x + 1) oM
  have bS : Blk sM := wM_blk 12
  have S : (tM sM)ᵀ = tM sM := wM_sym hH hM 12
  have pp {i j} (hi : i < nb) (c : par i ≠ par j) : ¬(spO i ≤ j ∧ j < spE i) := by
    obtain ⟨a, b, -⟩ := sp i hi
    --> a : bo i ≤ spO i;  b : spE i ≤ be i
    unfold par at c; unfold bo at a; unfold be at b; /-> c : (if i < nb0 then 0 else 1) ≠ if j < nb0 then 0 else 1;  a : (if i < nb0 then 0 else nb0) ≤ spO i;  b : spE i ≤ if i < nb0 then nb0 else nb -/ split_ifs at a b c <;> omega
  have sLa : Sup spO spE oLam := ⟨fun i hi j hj c => (((sp i hi).2.2 j hj).resolve_left (pp hi c)).1, fun i hi => ⟨(sp i hi).2.1.trans (be_le n0 i), fun j hj => ((sp i hi).2.2 j hj).imp id And.left⟩⟩
  have sP : Sup spO spE oP := ⟨fun i hi j hj c => (((sp i hi).2.2 j hj).resolve_left (pp hi c)).2, fun i hi => ⟨(sp i hi).2.1.trans (be_le n0 i), fun j hj => ((sp i hi).2.2 j hj).imp id And.right⟩⟩
  have bD : Blk oD := fun i hi j hj c => by simp [oD, bS i hi j hj c]
  have b1 : Blk oH1 := fun i hi j hj c => by simp [oH1, vZ, c.symm]
  have b2 : Blk oH2 := fun i hi j hj c => by simp [oH2, oZ, c.symm, b1 i hi j hj c]
  have b3 : Blk oBt := fun i hi j hj c => by simp [oBt, oHY, oSL, oDP, c]
  have b4 : Blk oB2 := fun i hi j hj c => by simp [oB2, oHY, oSL, oHX, c.symm]
  have b5 : Blk oA0 := fun i hi j hj c => by simp [oA0, oA1, oA2, oTb, vM, vG, vG0, c, c.symm, wM_blk _ i hi j hj c]
  have bA : Blk oA := fun i hi j hj c => by simp [oA, b5 i hi j hj c, b5 j hj i hi c.symm]
  have yL : (tM oLam)ᵀ = tM oLam := avg_sym oLa
  have yP : (tM oP)ᵀ = tM oP := avg_sym oPa
  have yA : (tM oA)ᵀ = tM oA := avg_sym oA0
  have yD : (tM oD)ᵀ = tM oD := by
    ext i j; have : sM j i = sM i j := congrFun₂ S i j
    --> i j : Fin nb  ⊢ (tM oD)ᵀ i j = tM oD i j
    by_cases c : fA i = fA j; simp [oD, this, c]; /-> c : ¬fA ↑i = fA ↑j -/ simp [oD, this, c, Ne.symm c]
  have eZ : tM oZ = tM oL * tM sM := S ▸ mm_eq sL bS
  have eX : tM oX = (tM oL)ᵀ * tM oL := low_sym (mm_eq sLt sLt.1)
  have eV (o) : tM (vZ o) = tM (wM o) * (tM oL)ᵀ := mm_eq' sL (wM_blk o)
  have bV (o) : Blk (vZ o) := (mm_blk bo (·+1) oL (vM o)).t
  have eG (o) : tM (vG o) = tM (vZ o) * (tM (vZ o))ᵀ := low_sym (mm_eq ((bV o).sup n0) (bV o))
  have eSL : tM oSL = tM sM * (tM oLam)ᵀ := mm_eq' sLa bS
  have eDP : tM oDP = tM oD * (tM oP)ᵀ := mm_eq' sP bD
  have eHX : tM oHX = tM oH1 * tM oL := mm_eq' sLt b1
  have eHY : tM oHY = (tM oH1 - oDe • (tM oZ)ᵀ) * tM oL := mm_eq' sLt b2
  have eA1 : tM oA1 = (tM oHY + tM oHX - tM oSL) * (tM sM)ᵀ := mm_eq (b4.sup n0) bS
  have eA2 : tM oA2 = tM oDP * (tM oD)ᵀ := mm_eq ((mm_blk spO spE oP oD).t.sup n0) bD
  have eMA : tM oMA = tM oM * tM oA := yA ▸ mm_eq sM2 bA
  have eMB : tM oMB = tM oBt * (tM oM)ᵀ := mm_eq' sM2 b3
  have bMB : Blk oMB := (mm_blk bo (·+1) oM oBt).t
  have eGG : tM oG = tM oMB * (tM oMB)ᵀ := low_sym (mm_eq (bMB.sup n0) bMB)
  have k1 := chk_le (F := mm bo (·+1) oL oZ) c1 S (eZ ▸ mm_eq sL (B := oZ) (mm_blk bo (·+1) oL sM))
  --> k1 : ∀ (x : Fin nb → ℝ), QF (tM sM) ((tM oL)ᵀ *ᵥ x) ≤ x ⬝ᵥ x
  have k2 := chk_le (F := mm bo (·+1) oM oMA) c2 yA (eMA ▸ mm_eq sM2 (B := oMA) (mm_blk bo (·+1) oM oA))
  --> k2 : ∀ (x : Fin nb → ℝ), QF (tM oA) ((tM oM)ᵀ *ᵥ x) ≤ x ⬝ᵥ x
  have dS {M : Mat} (s : Mᵀ = M) (x y) : x ⬝ᵥ M *ᵥ y = (M *ᵥ x) ⬝ᵥ y := by rw [← dTr, s]
  obtain ⟨u, hu⟩ : ∃ u, QF (tM oG) (yv f) ≤ 2 * (u ⬝ᵥ (tM oHY - tM oSL + tM oDP) *ᵥ yv f) - QF (tM oA0) u := by
    refine ⟨(tM oM)ᵀ *ᵥ (tM oMB)ᵀ *ᵥ yv f, ?_⟩
    --> ⊢ QF (tM oG) (yv f) ≤ 2 * (tM oM)ᵀ *ᵥ (tM oMB)ᵀ *ᵥ yv f ⬝ᵥ (tM oHY - tM oSL + tM oDP) *ᵥ yv f - QF (tM oA0) ((tM oM)ᵀ *ᵥ (tM oMB)ᵀ *ᵥ yv f)
    have := (QF_avg oA0 _).symm.le.trans (k2 ((tM oMB)ᵀ *ᵥ yv f))
    --> this : QF (tM oA0) ((tM oM)ᵀ *ᵥ (tM oMB)ᵀ *ᵥ yv f) ≤ (tM oMB)ᵀ *ᵥ yv f ⬝ᵥ (tM oMB)ᵀ *ᵥ yv f
    have e1 : QF (tM oG) (yv f) = ((tM oMB)ᵀ *ᵥ yv f) ⬝ᵥ (tM oMB)ᵀ *ᵥ yv f := by rw [← dTr, eGG]; /-> ⊢ QF (tM oMB * (tM oMB)ᵀ) (yv f) = yv f ⬝ᵥ (tM oMB)ᵀᵀ *ᵥ (tM oMB)ᵀ *ᵥ yv f -/ simp [QF]
    have e2 : tM oM *ᵥ (tM oHY - tM oSL + tM oDP) *ᵥ yv f = (tM oMB)ᵀ *ᵥ yv f := by rw [eMB, transpose_mul, mulVec_mulVec]; /-> ⊢ (tM oM * (tM oHY - tM oSL + tM oDP)) *ᵥ yv f = ((tM oM)ᵀᵀ * (tM oBt)ᵀ) *ᵥ yv f -/ rfl
    rw [← dTr, transpose_transpose, e2]; /-> ⊢ QF (tM oG) (yv f) ≤ 2 * (tM oMB)ᵀ *ᵥ yv f ⬝ᵥ (tM oMB)ᵀ *ᵥ yv f - QF (tM oA0) ((tM oM)ᵀ *ᵥ (tM oMB)ᵀ *ᵥ yv f) -/ linarith
  obtain ⟨g, hg, e⟩ : ∃ g, Trial g ∧ f = fun x => lc u x + g x := ⟨fun x => f x - lc u x, by fun_prop, by simp⟩
  have ey : yv f = tM sM *ᵥ u + yv g := e ▸ yv_add hH hM u hg
  have eo (o) : opM o f f = QF (tM (wM o)) u + 2 * opM o (lc u) g + opM o g g := by rw [e, opM_sq o (lc_t u) hg, opM_QF hH hM]
  have K := kin_res hH hM hC h u hg
  --> K : QF (tM oP) (tM oD *ᵥ u + (tM sM *ᵥ u + yv g)) ≤ QF (tM oTb) u + 2 * oTk * opM 13 (lc u) g + (∑ o ∈ range 6, kE (o + 6)) * opM 13 g g
  rw [← ey] at K
  --> K : QF (tM oP) (tM oD *ᵥ u + yv f) ≤ …
  have N := (pot_res hH hM hB h k1 u hg (o := 0) (by omega) one_pos).1
  --> N : 0 ≤ ip g g - tM oL *ᵥ yv g ⬝ᵥ tM oL *ᵥ yv g
  have R (o) (ho : o < 6) : opM o f f + QF (tM (kEmb o)) (yv g) ≤ QF (tM (vM o) + (1 / (oDe * oW o)) • (tM (wM (o+6)) - tM (vG o))) u + 2 * (u ⬝ᵥ tM (vZ o) *ᵥ tM oL *ᵥ yv g)
      + oW o * (oDe * (ip g g - (tM oL *ᵥ yv g) ⬝ᵥ (tM oL *ᵥ yv g))) + kE o * opM 13 g g + kK o * ip g g := by
    have a := (pot_res hH hM hB h k1 u hg ho (mul_pos d0 (ww o ho).1)).2
    --> a : 2 * opM o (lc u) g ≤ 2 * tM oL *ᵥ tM (wM o) *ᵥ u ⬝ᵥ tM oL *ᵥ yv g + 1 / (oDe * oW o) * (QF (tM (wM (o + 6))) u - tM oL *ᵥ tM (wM o) *ᵥ u ⬝ᵥ tM oL *ᵥ tM (wM o) *ᵥ u) + oDe * oW o * (ip g g - tM oL *ᵥ yv g ⬝ᵥ tM oL *ᵥ yv g)
    have b := crude hH hM hC (a := o) (by omega) hg
    --> b : (quad nb (kEmb o) fun p => ip (χ p) g) ≤ kE o * TT g g - ∫ (x : Space), vv o ‖x - Xn (o % 6)‖ * g x ^ 2
    have c : ∫ x, vv o ‖x - Xn (o%6)‖ * g x^2 = opM o g g - kK o * ip g g := by
      rw [opM, if_pos (by omega), ip, ← integral_const_mul, ← integral_sub (by fun_prop) (by fun_prop)]
      --> ⊢ ∫ (x : Space), vv o ‖x - Xn (o % 6)‖ * g x ^ 2 = ∫ (a : Space), VV o a * (g a * g a) - kK o * (g a * g a)
      simp only [vv, vn, if_pos ho, VV, Vr, sub_mul, sq (g _)]
    rw [c, quad_QF] at b
    --> b : (QF (tM (kEmb o)) fun i => ip (χ ↑i) g) ≤ kE o * TT g g - (opM o g g - kK o * ip g g)
    change QF _ (yv g) ≤ _ * opM 13 g g - _ at b
    --> b : QF (tM (kEmb o)) (yv g) ≤ kE o * opM 13 g g - (opM o g g - kK o * ip g g)
    have z (y) : u ⬝ᵥ tM (vZ o) *ᵥ y = (tM oL *ᵥ tM (wM o) *ᵥ u) ⬝ᵥ y := by rw [eV, ← mulVec_mulVec, dS (wM_sym hH hM o), dTr]
    have z2 : (tM (vZ o))ᵀ = tM oL * tM (wM o) := by simp [eV, wM_sym hH hM]
    rw [eo, show vM o = wM o from rfl]
    --> ⊢ QF (tM (wM o)) u + 2 * opM o (lc u) g + opM o g g + QF (tM (kEmb o)) (yv g) ≤ QF (tM (wM o) + …) u + 2 * u ⬝ᵥ tM (vZ o) *ᵥ tM oL *ᵥ yv g + … + kE o * opM 13 g g + kK o * ip g g
    simp only [QF, add_mulVec, smul_mulVec, sub_mulVec, dotProduct_add, dotProduct_smul, dotProduct_sub, smul_eq_mul, eG, z2, ← mulVec_mulVec, z] at a b ⊢
    --> a : 2 * opM o (lc u) g ≤ … + 1 / (oDe * oW o) * (u ⬝ᵥ tM (wM (o + 6)) *ᵥ u - …) + …
    --> b : yv g ⬝ᵥ tM (kEmb o) *ᵥ yv g ≤ kE o * opM 13 g g - (opM o g g - kK o * ip g g)
    --> ⊢ u ⬝ᵥ tM (wM o) *ᵥ u + 2 * opM o (lc u) g + opM o g g + yv g ⬝ᵥ tM (kEmb o) *ᵥ yv g ≤ u ⬝ᵥ tM (wM o) *ᵥ u + 1 / (oDe * oW o) * (u ⬝ᵥ tM (wM (o + 6)) *ᵥ u - tM oL *ᵥ tM (wM o) *ᵥ u ⬝ᵥ tM oL *ᵥ tM (wM o) *ᵥ u) + 2 * tM oL *ᵥ tM (wM o) *ᵥ u ⬝ᵥ tM oL *ᵥ yv g + … + kE o * opM 13 g g + kK o * ip g g
    linarith
  have R := slr R
  --> R : ∑ i ∈ range 6, (opM i f f + QF (tM (kEmb i)) (yv g)) ≤ ∑ i ∈ range 6, (QF (tM (vM i) + (1 / (oDe * oW i)) • (tM (wM (i + 6)) - tM (vG i))) u + 2 * u ⬝ᵥ tM (vZ i) *ᵥ tM oL *ᵥ yv g + oW i * … + kE i * opM 13 g g + kK i * ip g g)
  simp only [sum_add_distrib, ← sum_mul, ← mul_sum] at R
  --> R : ∑ x ∈ range 6, opM x f f + ∑ x ∈ range 6, QF (tM (kEmb x)) (yv g) ≤ ∑ x ∈ range 6, QF (tM (vM x) + (1 / (oDe * oW x)) • (tM (wM (x + 6)) - tM (vG x))) u + 2 * ∑ i ∈ range 6, u ⬝ᵥ tM (vZ i) *ᵥ tM oL *ᵥ yv g + (∑ i ∈ range 6, oW i) * … + (∑ i ∈ range 6, kE i) * opM 13 g g + (∑ i ∈ range 6, kK i) * ip g g
  have qs (M : ℕ → Mat) (x) : ∑ o ∈ Finset.range (6), QF (M o) x = QF (∑ o ∈ Finset.range (6), M o) x := by simp only [QF, sum_mulVec, dotProduct_sum]
  have r1 : ∑ o ∈ Finset.range (6), QF (tM (kEmb o)) (yv g) = QF (tM oLam) (yv g) := by
    rw [qs]; refine .trans ?_ (QF_avg oLa _).symm
    --> ⊢ QF (∑ o ∈ range 6, tM (kEmb o)) (yv g) = QF (tM oLa) (yv g)
    congr 1
  have r2 : ∑ o ∈ Finset.range (6), u ⬝ᵥ tM (vZ o) *ᵥ tM oL *ᵥ yv g = -(u ⬝ᵥ tM oH1 *ᵥ tM oL *ᵥ yv g) := by
    rw [show tM oH1 = -∑ o ∈ Finset.range (6), tM (vZ o) by ext; /-> i✝ j✝ : Fin nb  ⊢ tM oH1 i✝ j✝ = (-∑ o ∈ range 6, tM (vZ o)) i✝ j✝ -/ simp [oH1, Matrix.sum_apply]]
    --> ⊢ ∑ o ∈ range 6, u ⬝ᵥ tM (vZ o) *ᵥ tM oL *ᵥ yv g = -(u ⬝ᵥ (-∑ o ∈ range 6, tM (vZ o)) *ᵥ tM oL *ᵥ yv g)
    simp only [neg_mulVec, dotProduct_neg, neg_neg, sum_mulVec, dotProduct_sum]
  have r3 : tM oA0 = tM oA1 - tM (upt oA2) + tM oTb - oTk • tM (wM 13) + ∑ o ∈ Finset.range (6), (tM (vM o) + (1 / (oDe * oW o)) • (tM (wM (o+6)) - tM (vG o))) := by
    ext; simp only [Matrix.add_apply, Matrix.sum_apply]; /-> i✝ j✝ : Fin nb  ⊢ tM oA0 i✝ j✝ = (tM oA1 - tM (upt oA2) + tM oTb - oTk • tM (wM 13)) i✝ j✝ + ∑ c ∈ range 6, (tM (vM c) i✝ j✝ + ((1 / (oDe * oW c)) • (tM (wM (c + 6)) - tM (vG c))) i✝ j✝) -/ rfl
  rw [r1, r2, qs] at R
  --> R : ∑ x ∈ range 6, opM x f f + QF (tM oLam) (yv g) ≤ QF (∑ o ∈ range 6, (tM (vM o) + (1 / (oDe * oW o)) • (tM (wM (o + 6)) - tM (vG o)))) u + 2 * -(u ⬝ᵥ tM oH1 *ᵥ tM oL *ᵥ yv g) + … + (∑ i ∈ range 6, kE i) * opM 13 g g + (∑ i ∈ range 6, kK i) * ip g g
  rw [r3] at hu
  --> hu : QF (tM oG) (yv f) ≤ … - QF (tM oA1 - tM (upt oA2) + tM oTb - oTk • tM (wM 13) + ∑ o ∈ range 6, (tM (vM o) + (1 / (oDe * oW o)) • (tM (wM (o + 6)) - tM (vG o)))) u
  generalize (∑ o ∈ Finset.range (6), (tM (vM o) + (1 / (oDe * oW o)) • (tM (wM (o+6)) - tM (vG o)))) = RR at R hu
  --> RR : Mat
  --> R : … ≤ QF RR u + 2 * -(u ⬝ᵥ tM oH1 *ᵥ tM oL *ᵥ yv g) + … + (∑ i ∈ range 6, kE i) * opM 13 g g + (∑ i ∈ range 6, kK i) * ip g g
  --> hu : QF (tM oG) (yv f) ≤ … - QF (… + RR) u
  have r4 := QF_upt (F := oA2) (by simp [eA2, eDP, yP, yD, Matrix.mul_assoc]) u
  --> r4 : QF (tM (upt oA2)) u = QF (tM oA2) u
  have T0 : 0 ≤ opM 13 g g := by show 0 ≤ TT g g; rw [TT_self hg]; unfold gradSq; /-> ⊢ 0 ≤ (∫ (x : Space), ∑ k, pd (unit k) g x ^ 2) / 2 -/ positivity
  have m1 := mul_le_mul_of_nonneg_right t1 T0
  --> m1 : (∑ o ∈ range 6, (kE o + kE (o + 6))) * opM 13 g g ≤ oTk * opM 13 g g
  have m2 := mul_le_mul_of_nonneg_right w1 (mul_nonneg d0.le N)
  --> m2 : (∑ o ∈ range 6, oW o) * (oDe * (ip g g - tM oL *ᵥ yv g ⬝ᵥ tM oL *ᵥ yv g)) ≤ 1 * (oDe * (ip g g - tM oL *ᵥ yv g ⬝ᵥ tM oL *ᵥ yv g))
  rw [sum_add_distrib] at m1
  --> m1 : (∑ x ∈ range 6, kE x + ∑ x ∈ range 6, kE (x + 6)) * opM 13 g g ≤ oTk * opM 13 g g
  rw [show ∑ o ∈ Finset.range (6), kK o = -oDe by simp [oDe]] at R
  --> R : … ≤ … + -oDe * ip g g
  rw [quad_QF]
  --> ⊢ (QF (tM oEff) fun i => ip (χ ↑i) f) ≤ oTk * TT f f - ∑ o ∈ range 6, opM o f f
  change QF (tM oLam + tM oP + oDe • tM oX + tM oG) (yv f) ≤ _ * opM 13 f f - _
  --> ⊢ QF (tM oLam + tM oP + oDe • tM oX + tM oG) (yv f) ≤ oTk * opM 13 f f - ∑ o ∈ range 6, opM o f f
  rw [eo 13]
  --> ⊢ … ≤ oTk * (QF (tM (wM 13)) u + 2 * opM 13 (lc u) g + opM 13 g g) - ∑ o ∈ range 6, opM o f f
  have s1 := (dS yP (yv f) (tM oD *ᵥ u)).trans (dotProduct_comm _ _)
  --> s1 : yv f ⬝ᵥ tM oP *ᵥ tM oD *ᵥ u = tM oD *ᵥ u ⬝ᵥ tM oP *ᵥ yv f
  have s2 := (dS yL (yv g) (tM sM *ᵥ u)).trans (dotProduct_comm _ _)
  --> s2 : yv g ⬝ᵥ tM oLam *ᵥ tM sM *ᵥ u = tM sM *ᵥ u ⬝ᵥ tM oLam *ᵥ yv g
  have s3 := congrArg (oDe * ·) <| dotProduct_comm (tM oL *ᵥ yv g) (tM oL *ᵥ tM sM *ᵥ u)
  --> s3 : oDe * tM oL *ᵥ yv g ⬝ᵥ tM oL *ᵥ tM sM *ᵥ u = oDe * tM oL *ᵥ tM sM *ᵥ u ⬝ᵥ tM oL *ᵥ yv g
  simp only [QF, ey, eA1, eA2, eHY, eHX, eSL, eDP, eZ, eX, transpose_mul, S, yL, yP, yD, add_mulVec, smul_mulVec, sub_mulVec, mulVec_add, dotProduct_add, add_dotProduct, dotProduct_smul, dotProduct_sub, smul_eq_mul, ← mulVec_mulVec, dTr, dS S u, dS yD u] at R hu K r4 s1 ⊢
  --> R : ∑ x ∈ range 6, opM x f f + yv g ⬝ᵥ tM oLam *ᵥ yv g ≤ u ⬝ᵥ RR *ᵥ u + 2 * -(u ⬝ᵥ tM oH1 *ᵥ tM oL *ᵥ yv g) + … + (∑ i ∈ range 6, kE i) * opM 13 g g + -oDe * ip g g
  --> K : tM oD *ᵥ u ⬝ᵥ tM oP *ᵥ tM oD *ᵥ u + (tM sM *ᵥ u ⬝ᵥ tM oP *ᵥ tM oD *ᵥ u + yv g ⬝ᵥ tM oP *ᵥ tM oD *ᵥ u) + (tM oD *ᵥ u ⬝ᵥ tM oP *ᵥ tM sM *ᵥ u + (tM sM *ᵥ u ⬝ᵥ tM oP *ᵥ tM sM *ᵥ u + yv g ⬝ᵥ tM oP *ᵥ tM sM *ᵥ u) + (tM oD *ᵥ u ⬝ᵥ tM oP *ᵥ yv g + (tM sM *ᵥ u ⬝ᵥ tM oP *ᵥ yv g + yv g ⬝ᵥ tM oP *ᵥ yv g))) ≤ u ⬝ᵥ tM oTb *ᵥ u + 2 * oTk * opM 13 (lc u) g + …
  --> r4 : u ⬝ᵥ tM (upt oA2) *ᵥ u = tM oD *ᵥ u ⬝ᵥ tM oP *ᵥ tM oD *ᵥ u
  --> s1 : tM sM *ᵥ u ⬝ᵥ tM oP *ᵥ tM oD *ᵥ u + yv g ⬝ᵥ tM oP *ᵥ tM oD *ᵥ u = tM oD *ᵥ u ⬝ᵥ tM oP *ᵥ tM sM *ᵥ u + tM oD *ᵥ u ⬝ᵥ tM oP *ᵥ yv g
  --> ⊢ (long)
  linarith
end
end W
end
end

-- Module Many
section
set_option maxHeartbeats 800000
noncomputable section
namespace W
open QM Finset Numerics
open Real (exp)
open QM.Fock
structure St (ψ : Config 24 → ℝ) : Prop where
  t : Test ψ
  p : Pauli 12 ψ
  n : ∫ x, ψ x ^ 2 = 1
notation "Orb" => Space → ℝ
def g1 (ψ : Config 24 → ℝ) (f h : Orb) : ℝ := ∑ s ∈ Finset.range (2), inner ℝ (destroy s f (embed 12 ψ)) (destroy s h (embed 12 ψ))
inductive Lin {ι : Type} (P : ι → Prop) : ((ι → ι → ℝ) → ℝ) → Prop
  | ev (i j) : P i → P j → Lin P fun G => G i j
  | zero : Lin P fun _ => 0
  | add {F H} : Lin P F → Lin P H → Lin P fun G => F G + H G
  | mul {F} (c : ℝ) : Lin P F → Lin P fun G => c * F G
theorem Lin.sum {ι : Type} {P : ι → Prop} {n : ℕ} {F : ℕ → _} (h : ∀ i < n, Lin P (F i)) : Lin P fun G => ∑ i ∈ Finset.range (n), F i G := by
  induction n with
  --> h : ∀ i < 0, Lin P (F i)  ⊢ Lin P fun G => ∑ i ∈ range 0, F i G
  | zero => exact .zero
  --> ih : (∀ i < n, Lin P (F i)) → Lin P fun G => ∑ i ∈ range n, F i G;  h : ∀ i < n + 1, Lin P (F i)
  --> ⊢ Lin P fun G => ∑ i ∈ range (n + 1), F i G
  | succ n ih => simp only [sum_range_succ]; /-> ⊢ Lin P fun G => ∑ i ∈ range n, F i G + F n G -/ exact .add (ih fun i hi => h i (by omega)) (h n (by omega))
theorem Lin.sub {ι : Type} {P : ι → Prop} {F H} (a : Lin P F) (b : Lin P H) : Lin P fun G => F G - H G := by
  simpa [sub_eq_add_neg] using a.add (b.mul (-1))
macro "lin" : tactic => `(tactic| repeat' with_reducible first | apply Lin.add | apply Lin.sub | refine Lin.sum fun _ _ => ?_ | apply Lin.mul | apply Lin.ev)
variable {ψ : Config 24 → ℝ}
theorem g1_comm (f h) : g1 ψ f h = g1 ψ h f := scr fun _ _ => real_inner_comm ..
theorem g1_sum (n) (c : ℕ → ℝ) {f : ℕ → Orb} (hf : ∀ i, Rapid (f i)) (h) : g1 ψ (fun x => ∑ i ∈ Finset.range (n), c i * f i x) h = ∑ i ∈ Finset.range (n), c i * g1 ψ (f i) h := by
  simp only [g1, destroy_sum _ _ fun i _ => hf i, sum_inner, real_inner_smul_left]; /-> ⊢ ∑ x ∈ range 2, ∑ x_1 ∈ range n, c x_1 * inner ℝ ((destroy x (f x_1)) (embed 12 ψ)) ((destroy x h) (embed 12 ψ)) = ∑ i ∈ range n, c i * ∑ s ∈ range 2, inner ℝ ((destroy s (f i)) (embed 12 ψ)) ((destroy s h) (embed 12 ψ)) -/ sums
theorem g1_ss (n m) (c d : ℕ → ℝ) {f : ℕ → Orb} (hf : ∀ i, Rapid (f i)) : g1 ψ (fun x => ∑ i ∈ Finset.range (n), c i * f i x) (fun x => ∑ i ∈ Finset.range (m), d i * f i x) = ∑ i ∈ Finset.range (n), c i * ∑ j ∈ Finset.range (m), d j * g1 ψ (f i) (f j) := by
  rw [g1_sum _ _ hf]; refine scr fun i _ => ?_
  --> i : ℕ;  x✝ : i < n
  --> ⊢ (c i * g1 ψ (f i) fun x => ∑ i ∈ range m, d i * f i x) = c i * ∑ j ∈ range m, d j * g1 ψ (f i) (f j)
  rw [g1_comm, g1_sum _ _ hf]; /-> ⊢ c i * ∑ i_1 ∈ range m, d i_1 * g1 ψ (f i_1) (f i) = c i * ∑ j ∈ range m, d j * g1 ψ (f i) (f j) -/ simp only [g1_comm (f i)]
theorem g1_le (S : St ψ) {f} (hf : Rapid f) : g1 ψ f f ≤ 2 * ip f f := by
  have k (s) := spinRdm₁_le s S.p S.t.rapid hf
  --> k : ∀ (s : ℕ), spinRdm₁ 12 ψ s f f ≤ (∫ (y : Space), f y ^ 2) * ∫ (x : Config 24), ψ x ^ 2
  simp only [S.n, mul_one] at k
  --> k : ∀ (s : ℕ), spinRdm₁ 12 ψ s f f ≤ ∫ (y : Space), f y ^ 2
  simp only [g1, inner_destroy₁ _ S.p S.t.rapid hf hf, sum_range_succ, sum_range_zero, ip, ← sq]
  --> ⊢ 0 + spinRdm₁ 12 ψ 0 f f + spinRdm₁ 12 ψ 1 f f ≤ 2 * ∫ (x : Space), f x ^ 2
  linarith [k 0, k 1]
theorem lift1 (S : St ψ) {F} (L : Lin (Rapid (E := Space)) F) (t : ℝ) {v : Space → ℝ} (hv : Weight v)
    (h : ∀ u, Test u → F (fun f g => ip f u * ip g u) ≤ t * (∫ x, gradSq u x) + ∫ x, v x * u x^2) :
    F (g1 ψ) ≤ ∑ i, (t * (∫ x, gradSqOf i ψ x) + ∫ x, v (x i) * ψ x^2) := by
  have e : F (g1 ψ) = ∑ i, F (rdm₁ ψ i) := by
    clear h
    induction L with
    --> f g : Space → ℝ;  a : Rapid f;  b : Rapid g
    --> ⊢ (fun G => G f g) (g1 ψ) = ∑ i, (fun G => G f g) (rdm₁ ψ i)
    | ev f g a b => simp only [g1, inner_destroy₁ _ S.p S.t.rapid a b]; /-> ⊢ ∑ x ∈ range 2, spinRdm₁ 12 ψ x f g = ∑ x, rdm₁ ψ x f g -/ exact (sum_by_spin 12 _).symm
    --> ⊢ (fun x => 0) (g1 ψ) = ∑ i, (fun x => 0) (rdm₁ ψ i)
    | zero => simp
    --> a✝¹ : Lin Rapid F✝;  a✝ : Lin Rapid H✝;  a : F✝ (g1 ψ) = ∑ i, F✝ (rdm₁ ψ i)
    --> b : H✝ (g1 ψ) = ∑ i, H✝ (rdm₁ ψ i)
    --> ⊢ (fun G => F✝ G + H✝ G) (g1 ψ) = ∑ i, (fun G => F✝ G + H✝ G) (rdm₁ ψ i)
    | add _ _ a b => simp only [a, b, sum_add_distrib]
    --> c : ℝ;  a✝ : Lin Rapid F✝;  a : F✝ (g1 ψ) = ∑ i, F✝ (rdm₁ ψ i)
    --> ⊢ (fun G => c * F✝ G) (g1 ψ) = ∑ i, (fun G => c * F✝ G) (rdm₁ ψ i)
    | mul c _ a => simp only [a, mul_sum]
  rw [e]; refine sum_le_sum fun i _ => ?_
  --> i : Fin 24;  x✝ : i ∈ univ
  --> ⊢ F (rdm₁ ψ i) ≤ (t * ∫ (x : Config 24), gradSqOf i ψ x) + ∫ (x : Config 24), v (x i) * ψ x ^ 2
  have l : (Slice.one i).Lifts ψ (fun u => F (fun f g => ip f u * ip g u)) (F (rdm₁ ψ i)) := by
    clear h e
    induction L with
    --> f g : Space → ℝ;  a : Rapid f;  b : Rapid g
    --> ⊢ (Slice.one i).Lifts ψ (fun u => (fun G => G f g) fun f g => ip f u * ip g u) ((fun G => G f g) (rdm₁ ψ i))
    | ev f g a b => simpa [ip] using (Slice.one i).lifts_overlaps S.t.rapid a.weight b.weight
    --> ⊢ (Slice.one i).Lifts ψ (fun u => (fun x => 0) fun f g => ip f u * ip g u) ((fun x => 0) (rdm₁ ψ i))
    | zero => exact .zero
    --> a✝¹ : Lin Rapid F✝;  a✝ : Lin Rapid H✝
    --> a : (Slice.one i).Lifts ψ (fun u => F✝ fun f g => ip f u * ip g u) (F✝ (rdm₁ ψ i))
    --> b : (Slice.one i).Lifts ψ (fun u => H✝ fun f g => ip f u * ip g u) (H✝ (rdm₁ ψ i))
    --> ⊢ (Slice.one i).Lifts ψ (fun u => (fun G => F✝ G + H✝ G) fun f g => ip f u * ip g u) ((fun G => F✝ G + H✝ G) (rdm₁ ψ i))
    | add _ _ a b => exact a.add b
    --> c : ℝ;  a✝ : Lin Rapid F✝
    --> a : (Slice.one i).Lifts ψ (fun u => F✝ fun f g => ip f u * ip g u) (F✝ (rdm₁ ψ i))
    --> ⊢ (Slice.one i).Lifts ψ (fun u => (fun G => c * F✝ G) fun f g => ip f u * ip g u) ((fun G => c * F✝ G) (rdm₁ ψ i))
    | mul c _ a => exact a.const_mul c
  have := l.le (((lifts_gradSq S.t i (Weight.const 1)).const_mul t).add ((Slice.one i).lifts_mean S.t.rapid hv)) fun x => by
    --> x : Config 24
    --> ⊢ (F fun f g => (ip f fun y => ψ ((Slice.one i).put x y)) * ip g fun y => ψ ((Slice.one i).put x y)) ≤ (t * ∫ (y : Space), 1 * gradSq (fun y => ψ ((Slice.one i).put x y)) y) + ∫ (y : Space), v y * (fun y => ψ ((Slice.one i).put x y)) y ^ 2
    simpa only [one_mul] using h _ ((Slice.one i).test S.t x)
  --> this : F (rdm₁ ψ i) ≤ (t * ∫ (x : Config 24), 1 * gradSqOf i ψ x) + ∫ (x : Config 24), v ((Slice.one i).get x) * ψ x ^ 2
  simpa using this
theorem lift0 (S : St ψ) {F} (L : Lin (Rapid (E := Space)) F) (e : ℝ)
    (h : ∀ u, Test u → F (fun f g => ip f u * ip g u) ≤ e * ip u u) : F (g1 ψ) ≤ 24 * e := by
  have := lift1 S L 0 (Weight.const e) fun u hu => (h u hu).trans_eq (by simp [integral_const_mul, ip, sq])
  --> this : F (g1 ψ) ≤ ∑ i, ((0 * ∫ (x : Config 24), gradSqOf i ψ x) + ∫ (x : Config 24), e * ψ x ^ 2)
  simpa [integral_const_mul, S.n] using this
def EE (f g : Orb) (Φ : Fock) : Fock := create 0 f (destroy 0 g Φ) + create 1 f (destroy 1 g Φ)
theorem cc_in (s t) {f g : Orb} (hf : Rapid f) (hg : Rapid g) (u w : Fock) : inner ℝ (create s f u) (create t g w) = (if s = t then ip f g else 0) * inner ℝ u w - inner ℝ (destroy t g u) (destroy s f w) := by
  rw [inner_create, destroy_create _ _ _ hf hg, inner_sub_right, real_inner_smul_right, ← inner_destroy]; /-> ⊢ (if s = t then ∫ (y : Space), f y * g y else 0) * inner ℝ u w - … = (if s = t then ip f g else 0) * inner ℝ u w - inner ℝ ((destroy t g) u) ((destroy s f) w) -/ rfl
theorem EE_comm {f g f' g' : Orb} (a : Rapid f) (b : Rapid g) (c : Rapid f') (d : Rapid g') :
    inner ℝ (EE g f (embed 12 ψ)) (EE g' f' (embed 12 ψ)) = inner ℝ (EE f g (embed 12 ψ)) (EE f' g' (embed 12 ψ)) + (ip g g' * g1 ψ f f' - ip f f' * g1 ψ g g') := by
  have k (s t) (Φ : Fock) : inner ℝ (destroy t g' (destroy s f Φ)) (destroy s g (destroy t f' Φ)) = inner ℝ (destroy t f' (destroy s g Φ)) (destroy s f (destroy t g' Φ)) := by
    rw [real_inner_comm, destroy_destroy (f := g), destroy_destroy (f := g'), inner_neg_neg]
  simp only [EE, inner_add_left, inner_add_right, cc_in _ _ a c, cc_in _ _ b d, k, g1, sum_range_succ, sum_range_zero]
  norm_num; ring
theorem EE_le {f : Orb} (hf : Rapid f) (β : ℕ → Orb) {n} {Λ} (p : psd n Λ) :
    ∑ k ∈ Finset.range (n), ∑ l ∈ Finset.range (n), Λ k l * inner ℝ (EE f (β k) (embed 12 ψ)) (EE f (β l) (embed 12 ψ)) ≤ ∑ k ∈ Finset.range (n), ∑ l ∈ Finset.range (n), 2 * ip f f * Λ k l * g1 ψ (β k) (β l) := by
  have a := sum_inner_nonneg p fun k => create 0 f (destroy 0 (β k) (embed 12 ψ)) - create 1 f (destroy 1 (β k) (embed 12 ψ))
  --> a : 0 ≤ ∑ i ∈ range n, ∑ j ∈ range n, Λ i j * inner ℝ ((create 0 f) ((destroy 0 (β i)) (embed 12 ψ)) - (create 1 f) ((destroy 1 (β i)) (embed 12 ψ))) ((create 0 f) ((destroy 0 (β j)) (embed 12 ψ)) - (create 1 f) ((destroy 1 (β j)) (embed 12 ψ)))
  have b (s) := sum_inner_nonneg p fun k => destroy s f (destroy s (β k) (embed 12 ψ))
  --> b : ∀ (s : ℕ), 0 ≤ ∑ i ∈ range n, ∑ j ∈ range n, Λ i j * inner ℝ ((destroy s f) ((destroy s (β i)) (embed 12 ψ))) ((destroy s f) ((destroy s (β j)) (embed 12 ψ)))
  refine sub_nonneg.1 ((add_nonneg a (mul_nonneg zero_le_two (add_nonneg (b 0) (b 1)))).trans_eq ?_)
  simp only [← sum_add_distrib, mul_sum, ← sum_sub_distrib]
  refine scr fun k _ => scr fun l _ => ?_
  --> k : ℕ;  x✝¹ : k < n;  l : ℕ;  x✝ : l < n  ⊢ (long)
  simp only [EE, inner_add_left, inner_add_right, inner_sub_left, inner_sub_right, cc_in _ _ hf hf, g1, sum_range_succ, sum_range_zero]
  norm_num; ring
def AA (ψ : Config 24 → ℝ) (v : Orb) (c : ℝ) : Fock := number 0 v (embed 12 ψ) + number 1 v (embed 12 ψ) - c • embed 12 ψ
theorem rapid_bd {v : Orb} (hv : Rapid v) : ∃ C, ∀ y, |v y| ≤ C := by simpa using hv.decay 0
theorem AA_sq (S : St ψ) {v : Orb} (hv : Rapid v) (c : ℝ) : inner ℝ (AA ψ v c) (AA ψ v c) = ∫ x, (∑ i, v (x i) - c)^2 * ψ x^2 := by
  obtain ⟨C, hC⟩ := rapid_bd hv
  --> C : ℝ;  hC : ∀ (y : Space), |v y| ≤ C
  have r := S.t.rapid
  --> r : Rapid ψ
  have sv := hv.slow
  --> sv : Slow v
  obtain ⟨w, hw⟩ : ∃ w : ℕ → Config 24 → ℝ, ∀ s x, ∑ i with spin 12 i = s, v (x i) = w s x := ⟨_, fun _ _ => rfl⟩
  have sl (s) : Slow (w s) := by rw [← funext (hw s)]; /-> ⊢ Slow fun x => ∑ i with spin 12 i = s, v (x i) -/ fun_prop
  have rr (s) : Rapid fun x => w s x * ψ x := by have := sl s; /-> this : Slow (w s) -/ fun_prop
  have pp (s) : Pauli 12 fun x => w s x * ψ x := fun i j n e x => by
    --> s : ℕ;  i j : Fin 24;  n : i ≠ j;  e : ↑i < 12 ↔ ↑j < 12;  x : Fin 24 → Space
    --> ⊢ (fun x => w s x * ψ x) (x ∘ ⇑(Equiv.swap i j)) = -(fun x => w s x * ψ x) x
    simp only [S.p i j n e x, mul_neg, ← hw, sum_filter]
    --> ⊢ -((∑ a, if spin 12 a = s then v ((x ∘ ⇑(Equiv.swap i j)) a) else 0) * ψ x) = -((∑ a, if spin 12 a = s then v (x a) else 0) * ψ x)
    congr 2
    --> ⊢ (∑ a, if spin 12 a = s then v ((x ∘ ⇑(Equiv.swap i j)) a) else 0) = ∑ a, if spin 12 a = s then v (x a) else 0
    rw [← Equiv.sum_comp (Equiv.swap i j)]
    --> ⊢ (∑ i_1, if spin 12 ((Equiv.swap i j) i_1) = s then v ((x ∘ ⇑(Equiv.swap i j)) ((Equiv.swap i j) i_1)) else 0) = …
    refine sum_congr rfl fun k _ => ?_
    --> k : Fin 24;  x✝ : k ∈ univ
    --> ⊢ (if spin 12 ((Equiv.swap i j) k) = s then v ((x ∘ ⇑(Equiv.swap i j)) ((Equiv.swap i j) k)) else 0) = if spin 12 k = s then v (x k) else 0
    have : spin 12 (Equiv.swap i j k) = spin 12 k := by
      rw [Equiv.swap_apply_def]; /-> ⊢ spin 12 (if k = i then j else if k = j then i else k) = spin 12 k -/ split_ifs <;> simp [spin, *]
    simp [this]
  have e (x : Config 24) : ∑ i, v (x i) = w 0 x + w 1 x := by rw [sum_by_spin 12, sum_range_succ, sum_range_one, hw, hw]
  simp only [AA, number_embed _ r hv.measurable hC, hw, e, inner_add_left, inner_add_right, inner_sub_left, inner_sub_right, real_inner_smul_left, real_inner_smul_right,
    inner_embed (pp _) (rr _) (rr _), inner_embed (pp _) (rr _) r, inner_embed S.p r (rr _), inner_embed S.p r r]
  have s0 := sl 0; have s1 := sl 1
  --> s0 : Slow (w 0);  s1 : Slow (w 1)  ⊢ (long)
  generalize w 0 = a at s0 ⊢; generalize w 1 = b at s1 ⊢
  --> a : Config 24 → ℝ;  s0 : Slow a;  b : Config 24 → ℝ;  s1 : Slow b  ⊢ (long)
  have this (x) : (a x + b x - c)^2 * ψ x^2 = a x * ψ x * (a x * ψ x) + b x * ψ x * (b x * ψ x) + a x * ψ x * (b x * ψ x) + b x * ψ x * (a x * ψ x) - c * (a x * ψ x * ψ x) - c * (b x * ψ x * ψ x) - c * (ψ x * (a x * ψ x)) - c * (ψ x * (b x * ψ x)) + c^2 * (ψ x * ψ x) := by ring
  simp only [this]
  simp (disch := fun_prop) only [integral_add, integral_sub]
  simp only [integral_const_mul]; ring
theorem AA_comm {v f g : Orb} (hv : Rapid v) (hf : Rapid f) (hg : Rapid g) (c : ℝ) :
    inner ℝ (EE f g (embed 12 ψ)) (AA ψ v c) - inner ℝ (EE g f (embed 12 ψ)) (AA ψ v c) = g1 ψ (fun x => v x * f x) g - g1 ψ (fun x => v x * g x) f := by
  obtain ⟨C, hC⟩ := rapid_bd hv
  --> C : ℝ;  hC : ∀ (y : Space), |v y| ≤ C
  have k {f} (hf : Rapid f) (s t Φ) := (eq_sub_iff_add_eq.1 (number_destroy s t Φ hf hv.measurable hC)).symm
  --> k : ∀ {f : Space → ℝ}, Rapid f → ∀ (s t : ℕ) (Φ : Fock), (destroy t f) ((number s v) Φ) = (number s v) ((destroy t f) Φ) + if t = s then (destroy t fun y => v y * f y) Φ else 0
  have m (s t) (Φ : Fock) : inner ℝ (destroy s f Φ) (number t v (destroy s g Φ)) = inner ℝ (destroy s g Φ) (number t v (destroy s f Φ)) := by
    rw [← inner_number _ _ _ hv.measurable hC, real_inner_comm]
  rw [g1_comm _ g, g1_comm _ f]
  --> ⊢ … = (g1 ψ g fun x => v x * f x) - g1 ψ f fun x => v x * g x
  simp only [EE, AA, inner_add_left, inner_create, map_add, map_sub, map_smul, k hf, k hg, inner_add_right, inner_sub_right, real_inner_smul_right, m, g1, sum_range_succ, sum_range_zero, real_inner_comm (destroy _ f _) (destroy _ g _)]
  norm_num; ring
theorem rpa_op (S : St ψ) (n m : ℕ) {v φ : ℕ → Orb} {β : ℕ → ℕ → Orb} (hv : ∀ k, Rapid (v k)) (hφ : ∀ i, Rapid (φ i)) (hβ : ∀ k i, Rapid (β k i))
    (c η : ℕ → ℝ) (Λ : ℕ → ℕ → ℕ → ℝ) (hη : ∀ k < n, 0 < η k) (p1 : ∀ i < m, psd n (Λ i))
    (p2 : psd (n*m) fun a b => (if a%m = b%m then Λ (a%m) (a/m) (b/m) else 0) - if a/m = b/m then 2 + η (a/m) + 1/η (a/m) else 0) :
    2 * (∑ k ∈ Finset.range (n), ∑ i ∈ Finset.range (m), (g1 ψ (fun x => v k x * β k i x) (φ i) - g1 ψ (fun x => v k x * φ i x) (β k i)))
    - (∑ k ∈ Finset.range (n), (1+η k) * ∑ i ∈ Finset.range (m), ∑ j ∈ Finset.range (m), (ip (β k i) (β k j) * g1 ψ (φ i) (φ j) - ip (φ i) (φ j) * g1 ψ (β k i) (β k j)))
    - (∑ i ∈ Finset.range (m), ∑ k ∈ Finset.range (n), ∑ l ∈ Finset.range (n), 2 * ip (φ i) (φ i) * Λ i k l * g1 ψ (β k i) (β l i)) ≤ ∑ k ∈ Finset.range (n), ∫ x, (∑ i, v k (x i) - c k)^2 * ψ x^2 := by
  let w (k i) := EE (φ i) (β k i) (embed 12 ψ)
  have A := slr fun i hi => EE_le (ψ := ψ) (hφ i) (β · i) (p1 i hi)
  --> A : ∑ i ∈ range m, ∑ k ∈ range n, ∑ l ∈ range n, Λ i k l * inner ℝ (EE (φ i) (β k i) (embed 12 ψ)) (EE (φ i) (β l i) (embed 12 ψ)) ≤ ∑ i ∈ range m, ∑ k ∈ range n, ∑ l ∈ range n, 2 * ip (φ i) (φ i) * Λ i k l * g1 ψ (β k i) (β l i)
  have B : ∑ k ∈ Finset.range (n), (2+η k+1/η k) * ∑ i ∈ Finset.range (m), ∑ j ∈ Finset.range (m), inner ℝ (w k i) (w k j) ≤ ∑ i ∈ Finset.range (m), ∑ k ∈ Finset.range (n), ∑ l ∈ Finset.range (n), Λ i k l * inner ℝ (w k i) (w l i) := by
    refine sub_nonneg.1 ((sum_inner_nonneg p2 fun a => w (a/m) (a%m)).trans_eq ?_)
    --> ⊢ ∑ i ∈ range (n * m), ∑ j ∈ range (n * m), ((if i % m = j % m then Λ (i % m) (i / m) (j / m) else 0) - if i / m = j / m then 2 + η (i / m) + 1 / η (i / m) else 0) * inner ℝ (w (i / m) (i % m)) (w (j / m) (j % m)) = … - ∑ k ∈ range n, (2 + η k + 1 / η k) * ∑ i ∈ range m, ∑ j ∈ range m, inner ℝ (w k i) (w k j)
    let F (k i l j) := ((if i = j then Λ i k l else 0) - if k = l then 2+η k+1/η k else 0) * inner ℝ (w k i) (w l j)
    refine (sum_range_div_mod n m fun k i => ∑ b ∈ Finset.range (n*m), F k i (b/m) (b%m)).trans ?_
    --> ⊢ ∑ i ∈ range n, ∑ j ∈ range m, ∑ b ∈ range (n * m), F i j (b / m) (b % m) = …
    rw [scr fun k _ => scr fun i _ => sum_range_div_mod n m (F k i)]
    --> ⊢ ∑ i ∈ range n, ∑ i_1 ∈ range m, ∑ i_2 ∈ range n, ∑ j ∈ range m, F i i_1 i_2 j = …
    simp only [F, sub_mul, sum_sub_distrib, ite_mul, zero_mul, sum_ite_irrel, sum_const_zero]
    --> ⊢ ((∑ x ∈ range n, ∑ x_1 ∈ range m, ∑ x_2 ∈ range n, ∑ x_3 ∈ range m, if x_1 = x_3 then Λ x_1 x x_2 * inner ℝ (w x x_1) (w x_2 x_3) else 0) - ∑ x ∈ range n, ∑ x_1 ∈ range m, ∑ x_2 ∈ range n, if x = x_2 then ∑ x_3 ∈ range m, (2 + η x + 1 / η x) * inner ℝ (w x x_1) (w x_2 x_3) else 0) = …
    simp +contextual only [sum_ite_eq, if_true]
    --> ⊢ ∑ x ∈ range n, ∑ x_1 ∈ range m, ∑ x_2 ∈ range n, Λ x_1 x x_2 * inner ℝ (w x x_1) (w x_2 x_1) - ∑ x ∈ range n, ∑ x_1 ∈ range m, ∑ x_2 ∈ range m, (2 + η x + 1 / η x) * inner ℝ (w x x_1) (w x x_2) = …
    cg2 <;> sums
  have C (k) (hk : k < n) : 2 * (∑ i ∈ Finset.range (m), (g1 ψ (fun x => v k x * β k i x) (φ i) - g1 ψ (fun x => v k x * φ i x) (β k i))) ≤
      (1+η k) * (∑ i ∈ Finset.range (m), ∑ j ∈ Finset.range (m), (ip (β k i) (β k j) * g1 ψ (φ i) (φ j) - ip (φ i) (φ j) * g1 ψ (β k i) (β k j))) + (2+η k+1/η k) * (∑ i ∈ Finset.range (m), ∑ j ∈ Finset.range (m), inner ℝ (w k i) (w k j)) + ∫ x, (∑ i, v k (x i) - c k)^2 * ψ x^2 := by
    have q (a b d : Fock) : 2 * (inner ℝ d a - inner ℝ b a) ≤ (1+η k) * inner ℝ d d + (1+1/η k) * inner ℝ b b + inner ℝ a a := by
      have e := hη k hk
      --> e : 0 < η k
      have h1 := real_inner_self_nonneg (x := a - d + b)
      --> h1 : 0 ≤ inner ℝ (a - d + b) (a - d + b)
      have h2 := mul_nonneg (one_div_pos.2 e).le (real_inner_self_nonneg (x := η k • d + b))
      --> h2 : 0 ≤ 1 / η k * inner ℝ (η k • d + b) (η k • d + b)
      refine sub_nonneg.1 ((add_nonneg h1 h2).trans_eq ?_)
      --> ⊢ inner ℝ (a - d + b) (a - d + b) + 1 / η k * inner ℝ (η k • d + b) (η k • d + b) = … - 2 * (inner ℝ d a - inner ℝ b a)
      simp only [inner_add_left, inner_add_right, inner_sub_left, inner_sub_right, real_inner_smul_left, real_inner_smul_right, real_inner_comm a d, real_inner_comm a b, real_inner_comm b d]
      --> ⊢ inner ℝ a a - inner ℝ a d + inner ℝ a b - (inner ℝ a d - inner ℝ d d + inner ℝ b d) + (inner ℝ a b - inner ℝ b d + inner ℝ b b) + 1 / η k * (η k * (η k * inner ℝ d d) + η k * inner ℝ b d + (η k * inner ℝ b d + inner ℝ b b)) = … - 2 * (inner ℝ a d - inner ℝ a b)
      field_simp; /-> ⊢ (… + …) * η k + (η k * (inner ℝ d d * η k + inner ℝ b d) + (inner ℝ b d * η k + inner ℝ b b)) = inner ℝ d d * η k * (1 + η k) + inner ℝ b b * (η k + 1) + inner ℝ a a * η k - η k * 2 * (inner ℝ a d - inner ℝ a b) -/ ring
    have ss (u : ℕ → Fock) : inner ℝ (∑ i ∈ Finset.range (m), u i) (∑ i ∈ Finset.range (m), u i) = ∑ i ∈ Finset.range (m), ∑ j ∈ Finset.range (m), inner ℝ (u i) (u j) := by rw [sum_inner]; /-> ⊢ ∑ i ∈ range m, inner ℝ (u i) (∑ i ∈ range m, u i) = ∑ i ∈ range m, ∑ j ∈ range m, inner ℝ (u i) (u j) -/ simp only [inner_sum]
    have := q (AA ψ (v k) (c k)) (∑ i ∈ Finset.range (m), w k i) (∑ i ∈ Finset.range (m), EE (β k i) (φ i) (embed 12 ψ))
    --> this : 2 * (inner ℝ (∑ i ∈ range m, EE (β k i) (φ i) (embed 12 ψ)) (AA ψ (v k) (c k)) - inner ℝ (∑ i ∈ range m, w k i) (AA ψ (v k) (c k))) ≤ (1 + η k) * inner ℝ (∑ i ∈ range m, EE (β k i) (φ i) (embed 12 ψ)) (∑ i ∈ range m, EE (β k i) (φ i) (embed 12 ψ)) + (1 + 1 / η k) * inner ℝ (∑ i ∈ range m, w k i) (∑ i ∈ range m, w k i) + inner ℝ (AA ψ (v k) (c k)) (AA ψ (v k) (c k))
    rw [ss, ss, sum_inner, sum_inner, ← sum_sub_distrib, AA_sq S (hv k)] at this
    --> this : 2 * ∑ x ∈ range m, (inner ℝ (EE (β k x) (φ x) (embed 12 ψ)) (AA ψ (v k) (c k)) - inner ℝ (w k x) (AA ψ (v k) (c k))) ≤ (1 + η k) * ∑ i ∈ range m, ∑ j ∈ range m, inner ℝ (EE (β k i) (φ i) (embed 12 ψ)) (EE (β k j) (φ j) (embed 12 ψ)) + (1 + 1 / η k) * ∑ i ∈ range m, ∑ j ∈ range m, inner ℝ (w k i) (w k j) + ∫ (x : Config 24), (∑ i, v k (x i) - c k) ^ 2 * ψ x ^ 2
    simp only [w, AA_comm (hv k) (hβ k _) (hφ _), EE_comm (hφ _) (hβ k _) (hφ _) (hβ k _), sum_add_distrib] at this ⊢
    --> ⊢ … ≤ … + (2 + η k + 1 / η k) * ∑ x ∈ range m, ∑ x_1 ∈ range m, inner ℝ (EE (φ x) (β k x) (embed 12 ψ)) (EE (φ x_1) (β k x_1) (embed 12 ψ)) + …
    linarith
  have C := slr C
  --> C : ∑ i ∈ range n, 2 * ∑ i_1 ∈ range m, (g1 ψ (fun x => v i x * β i i_1 x) (φ i_1) - g1 ψ (fun x => v i x * φ i_1 x) (β i i_1)) ≤ ∑ i ∈ range n, ((1 + η i) * ∑ i_1 ∈ range m, ∑ j ∈ range m, (ip (β i i_1) (β i j) * g1 ψ (φ i_1) (φ j) - ip (φ i_1) (φ j) * g1 ψ (β i i_1) (β i j)) + (2 + η i + 1 / η i) * ∑ i_1 ∈ range m, ∑ j ∈ range m, inner ℝ (w i i_1) (w i j) + ∫ (x : Config 24), (∑ i_1, v i (x i_1) - c i) ^ 2 * ψ x ^ 2)
  rw [sum_add_distrib, sum_add_distrib, ← mul_sum] at C
  --> C : 2 * ∑ i ∈ range n, … ≤ ∑ x ∈ range n, (1 + η x) * ∑ i ∈ range m, ∑ j ∈ range m, (ip (β x i) (β x j) * g1 ψ (φ i) (φ j) - ip (φ i) (φ j) * g1 ψ (β x i) (β x j)) + ∑ x ∈ range n, (2 + η x + 1 / η x) * ∑ i ∈ range m, ∑ j ∈ range m, inner ℝ (w x i) (w x j) + ∑ x ∈ range n, ∫ (x_1 : Config 24), (∑ i, v x (x_1 i) - c x) ^ 2 * ψ x_1 ^ 2
  linarith [B.trans A]
theorem ons {X ι : Type*} {K : X → X → ℝ} (h : PosKernel K) {N} (x : Fin N → X) (s : Finset ι) (q : ι → ℝ) (p : ι → X) (n m : ℕ) (z : ℕ → X) (O : ℕ → ℕ → ℝ)
    (hO : ∀ c : ℕ → ℝ, ∑ k ∈ Finset.range (m), ∑ l ∈ Finset.range (m), c k * (∑ a ∈ Finset.range (n), ∑ b ∈ Finset.range (n), O k a * K (z a) (z b) * O l b) * c l ≤ ∑ k ∈ Finset.range (m), c k^2) :
    ∑ i, (∑ a ∈ s, q a * K (x i) (p a) - K (x i) (x i) / 2) - (∑ a ∈ s, ∑ b ∈ s, q a * K (p a) (p b) * q b) / 2
    + (∑ k ∈ Finset.range (m), ((∑ i, ∑ b ∈ Finset.range (n), O k b * K (x i) (z b)) - ∑ a ∈ s, ∑ b ∈ Finset.range (n), q a * O k b * K (p a) (z b))^2) / 2 ≤ ∑ i, ∑ j ∈ Iio i, K (x i) (x j) := by
  obtain ⟨c, hc⟩ : ∃ c : ℕ → ℝ, ∀ k, (∑ i, ∑ b ∈ Finset.range (n), O k b * K (x i) (z b)) - ∑ a ∈ s, ∑ b ∈ Finset.range (n), q a * O k b * K (p a) (z b) = c k := ⟨_, fun _ => rfl⟩
  have A := h.onsager x (s.disjSum (range n)) (Sum.elim q fun b => ∑ k ∈ Finset.range (m), c k * O k b) (Sum.elim p z)
  --> A : ∑ i, (∑ a ∈ s.disjSum (range n), Sum.elim q (fun b => ∑ k ∈ range m, c k * O k b) a * K (x i) (Sum.elim p z a) - K (x i) (x i) / 2) - (∑ a ∈ s.disjSum (range n), ∑ b ∈ s.disjSum (range n), Sum.elim q (fun b => ∑ k ∈ range m, c k * O k b) a * K (Sum.elim p z a) (Sum.elim p z b) * Sum.elim q (fun b => ∑ k ∈ range m, c k * O k b) b) / 2 ≤ ∑ i, ∑ j < i, K (x i) (x j)
  have B := hO c
  --> B : ∑ k ∈ range m, ∑ l ∈ range m, (c k * ∑ a ∈ range n, ∑ b ∈ range n, O k a * K (z a) (z b) * O l b) * c l ≤ ∑ k ∈ range m, c k ^ 2
  rw [← quad_conj, quad] at B
  --> B : ∑ i ∈ range n, ∑ j ∈ range n, (∑ a ∈ range m, c a * O a i) * K (z i) (z j) * ∑ a ∈ range m, c a * O a j ≤ ∑ k ∈ range m, c k ^ 2
  simp only [hc]
  --> ⊢ … + (∑ x ∈ range m, c x ^ 2) / 2 ≤ ∑ i, ∑ j < i, K (x i) (x j)
  simp only [sum_disjSum, Sum.elim_inl, Sum.elim_inr, sum_add_distrib, sum_sub_distrib, h.symm (z _) (p _)] at A ⊢
  --> ⊢ ∑ x_1, ∑ a ∈ s, q a * K (x x_1) (p a) - ∑ x_1, K (x x_1) (x x_1) / 2 - … + (∑ x ∈ range m, c x ^ 2) / 2 ≤ ∑ i, ∑ j < i, K (x i) (x j)
  have e1 : ∑ b ∈ Finset.range (n), ∑ a ∈ s, (∑ k ∈ Finset.range (m), c k * O k b) * K (p a) (z b) * q a = ∑ a ∈ s, ∑ b ∈ Finset.range (n), q a * K (p a) (z b) * ∑ k ∈ Finset.range (m), c k * O k b := by sums
  have e2 : ∑ k ∈ Finset.range (m), c k^2 = (∑ i, ∑ b ∈ Finset.range (n), (∑ k ∈ Finset.range (m), c k * O k b) * K (x i) (z b)) - ∑ a ∈ s, ∑ b ∈ Finset.range (n), q a * K (p a) (z b) * ∑ k ∈ Finset.range (m), c k * O k b := by
    rw [scr fun k _ => (sq (c k)).trans (congrArg (c k * ·) (hc k).symm)]
    --> ⊢ ∑ i ∈ range m, c i * (∑ i_1, ∑ b ∈ range n, O i b * K (x i_1) (z b) - ∑ a ∈ s, ∑ b ∈ range n, q a * O i b * K (p a) (z b)) = …
    simp only [mul_sub, sum_sub_distrib]; /-> ⊢ ∑ x_1 ∈ range m, c x_1 * ∑ i, ∑ b ∈ range n, O x_1 b * K (x i) (z b) - ∑ x ∈ range m, c x * ∑ a ∈ s, ∑ b ∈ range n, q a * O x b * K (p a) (z b) = … -/ cg2 <;> sums
  linarith
theorem Bes.low {n : ℕ} {e : ℕ → Orb} (B : Bes (range n) e) {ζ f} (hζ : Rapid ζ) (hf : Rapid f) (y : ℝ) {l : ℝ} (hl : 0 < l) :
    (∑ r ∈ Finset.range (n), ip (e r) ζ * ip (e r) f) * y - l * (y * y) - ip ζ f * y ≤ perp (range n) e ζ ζ / (4*l) * perp (range n) e f f := by
  have d := discrim_le_zero (B.quad hζ hf)
  --> d : discrim (perp (range n) e f f) (2 * perp (range n) e ζ f) (perp (range n) e ζ ζ) ≤ 0
  rw [show (∑ r ∈ Finset.range (n), ip (e r) ζ * ip (e r) f) = ip ζ f - perp (range n) e ζ f by simp [perp], div_mul_eq_mul_div, le_div_iff₀ (by positivity)]
  --> ⊢ ((ip ζ f - perp (range n) e ζ f) * y - l * (y * y) - ip ζ f * y) * (4 * l) ≤ perp (range n) e ζ ζ * perp (range n) e f f
  unfold discrim at d
  --> d : (2 * perp (range n) e ζ f) ^ 2 - 4 * perp (range n) e f f * perp (range n) e ζ ζ ≤ 0
  nlinarith [sq_nonneg (2*l*y + perp (range n) e ζ f)]
end W
end
end

-- Module Rpa
def Rpa.Facts : Prop :=
  ((Numerics.«rn2» ≤ Numerics.«rn3») ∧ ((Numerics.«rnk» ≤ Numerics.«rnj») ∧ (((0 : ℝ) < Numerics.«rLam») ∧ (((3 : ℕ) ≤ Numerics.«nkk») ∧ ((∀ «k» : ℕ, «k» < Numerics.«rnk» → ((0 : ℝ) < (Numerics.«rEt» «k»))) ∧ (∀ «i» : ℕ, «i» < Numerics.«rno» → (∀ «t» : ℕ, «t» < (3 : ℕ) → ((0 … (the rest restates the numerics in Lean)
section
set_option maxHeartbeats 800000
noncomputable section
namespace W
open QM Finset Numerics
open Real (exp)
theorem ke_pos (t) : 0 < ke t := lt_max_of_lt_right (by norm_num)
theorem kc_nn (t) : 0 ≤ kc t := abs_nonneg _
def Kt (t : ℕ) (w d : ℝ) : ℝ := kc t / √(1 + ke t * w)^3 * exp (-(ke t / (1 + ke t * w)) * d)
theorem Kt0 (t d) : Kt t 0 d = kc t * exp (-ke t * d) := by simp [Kt]
structure Pt where
  x : Space
  w : ℝ
  m : ℕ → ℝ
def KK (a b : Pt) : ℝ := ∑ t ∈ Finset.range (nkk), (a.m t * b.m t) * Kt t (|a.w| + |b.w|) (‖a.x - b.x‖^2)
theorem KK_pos : PosKernel KK := by
  unfold KK
  --> ⊢ PosKernel fun a b => ∑ t ∈ range nkk, a.m t * b.m t * Kt t (|a.w| + |b.w|) (‖a.x - b.x‖ ^ 2)
  refine PosKernel.sum fun t _ => (posKernel_rank_one fun a : Pt => a.m t).mul ?_
  --> t : ℕ;  x✝ : t ∈ range nkk  ⊢ PosKernel fun a b => Kt t (|a.w| + |b.w|) (‖a.x - b.x‖ ^ 2)
  have p := ke_pos t; have c := kc_nn t
  --> p : 0 < ke t;  c : 0 ≤ kc t
  refine ((posKernel_cloud_overlap Pt.x (s := fun a => 1/(2*ke t) + |a.w|) fun _ => by positivity).const_mul (a := kc t / √(ke t)^3) (by positivity)).congr fun a b => ?_
  --> a b : Pt
  --> ⊢ kc t / √(ke t) ^ 3 * (exp (-‖a.x - b.x‖ ^ 2 / (1 / (2 * ke t) + |a.w| + (1 / (2 * ke t) + |b.w|))) / √(1 / (2 * ke t) + |a.w| + (1 / (2 * ke t) + |b.w|)) ^ 3) = …
  rw [show 1/(2*ke t) + |a.w| + (1/(2*ke t) + |b.w|) = (1 + ke t * (|a.w| + |b.w|)) / ke t by field_simp; ring, Real.sqrt_div' _ p.le, Kt]
  --> ⊢ kc t / √(ke t) ^ 3 * (exp (-‖a.x - b.x‖ ^ 2 / ((1 + ke t * (|a.w| + |b.w|)) / ke t)) / (√(1 + ke t * (|a.w| + |b.w|)) / √(ke t)) ^ 3) = kc t / √(1 + ke t * (|a.w| + |b.w|)) ^ 3 * exp (-(ke t / (1 + ke t * (|a.w| + |b.w|))) * ‖a.x - b.x‖ ^ 2)
  have : 0 < 1 + ke t * (|a.w| + |b.w|) := by positivity
  generalize 1 + ke t * (|a.w| + |b.w|) = s at this ⊢
  --> s : ℝ;  this : 0 < s
  --> ⊢ kc t / √(ke t) ^ 3 * (exp (-‖a.x - b.x‖ ^ 2 / (s / ke t)) / (√s / √(ke t)) ^ 3) = kc t / √s ^ 3 * exp (-(ke t / s) * ‖a.x - b.x‖ ^ 2)
  field_simp
def gP (t a b c : ℕ) : Space := !₂[gp t 0 a, gp t 1 b, gp t 2 c]
def gG (t a b c : ℕ) (x : Space) : ℝ := exp (-ke t * ‖x - gP t a b c‖^2)
@[fun_prop] theorem gG_r (t a b c) : Rapid (gG t a b c) := by have := ke_pos t; unfold gG; /-> this : 0 < ke t  ⊢ Rapid fun x => exp (-ke t * ‖x - gP t a b c‖ ^ 2) -/ fp
def zP (z : ℕ) : Pt := ⟨gP (zt z) (zi z 0) (zi z 1) (zi z 2), 0, fun t => if zt z = t then 1 else 0⟩
def zF (z : ℕ) (x : Space) : ℝ := kc (zt z) * gG (zt z) (zi z 0) (zi z 1) (zi z 2) x
@[fun_prop] theorem zF_r (z) : Rapid (zF z) := by unfold zF; /-> ⊢ Rapid fun x => kc (zt z) * gG (zt z) (zi z 0) (zi z 1) (zi z 2) x -/ fun_prop
def vF (k : ℕ) : Orb := fun x => ∑ z ∈ Finset.range (rnz), rO k z * zF z x
@[fun_prop] theorem vF_r (k) : Rapid (vF k) := rapid_lc (range rnz) (rO k) zF_r
def rF (a : ℕ) : Orb := χ (rI a)
@[fun_prop] theorem rF_r (a) : Rapid (rF a) := χ_r _
def rc (n : ℕ) (c : ℕ → ℝ) : Orb := fun x => ∑ p ∈ Finset.range (n), c p * rF p x
@[fun_prop] theorem rc_r (n c) : Rapid (rc n c) := rapid_lc (range n) c rF_r
def ξ (i t : ℕ) : Orb := fun x => ∑ z ∈ Finset.range (rnz), (if zt z = t then 1 else 0) * ∑ p ∈ Finset.range (rn2), rC i z p * (zF z x * rF p x)
@[fun_prop] theorem ξ_r (i t) : Rapid (ξ i t) := by unfold ξ; /-> ⊢ Rapid fun x => ∑ z ∈ range rnz, (if zt z = t then 1 else 0) * ∑ p ∈ range rn2, rC i z p * (zF z x * rF p x) -/ exact rapid_lc _ _ fun z => rapid_lc _ _ fun p => by fun_prop
theorem sif {n m : ℕ} (h : n ≤ m) (f : ℕ → ℝ) : ∑ i ∈ Finset.range (m), (if i < n then f i else 0) = ∑ i ∈ Finset.range (n), f i := by
  rw [← sum_filter]; congr 1; ext; simp; omega
theorem gauss_rr (h : Rpa.Facts) {p q} (hp : p < rn3) (hq : q < rn3) {e : ℝ} (he : 0 < e) (C : Space) : ∫ x, exp (-e * ‖x - C‖^2) * (rF p x * rF q x) =
    ∑ i ∈ Finset.range (rtn p), rtc p i * ∑ j ∈ Finset.range (rtn q), rtc q j * (rtr 0 (ru p i 0) (ru q j 0) e (C 0) * rtr 1 (ru p i 1) (ru q j 1) e (C 1) * rtr 2 (ru p i 2) (ru q j 2) e (C 2)) := by
  unfold rF χ; rw [sf_pot (gs_t he.le C).weight]
  --> ⊢ shN (fS (rI p)) * shN (fS (rI q)) * ∑ i ∈ range (hn (shL (fS (rI p))) (fM (rI p))), yc (shL (fS (rI p))) (fM (rI p)) i * ∑ j ∈ range (hn (shL (fS (rI q))) (fM (rI q))), yc (shL (fS (rI q))) (fM (rI q)) j * ∫ (x : Space), exp (-e * ‖x - C‖ ^ 2) * (mg (fS (rI p)) (fM (rI p)) i x * mg (fS (rI q)) (fM (rI q)) j x) = …
  simp only [mul_sum, rtn]
  refine scr fun i hi => scr fun j hj => ?_
  --> i : ℕ;  hi : i < hn (shL (fS (rI p))) (fM (rI p));  j : ℕ;  hj : j < hn (shL (fS (rI q))) (fM (rI q))
  --> ⊢ shN (fS (rI p)) * shN (fS (rI q)) * (yc (shL (fS (rI p))) (fM (rI p)) i * (yc (shL (fS (rI q))) (fM (rI q)) j * …)) = rtc p i * (rtc q j * …)
  have g (x) : exp (-e * ‖x - C‖^2) = gto e C 0 x := by simp [gto]
  have a := (h.2.1 p hp).2 i hi; have b := (h.2.1 q hq).2 j hj
  --> a : ∀ k < 3, ruS (ru p i k) = fS (rI p) ∧ ruI (ru p i k) = Numerics.he (shL (fS (rI p))) (fM (rI p)) i k
  --> b : ∀ k < 3, ruS (ru q j k) = fS (rI q) ∧ ruI (ru q j k) = Numerics.he (shL (fS (rI q))) (fM (rI q)) j k
  simp only [g, mg, gto_triple (add_pos (shE2 _ _) he), Fin.prod_univ_three, rtc, rtr, a 0 (by omega), a 1 (by omega), a 2 (by omega), b 0 (by omega), b 1 (by omega), b 2 (by omega), Xn_ap, Fin.val_zero, Fin.val_one, Fin.val_two, Pi.zero_apply]
  ring
theorem ip_rc (n c) {f} (hf : Rapid f) : ip (rc n c) f = ∑ p ∈ Finset.range (n), c p * ip (rF p) f := ip_sum _ _ rF_r hf
def FM (n m : ℕ) (M : ℕ → ℕ → ℝ) (G : Orb → Orb → ℝ) : ℝ := ∑ a ∈ Finset.range (n), ∑ b ∈ Finset.range (m), M a b * G (rF a) (rF b)
section
variable (h : Rpa.Facts)
include h
theorem KK_z {z} (hz : z < rnz) (x) (m : ℕ → ℝ) : KK ⟨x, 0, m⟩ (zP z) = m (zt z) * zF z x := by
  have := (h.2.2.1 z hz).1.trans_le h.1.2.2.2.1
  --> this : zt z < nkk
  simp [KK, zP, this, Kt0, zF, gG]
theorem zOk_eq (k l) : ∑ a ∈ Finset.range (rnz), ∑ b ∈ Finset.range (rnz), rO k a * KK (zP a) (zP b) * rO l b = zOk k l := by
  simp only [zOk, zGO, mul_sum]
  --> ⊢ … = ∑ a ∈ range rnz, ∑ i ∈ range rnz, rO k a * (zG a i * rO l i)
  refine scr fun a _ => scr fun b hb => ?_
  --> a : ℕ;  x✝ : a < rnz;  b : ℕ;  hb : b < rnz
  --> ⊢ rO k a * KK (zP a) (zP b) * rO l b = rO k a * (zG a b * rO l b)
  rw [mul_assoc]; congr 2
  --> ⊢ KK (zP a) (zP b) = zG a b
  refine (KK_z h hb _ _).trans ?_
  --> ⊢ (if zt a = zt b then 1 else 0) * zF b (gP (zt a) (zi a 0) (zi a 1) (zi a 2)) = zG a b
  by_cases c : zt b = zt a
  --> c : zt b = zt a
  · simp [zG, c, zF, gG, nsq, gP, sum_range_succ]
  --> c : ¬zt b = zt a
  · simp [zG, c, Ne.symm c]
theorem vF_le (x) : ∑ k ∈ Finset.range (rnj), vF k x^2 ≤ ∑ t ∈ Finset.range (3), kc t := by
  have := ons KK_pos (fun _ : Fin 1 => ⟨x, 0, fun t => if t < 3 then 1 else 0⟩) (∅ : Finset ℕ) 0 zP rnz rnj zP rO (by simpa only [zOk_eq h] using quad_one h.2.2.2.1.1)
  have e (k) : ∑ b ∈ Finset.range (rnz), rO k b * KK ⟨x, 0, fun t => if t < 3 then 1 else 0⟩ (zP b) = vF k x := scr fun b hb => by
    --> k b : ℕ;  hb : b < rnz
    --> ⊢ rO k b * KK { x := x, w := 0, m := fun t => if t < 3 then 1 else 0 } (zP b) = rO k b * zF b x
    rw [KK_z h hb, if_pos (h.2.2.1 b hb).1, one_mul]
  have e2 : KK ⟨x, 0, fun t => if t < 3 then 1 else 0⟩ ⟨x, 0, fun t => if t < 3 then 1 else 0⟩ = ∑ t ∈ Finset.range (3), kc t := by
    rw [← sif h.1.2.2.2.1]; refine scr fun t _ => ?_
    --> t : ℕ;  x✝ : t < nkk
    --> ⊢ ….m t * ….m t * Kt t (|{ x := x, w := 0, m := fun t => if t < 3 then 1 else 0 }.w| + |{ x := x, w := 0, m := fun t => if t < 3 then 1 else 0 }.w|) (‖{ x := x, w := 0, m := fun t => if t < 3 then 1 else 0 }.x - { x := x, w := 0, m := fun t => if t < 3 then 1 else 0 }.x‖ ^ 2) = if t < 3 then kc t else 0
    by_cases c : t < 3 <;> simp [c, Kt0]
  simp only [e, e2, sum_empty, sub_zero, Fin.sum_univ_one, show Iio (0 : Fin 1) = ∅ from rfl] at this
  --> this : 0 - (∑ t ∈ range 3, kc t) / 2 - 0 / 2 + (∑ x_1 ∈ range rnj, vF x_1 x ^ 2) / 2 ≤ 0
  linarith
theorem rJ_eq {a z p} (ha : a < rn3) (hz : z < rnz) (hp : p < rn2) : ip (rF a) (fun x => zF z x * rF p x) = rJ a z p := by
  have k := (h.2.2.1 z hz).2
  --> k : ∀ k < 3, zi z k < gn (zt z) k
  have := gauss_rr h (hp.trans_le h.1.1) ha (ke_pos (zt z)) (zP z).x
  --> this : ∫ (x : Space), exp (-ke (zt z) * ‖x - (zP z).x‖ ^ 2) * (rF p x * rF a x) = ∑ i ∈ range (rtn p), rtc p i * ∑ j ∈ range (rtn a), rtc a j * (rtr 0 (ru p i 0) (ru a j 0) (ke (zt z)) ((zP z).x.ofLp 0) * rtr 1 (ru p i 1) (ru a j 1) (ke (zt z)) ((zP z).x.ofLp 1) * rtr 2 (ru p i 2) (ru a j 2) (ke (zt z)) ((zP z).x.ofLp 2))
  simp only [rJ, rT3, k 0 (by omega), k 1 (by omega), k 2 (by omega), if_true]
  --> ⊢ … = kc (zt z) * ∑ x ∈ range (rtn p), rtc p x * ∑ x_1 ∈ range (rtn a), rtc a x_1 * (rtr 0 (ru p x 0) (ru a x_1 0) (ke (zt z)) (gp (zt z) 0 (zi z 0)) * rtr 1 (ru p x 1) (ru a x_1 1) (ke (zt z)) (gp (zt z) 1 (zi z 1)) * rtr 2 (ru p x 2) (ru a x_1 2) (ke (zt z)) (gp (zt z) 2 (zi z 2)))
  refine .trans ?_ (congrArg (kc (zt z) * ·) this)
  --> ⊢ … = kc (zt z) * ∫ (x : Space), exp (-ke (zt z) * ‖x - (zP z).x‖ ^ 2) * (rF p x * rF a x)
  simp only [← integral_const_mul, ip, zF, gG, zP]; congr 1; ext; /-> x✝ : Space  ⊢ rF a x✝ * (kc (zt z) * exp (-ke (zt z) * ‖x✝ - gP (zt z) (zi z 0) (zi z 1) (zi z 2)‖ ^ 2) * rF p x✝) = kc (zt z) * (exp (-ke (zt z) * ‖x✝ - gP (zt z) (zi z 0) (zi z 1) (zi z 2)‖ ^ 2) * (rF p x✝ * rF a x✝)) -/ ring
theorem ra3_eq (i k r) : ip (rc rn3 (rL r)) (fun x => vF k x * rc rn2 (rPh i) x) = ra3 i k r := by
  rw [ip_rc _ _ (by fun_prop)]
  --> ⊢ (∑ p ∈ range rn3, rL r p * ip (rF p) fun x => vF k x * rc rn2 (rPh i) x) = ra3 i k r
  refine scr fun a ha => congrArg _ ?_
  --> a : ℕ;  ha : a < rn3  ⊢ (ip (rF a) fun x => vF k x * rc rn2 (rPh i) x) = ra2 i k a
  rw [show (fun x => vF k x * rc rn2 (rPh i) x) = fun x => ∑ z ∈ Finset.range (rnz), rO k z * ∑ p ∈ Finset.range (rn2), rPh i p * (zF z x * rF p x) by ext x; unfold vF rc; /-> x : Space  ⊢ (∑ z ∈ range rnz, rO k z * zF z x) * ∑ p ∈ range rn2, rPh i p * rF p x = … -/ sums,
    ip_sum' _ _ (fun z => by fun_prop) (rF_r a)]
  --> ⊢ (∑ i_1 ∈ range rnz, rO k i_1 * ip (rF a) fun x => ∑ p ∈ range rn2, rPh i p * (zF i_1 x * rF p x)) = ra2 i k a
  refine scr fun z hz => congrArg _ ?_
  --> z : ℕ;  hz : z < rnz  ⊢ (ip (rF a) fun x => ∑ p ∈ range rn2, rPh i p * (zF z x * rF p x)) = ra1 i a z
  rw [ip_sum' _ _ (fun z => by fun_prop) (rF_r a)]
  --> ⊢ (∑ i_1 ∈ range rn2, rPh i i_1 * ip (rF a) fun x => zF z x * rF i_1 x) = ra1 i a z
  exact scr fun p hp => congrArg _ (rJ_eq h ha hz hp)
theorem rb3_eq (i t r) : ip (rc rn3 (rL r)) (ξ i t) = rb3 i t r := by
  rw [ip_rc _ _ (by fun_prop)]
  --> ⊢ ∑ p ∈ range rn3, rL r p * ip (rF p) (ξ i t) = rb3 i t r
  refine scr fun a ha => congrArg _ ?_
  --> a : ℕ;  ha : a < rn3  ⊢ ip (rF a) (ξ i t) = rb2 i t a
  unfold ξ; rw [ip_sum' _ _ (fun z => by fun_prop) (rF_r a)]
  --> ⊢ (∑ i_1 ∈ range rnz, (if zt i_1 = t then 1 else 0) * ip (rF a) fun x => ∑ p ∈ range rn2, rC i i_1 p * (zF i_1 x * rF p x)) = rb2 i t a
  refine scr fun z hz => ?_
  --> z : ℕ;  hz : z < rnz
  --> ⊢ ((if zt z = t then 1 else 0) * ip (rF a) fun x => ∑ p ∈ range rn2, rC i z p * (zF z x * rF p x)) = if zt z = t then ∑ p ∈ range rn2, rC i z p * rJ a z p else 0
  rw [ip_sum' _ _ (fun z => by fun_prop) (rF_r a), scr fun p hp => congrArg (rC i z p * ·) (rJ_eq h ha hz hp)]; /-> ⊢ (if zt z = t then 1 else 0) * ∑ i_1 ∈ range rn2, rC i z i_1 * rJ a z i_1 = … -/ simp
theorem ξ_sq (i t) : ip (ξ i t) (ξ i t) = ∑ p ∈ Finset.range (rn2), rNp i t p := by
  let Z := range (gn t 0) ×ˢ range (gn t 1) ×ˢ range (gn t 2)
  let w (p) : Orb := fun x => ∑ z ∈ Z, rCg i t p z.1 z.2.1 z.2.2 * (gG t z.1 z.2.1 z.2.2 x * rF p x)
  have wr (p) : Rapid (w p) := rapid_lc Z _ fun z => by fun_prop
  have e : ξ i t = fun x => ∑ p ∈ Finset.range (rn2), 1 * w p x := by
    ext x; simp only [ξ, one_mul, mul_sum]; rw [sum_comm]
    --> x : Space
    --> ⊢ ∑ y ∈ range rn2, ∑ x_1 ∈ range rnz, (if zt x_1 = t then 1 else 0) * (rC i x_1 y * (zF x_1 x * rF y x)) = ∑ x_1 ∈ range rn2, w x_1 x
    refine scr fun p _ => ?_
    --> p : ℕ;  x✝ : p < rn2
    --> ⊢ ∑ x_1 ∈ range rnz, (if zt x_1 = t then 1 else 0) * (rC i x_1 p * (zF x_1 x * rF p x)) = w p x
    simp only [w]
    --> ⊢ … = ∑ z ∈ Z, rCg i t p z.1 z.2.1 z.2.2 * (gG t z.1 z.2.1 z.2.2 x * rF p x)
    rw [sum_congr (s₁ := Z) rfl fun z hz => by rw [rCg, if_pos (by simpa [Z] using hz), sum_mul], sum_comm]
    --> ⊢ … = ∑ y ∈ range rnz, ∑ x_1 ∈ Z, (if zt y = t ∧ zi y 0 = x_1.1 ∧ zi y 1 = x_1.2.1 ∧ zi y 2 = x_1.2.2 then kc t * rC i y p else 0) * (gG t x_1.1 x_1.2.1 x_1.2.2 x * rF p x)
    refine scr fun z hz => ?_
    --> z : ℕ;  hz : z < rnz
    --> ⊢ (if zt z = t then 1 else 0) * (rC i z p * (zF z x * rF p x)) = ∑ x_1 ∈ Z, (if zt z = t ∧ zi z 0 = x_1.1 ∧ zi z 1 = x_1.2.1 ∧ zi z 2 = x_1.2.2 then kc t * rC i z p else 0) * …
    by_cases c : zt z = t
    --> c : zt z = t
    · have k := (h.2.2.1 z hz).2
      --> k : ∀ k < 3, zi z k < gn (zt z) k
      subst c
      --> ⊢ (if zt z = zt z then 1 else 0) * (rC i z p * (zF z x * rF p x)) = ∑ x_1 ∈ Z, (if zt z = zt z ∧ … then kc (zt z) * rC i z p else 0) * (gG (zt z) x_1.1 x_1.2.1 x_1.2.2 x * rF p x)
      rw [sum_eq_single_of_mem (zi z 0, zi z 1, zi z 2) (by simp [Z, k]) fun y _ n => by rw [if_neg (by rintro ⟨-, a, b, c⟩; exact n (by rw [a, b, c])), zero_mul]]
      --> ⊢ … = (if zt z = zt z ∧ zi z 0 = (zi z 0, zi z 1, zi z 2).1 ∧ zi z 1 = (zi z 0, zi z 1, zi z 2).2.1 ∧ zi z 2 = (zi z 0, zi z 1, zi z 2).2.2 then kc (zt z) * rC i z p else 0) * (gG (zt z) (zi z 0, zi z 1, zi z 2).1 (zi z 0, zi z 1, zi z 2).2.1 (zi z 0, zi z 1, zi z 2).2.2 x * rF p x)
      simp [zF]; /-> ⊢ rC i z p * (kc (zt z) * gG (zt z) (zi z 0) (zi z 1) (zi z 2) x * rF p x) = kc (zt z) * rC i z p * (gG (zt z) (zi z 0) (zi z 1) (zi z 2) x * rF p x) -/ ring
    --> c : ¬zt z = t
    · simp [c]
  rw [e, ip_ss _ _ _ _ wr wr]; simp only [one_mul]
  --> ⊢ ∑ x ∈ range rn2, ∑ x_1 ∈ range rn2, ip (w x) (w x_1) = ∑ p ∈ range rn2, rNp i t p
  rw [tri_sum _ _ fun _ _ => ip_comm ..]
  --> ⊢ ∑ i ∈ range rn2, ∑ j ∈ range (i + 1), (if i = j then 1 else 2) * ip (w i) (w j) = ∑ p ∈ range rn2, rNp i t p
  refine scr fun p hp => scr fun q hq => congrArg _ ?_
  --> p : ℕ;  hp : p < rn2;  q : ℕ;  hq : q < p + 1
  --> ⊢ ip (w p) (w q) = ∑ m ∈ range (rtn p), rtc p m * ∑ n ∈ range (rtn q), rtc q n * rten i t p q m n
  have k (a b c d e f) : ip (fun x => gG t a b c x * rF p x) (fun x => gG t d e f x * rF q x) = ∑ m ∈ Finset.range (rtn p), rtc p m * ∑ n ∈ Finset.range (rtn q), rtc q n *
      (rt4 0 (ru p m 0) (ru q n 0) t a d * rt4 1 (ru p m 1) (ru q n 1) t b e * rt4 2 (ru p m 2) (ru q n 2) t c f) := by
    have n := h.1.1
    --> n : rn2 ≤ rn3
    have := congrArg (exp (-(ke t/2) * (gp t 0 a - gp t 0 d)^2) * exp (-(ke t/2) * (gp t 1 b - gp t 1 e)^2) * exp (-(ke t/2) * (gp t 2 c - gp t 2 f)^2) * ·)
      (gauss_rr h (p := p) (q := q) (by omega) (by omega) (mul_pos two_pos (ke_pos t)) !₂[(gp t 0 a + gp t 0 d)/2, (gp t 1 b + gp t 1 e)/2, (gp t 2 c + gp t 2 f)/2])
    refine .trans ?_ (this.trans ?_)
    --> ⊢ … = exp (-(ke t / 2) * (gp t 0 a - gp t 0 d) ^ 2) * exp (-(ke t / 2) * (gp t 1 b - gp t 1 e) ^ 2) * exp (-(ke t / 2) * (gp t 2 c - gp t 2 f) ^ 2) * ∫ (x : Space), exp (-(2 * ke t) * ‖x - !₂[(gp t 0 a + gp t 0 d) / 2, (gp t 1 b + gp t 1 e) / 2, (gp t 2 c + gp t 2 f) / 2]‖ ^ 2) * (rF p x * rF q x)
    · simp only [← integral_const_mul, ip]; congr 1; ext x
      --> x : Space  ⊢ gG t a b c x * rF p x * (gG t d e f x * rF q x) = … * (… * (rF p x * rF q x))
      rw [mul_mul_mul_comm, ← mul_assoc _ (exp _) (_ * _)]; congr 1
      --> ⊢ gG t a b c x * gG t d e f x = … * …
      simp only [gG, ← Real.exp_add]; congr 1
      --> ⊢ -ke t * ‖x - gP t a b c‖ ^ 2 + -ke t * ‖x - gP t d e f‖ ^ 2 = -(ke t / 2) * (gp t 0 a - gp t 0 d) ^ 2 + -(ke t / 2) * (gp t 1 b - gp t 1 e) ^ 2 + -(ke t / 2) * (gp t 2 c - gp t 2 f) ^ 2 + -(2 * ke t) * …
      simp [nsq, gP]; ring
    · simp only [rt4, Matrix.cons_val]; sums
  simp only [w]
  --> ⊢ (ip (fun x => ∑ z ∈ Z, rCg i t p z.1 z.2.1 z.2.2 * (gG t z.1 z.2.1 z.2.2 x * rF p x)) fun x => ∑ z ∈ Z, rCg i t q z.1 z.2.1 z.2.2 * (gG t z.1 z.2.1 z.2.2 x * rF q x)) = …
  rw [ip_ss _ _ _ _ (fun _ => by fun_prop) (fun _ => by fun_prop)]
  --> ⊢ (∑ i_1 ∈ Z, rCg i t p i_1.1 i_1.2.1 i_1.2.2 * ∑ j ∈ Z, rCg i t q j.1 j.2.1 j.2.2 * ip (fun x => gG t i_1.1 i_1.2.1 i_1.2.2 x * rF p x) fun x => gG t j.1 j.2.1 j.2.2 x * rF q x) = …
  trans ∑ m ∈ Finset.range (rtn p), rtc p m * ∑ n ∈ Finset.range (rtn q), rtc q n * ∑ z ∈ Z, rCg i t p z.1 z.2.1 z.2.2 * ∑ y ∈ Z, rt4 0 (ru p m 0) (ru q n 0) t z.1 y.1 * (rt4 1 (ru p m 1) (ru q n 1) t z.2.1 y.2.1 * (rt4 2 (ru p m 2) (ru q n 2) t z.2.2 y.2.2 * rCg i t q y.1 y.2.1 y.2.2))
  --> ⊢ … = ∑ m ∈ range (rtn p), rtc p m * ∑ n ∈ range (rtn q), rtc q n * ∑ z ∈ Z, rCg i t p z.1 z.2.1 z.2.2 * ∑ y ∈ Z, rt4 0 (ru p m 0) (ru q n 0) t z.1 y.1 * (rt4 1 (ru p m 1) (ru q n 1) t z.2.1 y.2.1 * (rt4 2 (ru p m 2) (ru q n 2) t z.2.2 y.2.2 * rCg i t q y.1 y.2.1 y.2.2))
  · simp only [k]; /-> ⊢ ∑ x ∈ Z, rCg i t p x.1 x.2.1 x.2.2 * ∑ x_1 ∈ Z, rCg i t q x_1.1 x_1.2.1 x_1.2.2 * ∑ m ∈ range (rtn p), rtc p m * ∑ n ∈ range (rtn q), rtc q n * (rt4 0 (ru p m 0) (ru q n 0) t x.1 x_1.1 * rt4 1 (ru p m 1) (ru q n 1) t x.2.1 x_1.2.1 * rt4 2 (ru p m 2) (ru q n 2) t x.2.2 x_1.2.2) = … -/ sums
  --> ⊢ ∑ m ∈ range (rtn p), rtc p m * ∑ n ∈ range (rtn q), rtc q n * ∑ z ∈ Z, rCg i t p z.1 z.2.1 z.2.2 * ∑ y ∈ Z, rt4 0 (ru p m 0) (ru q n 0) t z.1 y.1 * (rt4 1 (ru p m 1) (ru q n 1) t z.2.1 y.2.1 * (rt4 2 (ru p m 2) (ru q n 2) t z.2.2 y.2.2 * rCg i t q y.1 y.2.1 y.2.2)) = …
  refine scr fun m _ => congrArg _ (scr fun n _ => congrArg _ ?_)
  --> m : ℕ;  x✝¹ : m < rtn p;  n : ℕ;  x✝ : n < rtn q  ⊢ … = rten i t p q m n
  simp only [Z, sum_product, ← mul_sum]
  --> ⊢ ∑ x ∈ range (gn t 0), ∑ x_1 ∈ range (gn t 1), ∑ x_2 ∈ range (gn t 2), rCg i t p x x_1 x_2 * ∑ x_3 ∈ range (gn t 0), rt4 0 (ru p m 0) (ru q n 0) t x x_3 * ∑ x ∈ range (gn t 1), rt4 1 (ru p m 1) (ru q n 1) t x_1 x * ∑ x_4 ∈ range (gn t 2), rt4 2 (ru p m 2) (ru q n 2) t x_2 x_4 * rCg i t q x_3 x x_4 = rten i t p q m n
  simp +contextual only [rten, rT4, ← mem_range, and_self, if_true]
theorem rpa_one (hH : Harm.Facts) (hM : Mol.Facts) {f} (hf : Rapid f) :
    FM rn2 rn3 rN1 (fun a b => ip a f * ip b f) - FM rn2 rn2 rN3 (fun a b => ip a f * ip b f) + rEta * FM rn3 rn3 rX3 (fun a b => ip a f * ip b f)
    - (∑ k ∈ Finset.range (rnk), ∑ i ∈ Finset.range (rno), (ip (fun x => vF k x * rc rn2 (rBt k i) x) f * ip (rc rn2 (rPh i)) f - ip (fun x => vF k x * rc rn2 (rPh i) x) f * ip (rc rn2 (rBt k i)) f)) ≤ rEta * ip f f := by
  have SS {n} (hn : n ≤ rn3) (c d) : ip (rc n c) (rc n d) = ∑ p ∈ Finset.range (n), c p * ∑ q ∈ Finset.range (n), d q * rS p q :=
    (ip_ss _ _ _ _ rF_r rF_r).trans (scr fun p hp => congrArg _ (scr fun q hq => congrArg _ (sM_eq hH hM (h.2.1 p (by omega)).1 (h.2.1 q (by omega)).1).symm))
  have B : Bes (range rm3) fun r => rc rn3 (rL r) := ⟨fun _ => rc_r _ _, by simp only [SS le_rfl]; /-> ⊢ ∀ (c : ℕ → ℝ), ∑ x ∈ range rm3, ∑ x_1 ∈ range rm3, (c x * ∑ p ∈ range rn3, rL x p * ∑ q ∈ range rn3, rL x_1 q * rS p q) * c x_1 ≤ ∑ i ∈ range rm3, c i ^ 2 -/ exact quad_one h.2.2.2.2.1⟩
  have N := B.nn hf
  --> N : 0 ≤ perp (range rm3) (fun r => rc rn3 (rL r)) f f
  set P := perp (range rm3) (fun r => rc rn3 (rL r)) f f with hP
  have r (k i) : Rapid fun x => vF k x * rc rn2 (rPh i) x := by fun_prop
  have A (i) : (∑ k ∈ Finset.range (rnk), ((∑ r ∈ Finset.range (rm3), ra3 i k r * ip (rc rn3 (rL r)) f) * -ip (rc rn2 (rBt k i)) f - rLam * (-ip (rc rn2 (rBt k i)) f * -ip (rc rn2 (rBt k i)) f) - ip (fun x => vF k x * rc rn2 (rPh i) x) f * -ip (rc rn2 (rBt k i)) f)) ≤ rRa i / (4*rLam) * P := by
    have l := h.1.2.2.1
    --> l : 0 < rLam
    have := slr (n := rnk) fun k _ => B.low (r k i) hf (-ip (rc rn2 (rBt k i)) f) l
    simp only [ra3_eq h] at this
    refine this.trans ?_
    --> ⊢ ∑ i_1 ∈ range rnk, (perp (range rm3) (fun r => rc rn3 (rL r)) (fun x => vF i_1 x * rc rn2 (rPh i) x) fun x => vF i_1 x * rc rn2 (rPh i) x) / (4 * rLam) * perp (range rm3) (fun r => rc rn3 (rL r)) f f ≤ rRa i / (4 * rLam) * P
    rw [← sum_mul, ← sum_div]; gcongr
    --> ⊢ (∑ i_1 ∈ range rnk, perp (range rm3) (fun r => rc rn3 (rL r)) … …) ≤ rRa i
    refine (sum_le_sum_of_subset_of_nonneg (range_mono h.1.2.1) fun k _ _ => B.nn (r k i)).trans ?_
    --> ⊢ (∑ i_1 ∈ range rnj, …) ≤ rRa i
    simp only [perp, ra3_eq h, sum_sub_distrib, rRa, sub_le_sub_iff_right, rPP, ← SS h.1.1]
    --> ⊢ (∑ x ∈ range rnj, ip (fun x_1 => vF x x_1 * rc rn2 (rPh i) x_1) fun x_1 => vF x x_1 * rc rn2 (rPh i) x_1) ≤ (∑ t ∈ range 3, kc t) * ip (rc rn2 (rPh i)) (rc rn2 (rPh i))
    simp only [ip]
    --> ⊢ ∑ x ∈ range rnj, ∫ (x_1 : Space), vF x x_1 * rc rn2 (rPh i) x_1 * (vF x x_1 * rc rn2 (rPh i) x_1) ≤ (∑ t ∈ range 3, kc t) * ∫ (x : Space), rc rn2 (rPh i) x * rc rn2 (rPh i) x
    rw [← integral_finsetSum _ fun k _ => by fun_prop, ← integral_const_mul]
    --> ⊢ ∫ (a : Space), ∑ i_1 ∈ range rnj, vF i_1 a * rc rn2 (rPh i) a * (vF i_1 a * rc rn2 (rPh i) a) ≤ ∫ (a : Space), (∑ t ∈ range 3, kc t) * (rc rn2 (rPh i) a * rc rn2 (rPh i) a)
    refine integral_mono (by fun_prop) (by fun_prop) fun x => le_trans (le_of_eq ?_) (mul_le_mul_of_nonneg_right (vF_le h x) (mul_self_nonneg _))
    --> x : Space
    --> ⊢ ∑ i_1 ∈ range rnj, vF i_1 x * rc rn2 (rPh i) x * (vF i_1 x * rc rn2 (rPh i) x) = (∑ k ∈ range rnj, vF k x ^ 2) * (rc rn2 (rPh i) x * rc rn2 (rPh i) x)
    sums
  have C (i) (hi : i < rno) := slr fun t ht => B.low (ξ_r i t) hf (ip (rc rn2 (rPh i)) f) (h.1.2.2.2.2.2 i hi t ht)
  --> C : ∀ i < rno, ∑ i_1 ∈ range 3, ((∑ r ∈ range rm3, ip (rc rn3 (rL r)) (ξ i i_1) * ip (rc rn3 (rL r)) f) * ip (rc rn2 (rPh i)) f - rLb i i_1 * (ip (rc rn2 (rPh i)) f * ip (rc rn2 (rPh i)) f) - ip (ξ i i_1) f * ip (rc rn2 (rPh i)) f) ≤ ∑ i_1 ∈ range 3, perp (range rm3) (fun r => rc rn3 (rL r)) (ξ i i_1) (ξ i i_1) / (4 * rLb i i_1) * perp (range rm3) (fun r => rc rn3 (rL r)) f f
  have e (i t) : perp (range rm3) (fun r => rc rn3 (rL r)) (ξ i t) (ξ i t) = rRb i t := by simp only [perp, ξ_sq h, rb3_eq h, rRb]
  simp only [e, rb3_eq h, ← hP, ← sum_mul _ _ P] at C
  --> C : ∀ i < rno, ∑ x ∈ range 3, ((∑ x_1 ∈ range rm3, rb3 i x x_1 * ip (rc rn3 (rL x_1)) f) * ip (rc rn2 (rPh i)) f - rLb i x * … - ip (ξ i x) f * ip (rc rn2 (rPh i)) f) ≤ (∑ i_1 ∈ range 3, rRb i i_1 / (4 * rLb i i_1)) * P
  have D := slr fun i hi => add_le_add (A i) (C i hi)
  simp only [← add_mul _ _ P, ← sum_mul _ _ P] at D
  have D := D.trans (mul_le_mul_of_nonneg_right h.2.2.2.2.2.2.1 N)
  have x (i) : ∑ t ∈ Finset.range (3), ip (ξ i t) f = ∑ k ∈ Finset.range (rnk), ip (fun x => vF k x * rc rn2 (rBt k i) x) f := by
    simp only [ip]
    --> ⊢ ∑ t ∈ range 3, ∫ (x : Space), ξ i t x * f x = ∑ k ∈ range rnk, ∫ (x : Space), vF k x * rc rn2 (rBt k i) x * f x
    rw [← integral_finsetSum _ fun k _ => by fun_prop, ← integral_finsetSum _ fun k _ => by fun_prop]
    --> ⊢ ∫ (a : Space), ∑ i_1 ∈ range 3, ξ i i_1 a * f a = ∫ (a : Space), ∑ i_1 ∈ range rnk, vF i_1 a * rc rn2 (rBt i_1 i) a * f a
    refine congrArg (integral _) (funext fun x => ?_); rw [← sum_mul, ← sum_mul]; congr 1
    --> x : Space  ⊢ ∑ i_1 ∈ range 3, ξ i i_1 x = ∑ i_1 ∈ range rnk, vF i_1 x * rc rn2 (rBt i_1 i) x
    simp only [ξ]; rw [sum_comm]
    --> ⊢ ∑ y ∈ range rnz, ∑ x_1 ∈ range 3, (if zt y = x_1 then 1 else 0) * ∑ p ∈ range rn2, rC i y p * (zF y x * rF p x) = …
    simp only [ite_mul, zero_mul, one_mul, sum_ite_eq, mem_range]
    --> ⊢ (∑ x_1 ∈ range rnz, if zt x_1 < 3 then ∑ p ∈ range rn2, rC i x_1 p * (zF x_1 x * rF p x) else 0) = …
    rw [scr fun z hz => if_pos (h.2.2.1 z hz).1]
    --> ⊢ ∑ i_1 ∈ range rnz, ∑ p ∈ range rn2, rC i i_1 p * (zF i_1 x * rF p x) = …
    simp only [rC, vF, rc]; /-> ⊢ ∑ i_1 ∈ range rnz, ∑ p ∈ range rn2, (∑ k ∈ range rnk, rO k i_1 * rBt k i p) * (zF i_1 x * rF p x) = ∑ i_1 ∈ range rnk, (∑ z ∈ range rnz, rO i_1 z * zF z x) * ∑ p ∈ range rn2, rBt i_1 i p * rF p x -/ sums
  have x2 : ∑ i ∈ Finset.range (rno), ∑ t ∈ Finset.range (3), ip (ξ i t) f * ip (rc rn2 (rPh i)) f = ∑ i ∈ Finset.range (rno), ∑ k ∈ Finset.range (rnk), ip (fun x => vF k x * rc rn2 (rBt k i) x) f * ip (rc rn2 (rPh i)) f := by simp only [← sum_mul, x]
  have f1 : FM rn2 rn3 rN1 (fun a b => ip a f * ip b f) = (∑ i ∈ Finset.range (rno), ∑ t ∈ Finset.range (3), (∑ r ∈ Finset.range (rm3), rb3 i t r * ip (rc rn3 (rL r)) f) * ip (rc rn2 (rPh i)) f) - ∑ i ∈ Finset.range (rno), ∑ k ∈ Finset.range (rnk), (∑ r ∈ Finset.range (rm3), ra3 i k r * ip (rc rn3 (rL r)) f) * ip (rc rn2 (rBt k i)) f := by
    simp only [FM, rN1, rN0, ip_rc _ _ hf, sum_sub_distrib, sub_mul]; cg2 <;> sums
  have f2 : FM rn2 rn2 rN3 (fun a b => ip a f * ip b f) = (∑ i ∈ Finset.range (rno), ∑ t ∈ Finset.range (3), rLb i t * (ip (rc rn2 (rPh i)) f * ip (rc rn2 (rPh i)) f)) + ∑ i ∈ Finset.range (rno), ∑ k ∈ Finset.range (rnk), rLam * (ip (rc rn2 (rBt k i)) f * ip (rc rn2 (rBt k i)) f) := by
    simp only [FM, rN3, ip_rc _ _ hf, sum_add_distrib, add_mul]; cg2 <;> sums
  have f3 : FM rn3 rn3 rX3 (fun a b => ip a f * ip b f) = ip f f - P := by
    simp only [FM, rX3, hP, perp, sub_sub_cancel, ip_rc _ _ hf]; /-> ⊢ ∑ a ∈ range rn3, ∑ b ∈ range rn3, (∑ r ∈ range rm3, rL r a * rL r b) * (ip (rF a) f * ip (rF b) f) = ∑ x ∈ range rm3, (∑ p ∈ range rn3, rL x p * ip (rF p) f) * ∑ p ∈ range rn3, rL x p * ip (rF p) f -/ sums
  rw [f1, f2, f3, sum_comm (s := range rnk)]
  simp only [mul_neg, neg_mul, neg_neg, sum_sub_distrib, sum_add_distrib, sum_neg_distrib] at D ⊢
  linarith
theorem rpa (hH : Harm.Facts) (hM : Mol.Facts) {ψ} (S : St ψ) (c : ℕ → ℝ) :
    FM rn3 rn3 rNN (g1 ψ) - 24 * rEta ≤ (∑ k ∈ Finset.range (rnk), ∫ x, (∑ i, vF k (x i) - c k)^2 * ψ x^2) / 2 := by
  have SS (c d) : ip (rc rn2 c) (rc rn2 d) = ∑ p ∈ Finset.range (rn2), c p * ∑ q ∈ Finset.range (rn2), d q * rS p q :=
    (ip_ss _ _ _ _ rF_r rF_r).trans (scr fun p hp => congrArg _ (scr fun q hq => congrArg _ (sM_eq hH hM (h.2.1 p (hp.trans_le h.1.1)).1 (h.2.1 q (hq.trans_le h.1.1)).1).symm))
  have A := rpa_op S rnk rno vF_r (fun i => rc_r rn2 (rPh i)) (fun k i => rc_r rn2 (rBt k i)) c rEt rLa h.1.2.2.2.2.1 h.2.2.2.2.2.1.1 h.2.2.2.2.2.1.2
  have B := lift0 S (F := fun G => FM rn2 rn3 rN1 G - FM rn2 rn2 rN3 G + rEta * FM rn3 rn3 rX3 G
    - (∑ k ∈ Finset.range (rnk), ∑ i ∈ Finset.range (rno), (G (fun x => vF k x * rc rn2 (rBt k i) x) (rc rn2 (rPh i)) - G (fun x => vF k x * rc rn2 (rPh i) x) (rc rn2 (rBt k i)))))
    (by unfold FM; lin; all_goals fun_prop) rEta fun u hu => rpa_one h hH hM hu.rapid
  --> B : FM rn2 rn3 rN1 (g1 ψ) - FM rn2 rn2 rN3 (g1 ψ) + rEta * FM rn3 rn3 rX3 (g1 ψ) - ∑ k ∈ range rnk, ∑ i ∈ range rno, (g1 ψ (fun x => vF k x * rc rn2 (rBt k i) x) (rc rn2 (rPh i)) - g1 ψ (fun x => vF k x * rc rn2 (rPh i) x) (rc rn2 (rBt k i))) ≤ 24 * rEta
  have e : FM rn3 rn3 rNN (g1 ψ) = rEta * FM rn3 rn3 rX3 (g1 ψ) + (FM rn2 rn3 rN1 (g1 ψ) + (FM rn2 rn2 rN2 (g1 ψ) - FM rn2 rn2 rN3 (g1 ψ))) := by
    simp only [FM, rNN, add_mul, ite_mul, zero_mul, sum_add_distrib, sum_ite_irrel, sum_const_zero, sif h.1.1, sub_mul, sum_sub_distrib, mul_sum, mul_assoc]
  have p (i j) : ip (rc rn2 (rPh i)) (rc rn2 (rPh j)) = rPP i j := SS _ _
  have b (k i j) : ip (rc rn2 (rBt k i)) (rc rn2 (rBt k j)) = rBB k i j := SS _ _
  have g (c d) : g1 ψ (rc rn2 c) (rc rn2 d) = _ := g1_ss rn2 rn2 c d rF_r
  --> g : ∀ (c d : ℕ → ℝ), g1 ψ (rc rn2 c) (rc rn2 d) = ∑ i ∈ range rn2, c i * ∑ j ∈ range rn2, d j * g1 ψ (rF i) (rF j)
  have e2 : FM rn2 rn2 rN2 (g1 ψ) = 1/2 * ((∑ k ∈ Finset.range (rnk), (1+rEt k) * ∑ i ∈ Finset.range (rno), ∑ j ∈ Finset.range (rno), rPP i j * g1 ψ (rc rn2 (rBt k i)) (rc rn2 (rBt k j)))
      - (∑ i ∈ Finset.range (rno), ∑ k ∈ Finset.range (rnk), ∑ l ∈ Finset.range (rnk), 2 * rPP i i * rLa i k l * g1 ψ (rc rn2 (rBt k i)) (rc rn2 (rBt l i)))
      - ∑ k ∈ Finset.range (rnk), (1+rEt k) * ∑ i ∈ Finset.range (rno), ∑ j ∈ Finset.range (rno), rBB k i j * g1 ψ (rc rn2 (rPh i)) (rc rn2 (rPh j))) := by
    simp only [FM, rN2, mul_assoc (1/2 : ℝ), ← mul_sum _ _ (1/2 : ℝ)]; congr 1
    --> ⊢ ∑ i ∈ range rn2, ∑ i_1 ∈ range rn2, (∑ k ∈ range rnk, ∑ i_2 ∈ range rno, rBt k i_2 i * rQ1 k i_2 i_1 - ∑ k ∈ range rnk, ∑ i_2 ∈ range rno, rBt k i_2 i * rQ2 k i_2 i_1 - ∑ i_2 ∈ range rno, ∑ j ∈ range rno, rHH i_2 j * rPh i_2 i * rPh j i_1) * g1 ψ (rF i) (rF i_1) = … - …
    simp only [sub_mul, sum_sub_distrib, g, rQ1, rQ2, rHH]
    refine congrArg₂ _ (congrArg₂ _ ?_ ?_) ?_ <;> sums
  simp only [p, b, sum_sub_distrib, mul_sub] at A B
  --> B : … - (∑ x ∈ range rnk, ∑ x_1 ∈ range rno, g1 ψ (fun x_2 => vF x x_2 * rc rn2 (rBt x x_1) x_2) (rc rn2 (rPh x_1)) - ∑ x ∈ range rnk, ∑ x_1 ∈ range rno, g1 ψ (fun x_2 => vF x x_2 * rc rn2 (rPh x_1) x_2) (rc rn2 (rBt x x_1))) ≤ 24 * rEta
  linarith
end
end W
end
end

-- Module Geo
section
set_option maxHeartbeats 800000
noncomputable section
namespace W
open QM Finset Numerics
open Real (exp)
def I2 (A B w : ℝ) (e f : ℕ) : ℝ := ∫ x : ℝ, ∫ y : ℝ, x^e * y^f * exp (-A*x^2 - B*y^2 + 2*w*x*y)
section
variable {A B w : ℝ} (hA : 0 < A) (hB : 0 < B) (hD : 0 < A*B - w^2)
include hA hB hD
theorem I2_t (e f : ℕ) : Trial fun p : ℝ × ℝ => p.1^e * p.2^f * exp (-A*p.1^2 - B*p.2^2 + 2*w*p.1*p.2) := by
  refine (Trial.exp_of_sq (a := (A*B-w^2)/(A+B)) (by fun_prop) (by positivity) 0 fun p => ?_).tempered_mul (by fun_prop)
  --> p : ℝ × ℝ  ⊢ -A * p.1 ^ 2 - B * p.2 ^ 2 + 2 * w * p.1 * p.2 ≤ 0 - (A * B - w ^ 2) / (A + B) * ‖p‖ ^ 2
  have n : ‖p‖^2 ≤ p.1^2 + p.2^2 := by
    rw [Prod.norm_def]; /-> ⊢ max ‖p.1‖ ‖p.2‖ ^ 2 ≤ p.1 ^ 2 + p.2 ^ 2 -/ rcases max_choice ‖p.1‖ ‖p.2‖ with h | h <;> rw [h] <;> simp [sq_nonneg]
  have : (A*B-w^2)/(A+B) * ‖p‖^2 ≤ A*p.1^2 + B*p.2^2 - 2*w*p.1*p.2 := by
    rw [div_mul_eq_mul_div, div_le_iff₀ (by positivity)]
    --> ⊢ (A * B - w ^ 2) * ‖p‖ ^ 2 ≤ (A * p.1 ^ 2 + B * p.2 ^ 2 - 2 * w * p.1 * p.2) * (A + B)
    linarith [mul_le_mul_of_nonneg_left n hD.le, sq_nonneg (A*p.1 - w*p.2), sq_nonneg (B*p.2 - w*p.1)]
  linarith
theorem I2_prod (e f) : I2 A B w e f = ∫ p : ℝ × ℝ, p.1^e * p.2^f * exp (-A*p.1^2 - B*p.2^2 + 2*w*p.1*p.2) := by
  have : (volume : Measure (ℝ × ℝ)).IsAddHaarMeasure := Measure.prod.instIsAddHaarMeasure _ _
  exact (integral_prod _ (I2_t hA hB hD e f).integrable).symm
theorem I2_parts (e f : ℕ) (u v : ℝ) : u*e * I2 A B w (e-1) f + v*f * I2 A B w e (f-1) + (2*w*v-2*A*u) * I2 A B w (e+1) f + (2*w*u-2*B*v) * I2 A B w e (f+1) = 0 := by
  have : (volume : Measure (ℝ × ℝ)).IsAddHaarMeasure := Measure.prod.instIsAddHaarMeasure _ _
  have i (e f) (c : ℝ) := (I2_t hA hB hD e f).integrable.const_mul c
  --> i : ∀ (e f : ℕ) (c : ℝ), Integrable (fun x => c * (x.1 ^ e * x.2 ^ f * exp (-A * x.1 ^ 2 - B * x.2 ^ 2 + 2 * w * x.1 * x.2))) volume
  simp only [I2_prod hA hB hD, ← integral_const_mul]
  rw [← integral_add (i _ _ _) (i _ _ _), ← integral_add ((i _ _ _).fun_add (i _ _ _)) (i _ _ _), ← integral_add (((i _ _ _).fun_add (i _ _ _)).fun_add (i _ _ _)) (i _ _ _), ← integral_pd (I2_t hA hB hD e f) (u, v)]
  refine congrArg (integral _) (funext fun p => (pd_of_line (by fun_prop) ?_).symm)
  --> p : ℝ × ℝ  ⊢ (long)
  have x := ((hasDerivAt_id' (0:ℝ)).mul_const u).const_add p.1
  --> x : HasDerivAt (fun x => p.1 + x * u) (1 * u) 0  ⊢ (long)
  have y := ((hasDerivAt_id' (0:ℝ)).mul_const v).const_add p.2
  --> y : HasDerivAt (fun x => p.2 + x * v) (1 * v) 0  ⊢ (long)
  exact (((x.fun_pow e).fun_mul (y.fun_pow f)).fun_mul ((((x.fun_pow 2).const_mul (-A)).fun_sub ((y.fun_pow 2).const_mul B)).fun_add ((x.const_mul (2*w)).fun_mul y)).exp).congr_deriv (by simp; ring)
theorem I2_zero : I2 A B w 0 0 = Real.pi / √(A*B - w^2) := by
  have this (x y : ℝ) : exp (-A*x^2 - B*y^2 + 2*w*x*y) = exp (-((A*B-w^2)/B) * x^2) * exp (-B * (y - w*x/B)^2) := by
    rw [← Real.exp_add]; congr 1; field_simp; /-> ⊢ B * (-(A * x ^ 2) - B * y ^ 2 + x * y * 2 * w) = -(x ^ 2 * (A * B - w ^ 2)) + -(B * y - x * w) ^ 2 -/ ring
  simp only [I2, pow_zero, one_mul, this, integral_const_mul, integral_sub_right_eq_self (fun y : ℝ => exp (-B * y^2)), integral_mul_const, integral_gaussian]
  --> ⊢ √(Real.pi / ((A * B - w ^ 2) / B)) * √(Real.pi / B) = Real.pi / √(A * B - w ^ 2)
  rw [← Real.sqrt_mul (by positivity), show Real.pi / ((A*B-w^2)/B) * (Real.pi / B) = Real.pi^2 / (A*B-w^2) by field_simp, Real.sqrt_div' _ hD.le, Real.sqrt_sq Real.pi_pos.le]
end
def hk (e j : ℕ) : ℝ := e.choose j * gmo (e-j)
theorem hk_lt {e j} (h : e < j) : hk e j = 0 := by simp [hk, Nat.choose_eq_zero_of_lt h]
theorem gmo_odd (n : ℕ) : gmo (2*n+1) = 0 := by
  induction n with
  | zero => simp [gmo_succ]
  | succ n ih => rw [gmo_succ, show 2*(n+1)-1 = 2*n+1 by omega, ih, mul_zero]
theorem hk_ne {e j} (h : hk e j ≠ 0) : j ≤ e ∧ (e+j)%2 = 0 := by
  have a : j ≤ e := not_lt.1 fun c => h (hk_lt c)
  refine ⟨a, by_contra fun c => h ?_⟩
  --> c : ¬(e + j) % 2 = 0  ⊢ hk e j = 0
  rw [hk, show e-j = 2*((e-j)/2)+1 by omega, gmo_odd, mul_zero]
theorem hk_d (e j : ℕ) : (j+1) * hk e (j+1) = e * hk (e-1) j := by
  rcases e with _ | e; simp [hk]
  have : ((e:ℝ)+1) * e.choose j = (e+1).choose (j+1) * (j+1) := by exact_mod_cast Nat.add_one_mul_choose_eq e j
  simp only [hk, Nat.add_sub_add_right, Nat.add_sub_cancel]; push_cast; linear_combination -gmo (e-j) * this
theorem hk_s0 (e : ℕ) : hk (e+1) 0 = e * hk (e-1) 0 := by simp [hk, gmo_succ]
theorem hk_s (e j : ℕ) : hk (e+1) (j+1) = e * hk (e-1) (j+1) + hk e j := …  -- left out, as it's proved elsewhere
def Mh (ρ : ℝ) (N e f : ℕ) : ℝ := ∑ j ∈ Finset.range (N), (j.factorial * hk e j * hk f j) * ρ^j
theorem Mh_comm (ρ N e f) : Mh ρ N e f = Mh ρ N f e := scr fun _ _ => by ring
theorem Mh_s (ρ : ℝ) {N e : ℕ} (f : ℕ) (h : e < N) : Mh ρ (N+1) (e+1) f = e * Mh ρ (N+1) (e-1) f + f * ρ * Mh ρ (N+1) e (f-1) := by
  rw [Mh, Mh, Mh, sum_range_succ', sum_range_succ', sum_range_succ, hk_lt h, hk_s0]
  --> ⊢ ∑ k ∈ range N, ↑(k + 1).factorial * hk (e + 1) (k + 1) * hk f (k + 1) * ρ ^ (k + 1) + ↑(Nat.factorial 0) * (↑e * hk (e - 1) 0) * hk f 0 * ρ ^ 0 = ↑e * (∑ k ∈ range N, ↑(k + 1).factorial * hk (e - 1) (k + 1) * hk f (k + 1) * ρ ^ (k + 1) + ↑(Nat.factorial 0) * hk (e - 1) 0 * hk f 0 * ρ ^ 0) + ↑f * ρ * (∑ x ∈ range N, ↑x.factorial * hk e x * hk (f - 1) x * ρ ^ x + ↑N.factorial * 0 * hk (f - 1) N * ρ ^ N)
  have this (j : ℕ) : ((j+1).factorial * hk (e+1) (j+1) * hk f (j+1)) * ρ^(j+1) = e * (((j+1).factorial * hk (e-1) (j+1) * hk f (j+1)) * ρ^(j+1)) + f * ρ * ((j.factorial * hk e j * hk (f-1) j) * ρ^j) := by
    rw [hk_s, Nat.factorial_succ]; push_cast; /-> ⊢ (↑j + 1) * ↑j.factorial * (↑e * hk (e - 1) (j + 1) + hk e j) * hk f (j + 1) * ρ ^ (j + 1) = ↑e * ((↑j + 1) * ↑j.factorial * hk (e - 1) (j + 1) * hk f (j + 1) * ρ ^ (j + 1)) + … -/ linear_combination j.factorial * hk e j * ρ^(j+1) * hk_d f j
  simp only [this, sum_add_distrib, ← mul_sum]; /-> ⊢ ↑e * ∑ i ∈ range N, ↑(i + 1).factorial * hk (e - 1) (i + 1) * hk f (i + 1) * ρ ^ (i + 1) + ↑f * ρ * ∑ i ∈ range N, ↑i.factorial * hk e i * hk (f - 1) i * ρ ^ i + … = ↑e * (∑ i ∈ range N, ↑(i + 1).factorial * hk (e - 1) (i + 1) * hk f (i + 1) * ρ ^ (i + 1) + …) + ↑f * ρ * (∑ i ∈ range N, ↑i.factorial * hk e i * hk (f - 1) i * ρ ^ i + …) -/ ring
theorem I2_eq {A B w : ℝ} (hA : 0 < A) (hB : 0 < B) (hD : 0 < A*B - w^2) {e f : ℕ} (he : e < 15) (hf : f < 15) :
    I2 A B w e f = Real.pi / √(A*B-w^2) * √(B/(2*(A*B-w^2)))^e * √(A/(2*(A*B-w^2)))^f * Mh (w/(2*(A*B-w^2)) / (√(B/(2*(A*B-w^2))) * √(A/(2*(A*B-w^2))))) 15 e f := by
  have r1 (e f : ℕ) : I2 A B w (e+1) f = e * √(B/(2*(A*B-w^2)))^2 * I2 A B w (e-1) f + f * (w/(2*(A*B-w^2))) * I2 A B w e (f-1) := by
    rw [Real.sq_sqrt (by positivity)]
    --> ⊢ I2 A B w (e + 1) f = ↑e * (B / (2 * (A * B - w ^ 2))) * I2 A B w (e - 1) f + …
    have k : 2*(A*B-w^2) * I2 A B w (e+1) f = e*B*I2 A B w (e-1) f + f*w*I2 A B w e (f-1) := by linarith [I2_parts hA hB hD e f B w]
    generalize A*B-w^2 = d at k hD; field_simp; /-> d : ℝ;  k : 2 * d * I2 A B w (e + 1) f = ↑e * B * I2 A B w (e - 1) f + ↑f * w * I2 A B w e (f - 1);  hD : 0 < d  ⊢ I2 A B w (e + 1) f * 2 * d = ↑e * B * I2 A B w (e - 1) f + ↑f * w * I2 A B w e (f - 1) -/ linarith
  have r2 (f : ℕ) : I2 A B w 0 (f+1) = f * √(A/(2*(A*B-w^2)))^2 * I2 A B w 0 (f-1) := by
    rw [Real.sq_sqrt (by positivity)]
    --> ⊢ I2 A B w 0 (f + 1) = ↑f * (A / (2 * (A * B - w ^ 2))) * I2 A B w 0 (f - 1)
    have k : 2*(A*B-w^2) * I2 A B w 0 (f+1) = f*A*I2 A B w 0 (f-1) := by have := I2_parts hA hB hD 0 f w A; push_cast at this; /-> this : w * 0 * I2 A B w 0 f + A * ↑f * I2 A B w 0 (f - 1) + (2 * w * A - 2 * A * w) * I2 A B w 1 f + (2 * w * w - 2 * B * A) * I2 A B w 0 (f + 1) = 0 -/ linarith
    generalize A*B-w^2 = d at k hD; field_simp; /-> d : ℝ;  k : 2 * d * I2 A B w 0 (f + 1) = ↑f * A * I2 A B w 0 (f - 1);  hD : 0 < d  ⊢ I2 A B w 0 (f + 1) * 2 * d = ↑f * A * I2 A B w 0 (f - 1) -/ linarith
  have z := I2_zero hA hB hD
  --> z : I2 A B w 0 0 = Real.pi / √(A * B - w ^ 2)
  have s0 : 0 < √(B/(2*(A*B-w^2))) := by positivity
  have t0 : 0 < √(A/(2*(A*B-w^2))) := by positivity
  generalize √(B/(2*(A*B-w^2))) = s at *
  --> s : ℝ;  r1 : ∀ (e f : ℕ), I2 A B w (e + 1) f = ↑e * s ^ 2 * I2 A B w (e - 1) f + …;  s0 : 0 < s
  --> ⊢ I2 A B w e f = Real.pi / √(A * B - w ^ 2) * s ^ e * √(A / (2 * (A * B - w ^ 2))) ^ f * Mh (w / (2 * (A * B - w ^ 2)) / (s * √(A / (2 * (A * B - w ^ 2))))) 15 e f
  generalize √(A/(2*(A*B-w^2))) = t at *
  --> t : ℝ;  r2 : ∀ (f : ℕ), I2 A B w 0 (f + 1) = ↑f * t ^ 2 * I2 A B w 0 (f - 1);  t0 : 0 < t
  --> ⊢ I2 A B w e f = Real.pi / √(A * B - w ^ 2) * s ^ e * t ^ f * Mh (w / (2 * (A * B - w ^ 2)) / (s * t)) 15 e f
  generalize w/(2*(A*B-w^2)) = c at *
  --> c : ℝ
  --> r1 : ∀ (e f : ℕ), I2 A B w (e + 1) f = ↑e * s ^ 2 * I2 A B w (e - 1) f + ↑f * c * I2 A B w e (f - 1)
  --> ⊢ I2 A B w e f = Real.pi / √(A * B - w ^ 2) * s ^ e * t ^ f * Mh (c / (s * t)) 15 e f
  generalize Real.pi / √(A*B-w^2) = P at *
  --> P : ℝ;  z : I2 A B w 0 0 = P  ⊢ I2 A B w e f = P * s ^ e * t ^ f * Mh (c / (s * t)) 15 e f
  induction e using HermiteGaussian.two_steps generalizing f with
  | zero =>
    --> he : 0 < 15  ⊢ I2 A B w 0 f = P * s ^ 0 * t ^ f * Mh (c / (s * t)) 15 0 f
    induction f using HermiteGaussian.two_steps with
    --> hf : 0 < 15  ⊢ I2 A B w 0 0 = P * s ^ 0 * t ^ 0 * Mh (c / (s * t)) 15 0 0
    | zero => rw [z, Mh, sum_range_succ', szr fun j _ => by rw [hk_lt j.succ_pos]; simp]; /-> ⊢ P = P * s ^ 0 * t ^ 0 * (0 + ↑(Nat.factorial 0) * hk 0 0 * hk 0 0 * (c / (s * t)) ^ 0) -/ simp [hk, gmo0]
    | succ f a b =>
      --> a : f < 15 → I2 A B w 0 f = P * s ^ 0 * t ^ f * Mh (c / (s * t)) 15 0 f
      --> b : f - 1 < 15 → I2 A B w 0 (f - 1) = P * s ^ 0 * t ^ (f - 1) * Mh (c / (s * t)) 15 0 (f - 1)
      --> hf : f + 1 < 15  ⊢ I2 A B w 0 (f + 1) = P * s ^ 0 * t ^ (f + 1) * Mh (c / (s * t)) 15 0 (f + 1)
      rw [r2, b (by omega), Mh_comm _ _ 0, Mh_comm _ _ 0, Mh_s (N := 14) _ _ (by omega)]
      --> ⊢ ↑f * t ^ 2 * (P * s ^ 0 * t ^ (f - 1) * Mh (c / (s * t)) 15 (f - 1) 0) = P * s ^ 0 * t ^ (f + 1) * (↑f * Mh (c / (s * t)) (14 + 1) (f - 1) 0 + ↑0 * (c / (s * t)) * Mh (c / (s * t)) (14 + 1) f (0 - 1))
      rcases f with _ | f <;> simp; /-> a : f + 1 < 15 → I2 A B w 0 (f + 1) = P * s ^ 0 * t ^ (f + 1) * Mh (c / (s * t)) 15 0 (f + 1);  b : f + 1 - 1 < 15 → I2 A B w 0 (f + 1 - 1) = P * s ^ 0 * t ^ (f + 1 - 1) * Mh (c / (s * t)) 15 0 (f + 1 - 1);  hf : f + 1 + 1 < 15  ⊢ (↑f + 1) * t ^ 2 * (P * t ^ f * Mh (c / (s * t)) 15 f 0) = P * t ^ (f + 1 + 1) * ((↑f + 1) * Mh (c / (s * t)) 15 f 0) -/ ring
  | succ e a b =>
    --> a : ∀ {f : ℕ}, e < 15 → f < 15 → I2 A B w e f = P * s ^ e * t ^ f * Mh (c / (s * t)) 15 e f
    --> b : ∀ {f : ℕ}, e - 1 < 15 → f < 15 → I2 A B w (e - 1) f = P * s ^ (e - 1) * t ^ f * Mh (c / (s * t)) 15 (e - 1) f
    --> he : e + 1 < 15  ⊢ I2 A B w (e + 1) f = P * s ^ (e + 1) * t ^ f * Mh (c / (s * t)) 15 (e + 1) f
    rw [r1, a (by omega) (by omega), b (by omega) hf, Mh_s (N := 14) _ _ (by omega)]
    --> ⊢ ↑e * s ^ 2 * (P * s ^ (e - 1) * t ^ f * Mh (c / (s * t)) 15 (e - 1) f) + ↑f * c * (P * s ^ e * t ^ (f - 1) * Mh (c / (s * t)) 15 e (f - 1)) = P * s ^ (e + 1) * t ^ f * (↑e * Mh (c / (s * t)) (14 + 1) (e - 1) f + ↑f * (c / (s * t)) * Mh (c / (s * t)) (14 + 1) e (f - 1))
    rcases e with _ | e <;> rcases f with _ | f <;> simp <;> field_simp <;> ring
theorem cauchy {a b : ℕ → ℝ} {e f N : ℕ} (ha : ∀ j, e < j → a j = 0) (hb : ∀ j, f < j → b j = 0) (h : e+f < N) (ρ : ℝ) :
    (∑ j ∈ Finset.range (N), a j * ρ^j) * (∑ j ∈ Finset.range (N), b j * ρ^j) = ∑ j ∈ Finset.range (N), (∑ i ∈ Finset.range (j+1), a i * b (j-i)) * ρ^j := by
  have := sum_range_diag_flip N fun i k => a i * ρ^i * (b k * ρ^k)
  --> this : ∑ m ∈ range N, ∑ k ∈ range (m + 1), a k * ρ ^ k * (b (m - k) * ρ ^ (m - k)) = ∑ m ∈ range N, ∑ k ∈ range (N - m), a m * ρ ^ m * (b k * ρ ^ k)
  refine .trans ?_ (this.symm.trans (scr fun j _ => ?_))
  --> ⊢ … = ∑ m ∈ range N, ∑ k ∈ range (N - m), a m * ρ ^ m * (b k * ρ ^ k)
  · rw [sum_mul_sum]; refine scr fun i _ => (sext (by omega) fun k hk => ?_).symm
    --> i : ℕ;  x✝ : i < N;  k : ℕ;  hk : N - i ≤ k  ⊢ a i * ρ ^ i * (b k * ρ ^ k) = 0
    by_cases c : e < i; simp [ha i c]; /-> c : ¬e < i -/ simp [hb k (by omega)]
  --> j : ℕ;  x✝ : j < N
  --> ⊢ ∑ k ∈ range (j + 1), a k * ρ ^ k * (b (j - k) * ρ ^ (j - k)) = (∑ i ∈ range (j + 1), a i * b (j - i)) * ρ ^ j
  · rw [sum_mul]; refine scr fun i hi => ?_
    --> i : ℕ;  hi : i < j + 1  ⊢ a i * ρ ^ i * (b (j - i) * ρ ^ (j - i)) = a i * b (j - i) * ρ ^ j
    rw [mul_mul_mul_comm, ← pow_add, Nat.add_sub_cancel' (by omega)]
def A3 (e f : Fin 3 → ℕ) (j : ℕ) : ℝ := ∑ s ∈ Finset.range (j+1), ∑ x ∈ Finset.range (s+1), ((x.factorial : ℝ) * (s-x).factorial * (j-s).factorial) * (hk (e 0) x * hk (e 1) (s-x) * hk (e 2) (j-s)) * (hk (f 0) x * hk (f 1) (s-x) * hk (f 2) (j-s))
def rd (A B w : ℝ) (n m j : ℕ) : ℝ := (Real.pi / √(A*B-w^2))^3 * √(B/(2*(A*B-w^2)))^n * √(A/(2*(A*B-w^2)))^m * (w/(2*(A*B-w^2)) / (√(B/(2*(A*B-w^2))) * √(A/(2*(A*B-w^2)))))^j
theorem rd_comm (A B w n m j) : rd A B w n m j = rd B A w m n j := by simp only [rd, mul_comm B A]; /-> ⊢ (Real.pi / √(A * B - w ^ 2)) ^ 3 * √(B / (2 * (A * B - w ^ 2))) ^ n * √(A / (2 * (A * B - w ^ 2))) ^ m * (w / (2 * (A * B - w ^ 2)) / (√(B / (2 * (A * B - w ^ 2))) * √(A / (2 * (A * B - w ^ 2))))) ^ j = (Real.pi / √(A * B - w ^ 2)) ^ 3 * √(A / (2 * (A * B - w ^ 2))) ^ m * √(B / (2 * (A * B - w ^ 2))) ^ n * (w / (2 * (A * B - w ^ 2)) / (√(A / (2 * (A * B - w ^ 2))) * √(B / (2 * (A * B - w ^ 2))))) ^ j -/ ring
theorem I6 {A B w : ℝ} (hA : 0 < A) (hB : 0 < B) (hD : 0 < A*B - w^2) (e f : Fin 3 → ℕ) {n m} (he : e 0 + e 1 + e 2 = n) (hf : f 0 + f 1 + f 2 = m) (hn : n < 15) (hm : m < 15) :
    ∫ x : Space, ∫ y : Space, (∏ k, x k^e k) * (∏ k, y k^f k) * exp (-A*‖x‖^2 - B*‖y‖^2 + 2*w*(x 0*y 0 + x 1*y 1 + x 2*y 2)) = ∑ j ∈ Finset.range (15), A3 e f j * rd A B w n m j := by
  have this (x y : Space) : (∏ k, x k^e k) * (∏ k, y k^f k) * exp (-A*‖x‖^2 - B*‖y‖^2 + 2*w*(x 0*y 0 + x 1*y 1 + x 2*y 2)) = ∏ k, x k^e k * y k^f k * exp (-A*x k^2 - B*y k^2 + 2*w*x k*y k) := by
    rw [prod_mul_distrib, prod_mul_distrib, ← Real.exp_sum]; refine congrArg _ (congrArg _ ?_); simp only [nsq, Fin.sum_univ_three]; /-> ⊢ -A * (x.ofLp 0 ^ 2 + x.ofLp 1 ^ 2 + x.ofLp 2 ^ 2) - B * (y.ofLp 0 ^ 2 + y.ofLp 1 ^ 2 + y.ofLp 2 ^ 2) + … = -A * x.ofLp 0 ^ 2 - B * y.ofLp 0 ^ 2 + 2 * w * x.ofLp 0 * y.ofLp 0 + (-A * x.ofLp 1 ^ 2 - B * y.ofLp 1 ^ 2 + 2 * w * x.ofLp 1 * y.ofLp 1) + (-A * x.ofLp 2 ^ 2 - B * y.ofLp 2 ^ 2 + 2 * w * x.ofLp 2 * y.ofLp 2) -/ ring
  simp only [this, fun x : Space => HermiteGaussian.integral_prod_coord fun k y => x k^e k * y^f k * exp (-A*x k^2 - B*y^2 + 2*w*x k*y)]
  --> ⊢ ∫ (x : Space), ∏ x_1, ∫ (x_2 : ℝ), x.ofLp x_1 ^ e x_1 * x_2 ^ f x_1 * exp (-A * x.ofLp x_1 ^ 2 - B * x_2 ^ 2 + 2 * w * x.ofLp x_1 * x_2) = …
  rw [HermiteGaussian.integral_prod_coord fun k x => ∫ y : ℝ, x^e k * y^f k * exp (-A*x^2 - B*y^2 + 2*w*x*y)]
  --> ⊢ ∏ k, ∫ (x : ℝ) (y : ℝ), x ^ e k * y ^ f k * exp (-A * x ^ 2 - B * y ^ 2 + 2 * w * x * y) = …
  simp only [← I2.eq_1, Fin.prod_univ_three]
  --> ⊢ I2 A B w (e 0) (f 0) * I2 A B w (e 1) (f 1) * I2 A B w (e 2) (f 2) = ∑ j ∈ range 15, A3 e f j * rd A B w n m j
  rw [I2_eq hA hB hD (by omega) (by omega), I2_eq hA hB hD (by omega) (by omega), I2_eq hA hB hD (by omega) (by omega)]
  unfold rd
  generalize w/(2*(A*B-w^2)) / _ = ρ
  --> ρ : ℝ  ⊢ (long)
  generalize √(B/(2*(A*B-w^2))) = s
  --> s : ℝ
  --> ⊢ Real.pi / √(A * B - w ^ 2) * s ^ e 0 * √(A / (2 * (A * B - w ^ 2))) ^ f 0 * Mh ρ 15 (e 0) (f 0) * (Real.pi / √(A * B - w ^ 2) * s ^ e 1 * √(A / (2 * (A * B - w ^ 2))) ^ f 1 * Mh ρ 15 (e 1) (f 1)) * (Real.pi / √(A * B - w ^ 2) * s ^ e 2 * √(A / (2 * (A * B - w ^ 2))) ^ f 2 * Mh ρ 15 (e 2) (f 2)) = ∑ j ∈ range 15, A3 e f j * ((Real.pi / √(A * B - w ^ 2)) ^ 3 * s ^ n * √(A / (2 * (A * B - w ^ 2))) ^ m * ρ ^ j)
  generalize √(A/(2*(A*B-w^2))) = t
  --> t : ℝ
  --> ⊢ … * t ^ f 0 * Mh ρ 15 (e 0) (f 0) * (… * t ^ f 1 * Mh ρ 15 (e 1) (f 1)) * (… * t ^ f 2 * Mh ρ 15 (e 2) (f 2)) = ∑ j ∈ range 15, A3 e f j * (… * t ^ m * ρ ^ j)
  generalize Real.pi / √(A*B-w^2) = P
  --> P : ℝ
  --> ⊢ P * s ^ e 0 * t ^ f 0 * Mh ρ 15 (e 0) (f 0) * (P * s ^ e 1 * t ^ f 1 * Mh ρ 15 (e 1) (f 1)) * (P * s ^ e 2 * t ^ f 2 * Mh ρ 15 (e 2) (f 2)) = ∑ j ∈ range 15, A3 e f j * (P ^ 3 * s ^ n * t ^ m * ρ ^ j)
  trans P^3 * s^n * t^m * (Mh ρ 15 (e 0) (f 0) * Mh ρ 15 (e 1) (f 1) * Mh ρ 15 (e 2) (f 2))
  --> ⊢ … = P ^ 3 * s ^ n * t ^ m * (Mh ρ 15 (e 0) (f 0) * Mh ρ 15 (e 1) (f 1) * Mh ρ 15 (e 2) (f 2))
  · rw [← he, ← hf]; /-> ⊢ … = P ^ 3 * s ^ (e 0 + e 1 + e 2) * t ^ (f 0 + f 1 + f 2) * … -/ ring
  --> ⊢ P ^ 3 * s ^ n * t ^ m * (Mh ρ 15 (e 0) (f 0) * Mh ρ 15 (e 1) (f 1) * Mh ρ 15 (e 2) (f 2)) = …
  unfold Mh
  --> ⊢ P ^ 3 * s ^ n * t ^ m * (((∑ j ∈ range 15, ↑j.factorial * hk (e 0) j * hk (f 0) j * ρ ^ j) * ∑ j ∈ range 15, ↑j.factorial * hk (e 1) j * hk (f 1) j * ρ ^ j) * ∑ j ∈ range 15, ↑j.factorial * hk (e 2) j * hk (f 2) j * ρ ^ j) = …
  rw [cauchy (e := e 0) (f := e 1) (fun j h => by simp [hk_lt h]) (fun j h => by simp [hk_lt h]) (by omega),
    cauchy (e := e 0 + e 1) (f := e 2) (fun j h => szr fun i _ => by by_cases c : e 0 < i; simp [hk_lt c]; simp [hk_lt (show e 1 < j-i by omega)]) (fun j h => by simp [hk_lt h]) (by omega)]
  --> ⊢ P ^ 3 * s ^ n * t ^ m * ∑ j ∈ range 15, (∑ i ∈ range (j + 1), (∑ i_1 ∈ range (i + 1), ↑i_1.factorial * hk (e 0) i_1 * hk (f 0) i_1 * (↑(i - i_1).factorial * hk (e 1) (i - i_1) * hk (f 1) (i - i_1))) * (↑(j - i).factorial * hk (e 2) (j - i) * hk (f 2) (j - i))) * ρ ^ j = …
  unfold A3; /-> ⊢ … = ∑ j ∈ range 15, (∑ s ∈ range (j + 1), ∑ x ∈ range (s + 1), ↑x.factorial * ↑(s - x).factorial * ↑(j - s).factorial * (hk (e 0) x * hk (e 1) (s - x) * hk (e 2) (j - s)) * (hk (f 0) x * hk (f 1) (s - x) * hk (f 2) (j - s))) * (P ^ 3 * s ^ n * t ^ m * ρ ^ j) -/ sums
end W
end
end

-- Module Ang
def Ang.Facts : Prop :=
  (∀ «l» : ℕ, «l» < (8 : ℕ) → (∀ «m» : ℕ, «m» < (((2 : ℕ) * «l») + (1 : ℕ)) → ((Numerics.«hL» ((«l» * «l») + «m»)) = «l»))) ∧
  (((0 : ℝ) ≤ Numerics.«aEps») ∧ (∀ «a» : ℕ, «a» < (8 : ℕ) → (∀ «b» : ℕ, «b» < (8 : ℕ) → (∀ «c» : ℕ, «c» < (8 : ℕ) → (∀ «d» : ℕ, «d» < (8 : ℕ) → (∀ … (the rest restates the numerics in Lean)
section
set_option maxHeartbeats 800000
noncomputable section
namespace W
open QM Finset Numerics
open Real (exp)
def angT (a b c d m n o p j : ℕ) : ℝ := ∑ s ∈ Finset.range (j+1), ∑ x ∈ Finset.range (s+1), fac3 j s x * hh0 a m c o x (s-x) (j-s) * hh0 b n d p x (s-x) (j-s)
theorem okj_iff (n j) : okj n j = 1 ↔ j ≤ n ∧ (n+j)%2 = 0 := by unfold okj; /-> ⊢ (if j ≤ n ∧ (n + j) % 2 = 0 then 1 else 0) = 1 ↔ j ≤ n ∧ (n + j) % 2 = 0 -/ split <;> simp [*]
theorem hco_eq : hco = hk := rfl
theorem ang_eq (hH : Harm.Facts) (h : Ang.Facts) {a b c d m n o p} (ha : a < 8) (hb : b < 8) (hc : c < 8) (hd : d < 8) (hm : m < 2*a+1) (hn : n < 2*b+1) (ho : o < 2*c+1) (hp : p < 2*d+1) (j) : ang a b c d m n o p j = angT a b c d m n o p j := by
  have k {a c m o s x} (ha : a < 8) (hc : c < 8) (hm : m < 2*a+1) (ho : o < 2*c+1) (hs : s < j+1) (hx : x < s+1) :
      hh0 a m c o x (s-x) (j-s) = if okj (a+c) j = 1 then hhT (a*a+m) (c*c+o) (j/2) s x else 0 := by
    split <;> rename_i q <;> rw [okj_iff] at q
    --> q : j ≤ a + c ∧ (a + c + j) % 2 = 0
    --> ⊢ hh0 a m c o x (s - x) (j - s) = hhT (a * a + m) (c * c + o) (j / 2) s x
    · rw [hhT, h.1 a ha m hm, h.1 c hc o ho, if_pos (by omega), Nat.add_sub_cancel_left, Nat.add_sub_cancel_left, show 2*(j/2)+(a+c)%2 = j by omega]
    --> q : ¬(j ≤ a + c ∧ (a + c + j) % 2 = 0)  ⊢ hh0 a m c o x (s - x) (j - s) = 0
    · refine szr fun u hu => szr fun v hv => mul_eq_zero_of_right _ (by_contra fun z => ?_)
      --> u : ℕ;  hu : u < Numerics.hn a m;  v : ℕ;  hv : v < Numerics.hn c o
      --> z : ¬hco (he a m u 0 + he c o v 0) x * hco (he a m u 1 + he c o v 1) (s - x) * hco (he a m u 2 + he c o v 2) (j - s) = 0
      --> ⊢ False
      simp only [mul_eq_zero, not_or, hco_eq] at z
      --> z : (¬hk (he a m u 0 + he c o v 0) x = 0 ∧ ¬hk (he a m u 1 + he c o v 1) (s - x) = 0) ∧ ¬hk (he a m u 2 + he c o v 2) (j - s) = 0
      have := hk_ne z.1.1; have := hk_ne z.1.2; have := hk_ne z.2
      --> this✝¹ : x ≤ he a m u 0 + he c o v 0 ∧ (he a m u 0 + he c o v 0 + x) % 2 = 0
      --> this✝ : s - x ≤ he a m u 1 + he c o v 1 ∧ (he a m u 1 + he c o v 1 + (s - x)) % 2 = 0
      --> this : j - s ≤ he a m u 2 + he c o v 2 ∧ (he a m u 2 + he c o v 2 + (j - s)) % 2 = 0
      have := (hH.1 a ha m hm u hu).1; have := (hH.1 c hc o ho v hv).1
      --> this✝ : he a m u 0 + he a m u 1 + he a m u 2 = a;  this : he c o v 0 + he c o v 1 + he c o v 2 = c
      omega
  rw [angT, scr fun s hs => scr fun x hx => by rw [k ha hc hm ho hs hx, k hb hd hn hp hs hx], ang]
  --> ⊢ (if okj (a + c) j = 1 ∧ okj (b + d) j = 1 then ∑ s ∈ range (j + 1), ∑ x ∈ range (s + 1), fac3 j s x * hhT (a * a + m) (c * c + o) (j / 2) s x * hhT (b * b + n) (d * d + p) (j / 2) s x else 0) = ∑ i ∈ range (j + 1), ∑ i_1 ∈ range (i + 1), (fac3 j i i_1 * if okj (a + c) j = 1 then hhT (a * a + m) (c * c + o) (j / 2) i i_1 else 0) * if okj (b + d) j = 1 then hhT (b * b + n) (d * d + p) (j / 2) i i_1 else 0
  by_cases u : okj (a+c) j = 1 <;> by_cases v : okj (b+d) j = 1 <;> simp [u, v]
def G6 (A B w : ℝ) (x y : Space) : ℝ := exp (-A*‖x‖^2 - B*‖y‖^2 + 2*w*(x 0*y 0 + x 1*y 1 + x 2*y 2))
/-- An integrable function of two points, with its integral. -/
def H6 (F : Space → Space → ℝ) (v : ℝ) : Prop := Integrable (fun p : Space × Space => F p.1 p.2) ∧ ∫ p : Space × Space, F p.1 p.2 = v
theorem H6.sum {n} {F : ℕ → _} {v : ℕ → ℝ} (h : ∀ i < n, H6 (F i) (v i)) : H6 (fun x y => ∑ i ∈ Finset.range (n), F i x y) (∑ i ∈ Finset.range (n), v i) :=
  ⟨integrable_finsetSum _ fun i hi => (h i (mem_range.1 hi)).1, (integral_finsetSum _ fun i hi => (h i (mem_range.1 hi)).1).trans (scr fun i hi => (h i hi).2)⟩
theorem H6.mul {F v} (h : H6 F v) (c : ℝ) : H6 (fun x y => c * F x y) (c * v) := ⟨h.1.const_mul c, by rw [integral_const_mul, h.2]⟩
theorem H6.congr {F G v w} (h : H6 F v) (a : ∀ x y, F x y = G x y) (b : v = w) : H6 G w := by rwa [← b, ← funext₂ a]
theorem G6_eq (α β τ κ : ℝ) (x y : Space) : G6 (α+(τ+κ/4)) (β+(τ+κ/4)) (τ-κ/4) x y = exp (-α*‖x‖^2) * exp (-β*‖y‖^2) * (exp (-τ*‖x-y‖^2) * exp (-κ*(‖x+y‖/2)^2)) := by
  simp only [G6, ← Real.exp_add, div_pow, nsq, PiLp.sub_apply, PiLp.add_apply]; refine congrArg _ ?_; ring
theorem H6_mono {α β τ κ : ℝ} (a : 0 < α) (b : 0 < β) (t : 0 ≤ τ) (k : 0 ≤ κ) (e f : Fin 3 → ℕ) {n m} (he : e 0 + e 1 + e 2 = n) (hf : f 0 + f 1 + f 2 = m) (hn : n < 15) (hm : m < 15) :
    H6 (fun x y => (∏ k, x k^e k) * (∏ k, y k^f k) * G6 (α+(τ+κ/4)) (β+(τ+κ/4)) (τ-κ/4) x y) (∑ j ∈ Finset.range (15), A3 e f j * rd (α+(τ+κ/4)) (β+(τ+κ/4)) (τ-κ/4) n m j) := by
  have i : Integrable fun p : Space × Space => (∏ k, p.1 k^e k) * (∏ k, p.2 k^f k) * G6 (α+(τ+κ/4)) (β+(τ+κ/4)) (τ-κ/4) p.1 p.2 := by
    have := ((trial_gto (A := 0) (l := e) a).integrable.mul_prod (trial_gto (A := 0) (l := f) b).integrable).mul_bdd (c := 1)
      (g := fun p : Space × Space => exp (-τ*‖p.1-p.2‖^2) * exp (-κ*(‖p.1+p.2‖/2)^2)) (Continuous.aestronglyMeasurable (by fun_prop)) (.of_forall fun p => by
        --> p : Space × Space  ⊢ ‖exp (-τ * ‖p.1 - p.2‖ ^ 2) * exp (-κ * (‖p.1 + p.2‖ / 2) ^ 2)‖ ≤ 1
        rw [← Real.exp_add, Real.norm_eq_abs, Real.abs_exp, Real.exp_le_one_iff, neg_mul, neg_mul, ← neg_add, neg_nonpos]; /-> ⊢ 0 ≤ τ * ‖p.1 - p.2‖ ^ 2 + κ * (‖p.1 + p.2‖ / 2) ^ 2 -/ positivity)
    --> this : Integrable (fun x => gto α 0 e x.1 * gto β 0 f x.2 * (exp (-τ * ‖x.1 - x.2‖ ^ 2) * exp (-κ * (‖x.1 + x.2‖ / 2) ^ 2))) (volume.prod volume)
    refine this.congr (.of_forall fun p => ?_)
    --> p : Space × Space
    --> ⊢ (fun x => gto α 0 e x.1 * gto β 0 f x.2 * (exp (-τ * ‖x.1 - x.2‖ ^ 2) * exp (-κ * (‖x.1 + x.2‖ / 2) ^ 2))) p = … p
    simp only [G6_eq, gto, sub_zero, PiLp.zero_apply]; /-> ⊢ (∏ x, p.1.ofLp x ^ e x) * exp (-α * ‖p.1‖ ^ 2) * ((∏ x, p.2.ofLp x ^ f x) * exp (-β * ‖p.2‖ ^ 2)) * (exp (-τ * ‖p.1 - p.2‖ ^ 2) * exp (-κ * (‖p.1 + p.2‖ / 2) ^ 2)) = ((∏ x, p.1.ofLp x ^ e x) * ∏ x, p.2.ofLp x ^ f x) * (exp (-α * ‖p.1‖ ^ 2) * exp (-β * ‖p.2‖ ^ 2) * (exp (-τ * ‖p.1 - p.2‖ ^ 2) * exp (-κ * (‖p.1 + p.2‖ / 2) ^ 2))) -/ ring
  refine ⟨i, (integral_prod _ i).trans (I6 (by positivity) (by positivity) ?_ e f he hf hn hm)⟩
  --> ⊢ 0 < (α + (τ + κ / 4)) * (β + (τ + κ / 4)) - (τ - κ / 4) ^ 2
  have : 0 < α*β + (α+β)*(τ+κ/4) + τ*κ := by positivity
  linarith
theorem H6_Y (hH : Harm.Facts) (h : Ang.Facts) {α β τ κ : ℝ} (a0 : 0 < α) (b0 : 0 < β) (t : 0 ≤ τ) (k : 0 ≤ κ) {a b c d m n o p} (ha : a < 8) (hb : b < 8) (hc : c < 8) (hd : d < 8) (hm : m < 2*a+1) (hn' : n < 2*b+1) (ho : o < 2*c+1) (hp : p < 2*d+1) :
    H6 (fun x y => (Yp a m x * Yp c o x) * (Yp b n y * Yp d p y) * G6 (α+(τ+κ/4)) (β+(τ+κ/4)) (τ-κ/4) x y) (∑ j ∈ Finset.range (15), ang a b c d m n o p j * rd (α+(τ+κ/4)) (β+(τ+κ/4)) (τ-κ/4) (a+c) (b+d) j) := by
  refine (H6.sum (n := hn a m) fun i hi => H6.sum (n := hn c o) fun j hj => H6.sum (n := hn b n) fun u hu => H6.sum (n := hn d p) fun v hv =>
    (H6_mono a0 b0 t k (fun k => he a m i k + he c o j k) (fun k => he b n u k + he d p v k) (n := a+c) (m := b+d)
      (by have := (hH.1 a ha m hm i hi).1; have := (hH.1 c hc o ho j hj).1; simp; /-> i : ℕ;  hi : i < hn a m;  j : ℕ;  hj : j < hn c o;  u : ℕ;  hu : u < hn b n;  v : ℕ;  hv : v < hn d p;  this✝ : he a m i 0 + he a m i 1 + he a m i 2 = a;  this : he c o j 0 + he c o j 1 + he c o j 2 = c  ⊢ he a m i 0 + he c o j 0 + (he a m i 1 + he c o j 1) + (he a m i 2 + he c o j 2) = a + c -/ omega)
      (by have := (hH.1 b hb n hn' u hu).1; have := (hH.1 d hd p hp v hv).1; simp; omega) (by omega) (by omega)).mul (yc a m i * yc c o j * yc b n u * yc d p v)).congr (fun x y => ?_) ?_
  --> x y : Space
  --> ⊢ ∑ i ∈ range (hn a m), ∑ i_1 ∈ range (hn c o), ∑ i_2 ∈ range (hn b n), ∑ i_3 ∈ range (hn d p), yc a m i * yc c o i_1 * yc b n i_2 * yc d p i_3 * (((∏ k, x.ofLp k ^ (he a m i ↑k + he c o i_1 ↑k)) * ∏ k, y.ofLp k ^ (he b n i_2 ↑k + he d p i_3 ↑k)) * …) = Yp a m x * Yp c o x * (Yp b n y * Yp d p y) * G6 (α + (τ + κ / 4)) (β + (τ + κ / 4)) (τ - κ / 4) x y
  · simp only [Yp, pow_add, prod_mul_distrib]; sums
  --> ⊢ ∑ i ∈ range (hn a m), ∑ i_1 ∈ range (hn c o), ∑ i_2 ∈ range (hn b n), ∑ i_3 ∈ range (hn d p), yc a m i * yc c o i_1 * yc b n i_2 * yc d p i_3 * ∑ j ∈ range 15, A3 (fun k => he a m i ↑k + he c o i_1 ↑k) (fun k => he b n i_2 ↑k + he d p i_3 ↑k) j * … = ∑ j ∈ range 15, ang a b c d m n o p j * rd (α + (τ + κ / 4)) (β + (τ + κ / 4)) (τ - κ / 4) (a + c) (b + d) j
  · simp only [ang_eq hH h ha hb hc hd hm hn' ho hp, angT, A3, hh0, hco_eq, fac3, Fin.val_zero, Fin.val_one, Fin.val_two]
    simp only [mul_sum _ _ (yc _ _ _ * _ * _ * _)]
    refine sc5.trans (scr fun j _ => ?_)
    --> j : ℕ;  x✝ : j < 15  ⊢ (long)
    sums
theorem cgf_swap (a b J M m n) : cgf b a J M n m = (-1)^J * cgf a b J M m n := by
  simp only [cgf, cgT]; /-> ⊢ (cgs (b * b + n) (a * a + m) J M + (-1) ^ J * cgs (a * a + m) (b * b + n) J M) / 2 = (-1) ^ J * ((cgs (a * a + m) (b * b + n) J M + (-1) ^ J * cgs (b * b + n) (a * a + m) J M) / 2) -/ rcases neg_one_pow_eq_or ℝ J with h | h <;> rw [h] <;> ring
theorem prj_swap (a b c d J m n o p) : prj b a d c J n m p o = prj a b c d J m n o p := scr fun M _ => by
  --> ⊢ cgf b a J M n m * cgf d c J M p o = cgf a b J M m n * cgf c d J M o p
  rw [cgf_swap a b, cgf_swap c d]; /-> ⊢ (-1) ^ J * cgf a b J M m n * ((-1) ^ J * cgf c d J M o p) = cgf a b J M m n * cgf c d J M o p -/ rcases neg_one_pow_eq_or ℝ J with h | h <;> rw [h] <;> ring
theorem sle {n i : ℕ} {f : ℕ → ℝ} {x : ℝ} (hi : i < n) (h : x ≤ f i) (z : ∀ j, 0 ≤ f j) : x ≤ ∑ j ∈ Finset.range (n), f j := h.trans (single_le_sum (fun j _ => z j) (mem_range.2 hi))
theorem ang_err (h : Ang.Facts) {a b c d J K M N j} (ha : a < 8) (hb : b < 8) (hc : c < 8) (hd : d < 8) (hJ : J < 11) (hK : K < 11) (hM : M < 2*J+1) (hN : N < 2*K+1) (hj : j < 15) (u : aon a b J = 1) (v : aon c d K = 1) (ok : okj (a+c) j = 1 ∧ okj (b+d) j = 1) :
    |(∑ m ∈ Finset.range (2*a+1), ∑ n ∈ Finset.range (2*b+1), cgf a b J M m n * ∑ o ∈ Finset.range (2*c+1), ∑ p ∈ Finset.range (2*d+1), cgf c d K N o p * ang a b c d m n o p j) - (if J = K ∧ M = N then alp a b c d J j else 0)| ≤ aEps * (|asc (a+c)| * |asc (b+d)|) := by
  have sp {a b J M} (ha : a < 8) (hb : b < 8) (hJ : J < 11) (hM : M < 2*J+1) (F : ℕ → ℕ → ℝ) : ∑ m ∈ Finset.range (2*a+1), ∑ n ∈ Finset.range (2*b+1), cgf a b J M m n * F m n = ∑ k ∈ Finset.range (cln a b J M), cgf a b J M (clm a b J M k) (clo a b J M k) * F (clm a b J M k) (clo a b J M k) := by
    obtain ⟨x, y⟩ := h.2.2.2.1 a ha b hb J hJ M hM
    --> x : ∀ k < cln a b J M, clm a b J M k < 2 * a + 1 ∧ clo a b J M k < 2 * b + 1
    --> y : ∀ m < 2 * a + 1, ∀ n < 2 * b + 1, (∑ k ∈ range (cln a b J M), if clm a b J M k = m ∧ clo a b J M k = n then 1 else 0) = 1 ∨ cgf a b J M m n = 0
    trans ∑ m ∈ Finset.range (2*a+1), ∑ n ∈ Finset.range (2*b+1), (∑ k ∈ Finset.range (cln a b J M), if clm a b J M k = m ∧ clo a b J M k = n then (1:ℝ) else 0) * (cgf a b J M m n * F m n)
    --> ⊢ … = ∑ m ∈ range (2 * a + 1), ∑ n ∈ range (2 * b + 1), (∑ k ∈ range (cln a b J M), if clm a b J M k = m ∧ clo a b J M k = n then 1 else 0) * (cgf a b J M m n * F m n)
    · exact scr fun m hm => scr fun n hn => by rcases y m hm n hn with e | e <;> rw [e] <;> ring
    --> ⊢ ∑ m ∈ range (2 * a + 1), ∑ n ∈ range (2 * b + 1), (∑ k ∈ range (cln a b J M), if clm a b J M k = m ∧ clo a b J M k = n then 1 else 0) * (cgf a b J M m n * F m n) = …
    simp only [sum_mul]; rw [sc3]; refine scr fun k hk => ?_
    --> k : ℕ;  hk : k < cln a b J M
    --> ⊢ ∑ a_1 ∈ range (2 * a + 1), ∑ b_1 ∈ range (2 * b + 1), (if clm a b J M k = a_1 ∧ clo a b J M k = b_1 then 1 else 0) * (cgf a b J M a_1 b_1 * F a_1 b_1) = …
    simp only [ite_and, ite_mul, one_mul, zero_mul, sum_ite_irrel, sum_const_zero, sum_ite_eq, mem_range, x k hk, if_true]
  simp only [sp hc hd hK hN]; rw [sp ha hb hJ hM]
  --> ⊢ |∑ k ∈ range (cln a b J M), cgf a b J M (clm a b J M k) (clo a b J M k) * ∑ k_1 ∈ range (cln c d K N), cgf c d K N (clm c d K N k_1) (clo c d K N k_1) * ang a b c d (clm a b J M k) (clo a b J M k) (clm c d K N k_1) (clo c d K N k_1) j - …| ≤ …
  refine le_trans ?_ (h.2.1.2 a ha b hb c hc d hd j hj)
  --> ⊢ … ≤ aerT a b c d j
  rw [aerT, if_pos ok]; simp only [aerr]
  refine sle hK ?_ fun _ => by positivity
  rw [if_pos v]; refine sle hN (sle hJ ?_ fun _ => by positivity) fun _ => by positivity
  --> ⊢ … ≤ if aon a b J = 1 then ∑ x ∈ range (2 * J + 1), |∑ x_1 ∈ range (cln a b J x), cgf a b J x (clm a b J x x_1) (clo a b J x x_1) * ∑ x_2 ∈ range (cln c d K N), cgf c d K N (clm c d K N x_2) (clo c d K N x_2) * ang a b c d (clm a b J x x_1) (clo a b J x x_1) (clm c d K N x_2) (clo c d K N x_2) j - if J = K ∧ x = N then alp a b c d J j else 0| else 0
  rw [if_pos u]; exact sle hM le_rfl fun _ => by positivity
end W
end
end

-- Module Sos
section
set_option maxHeartbeats 800000
noncomputable section
namespace W
open QM Finset Numerics
open Real (exp)
open QM.Fock
open QM.SpinOrbitals (δ)
variable {ψ : Config 24 → ℝ}
def g2 (ψ : Config 24 → ℝ) (a b : (Orb) × (Orb)) : ℝ := ∑ s ∈ Finset.range (2), ∑ t ∈ Finset.range (2), spinRdm₂ 12 ψ s t a.1 a.2 b.1 b.2
def ov2 (u : Config 2 → ℝ) (a : (Orb) × (Orb)) : ℝ := ∫ y, a.1 (y 0) * a.2 (y 1) * u y
def PS (ψ : Config 24 → ℝ) (w : Config 2 → ℝ) : ℝ := ∑ i, ∑ j ∈ Iio i, ((∫ x, w ![x i, x j] * ψ x^2) + ∫ x, w ![x j, x i] * ψ x^2)
theorem lift2 (S : St ψ) {F} (L : Lin (fun a : (Orb) × (Orb) => Rapid a.1 ∧ Rapid a.2) F) {w : Config 2 → ℝ} (hw : Weight w)
    (h : ∀ u, Test u → F (fun a b => ov2 u a * ov2 u b) ≤ ∫ x, w x * u x^2) : F (g2 ψ) ≤ PS ψ w := by
  let r (i j : Fin 24) (a b : (Orb) × (Orb)) := rdm₂ ψ i j (fun y => a.1 (y 0) * a.2 (y 1)) fun y => b.1 (y 0) * b.2 (y 1)
  have e : F (g2 ψ) = ∑ s ∈ Finset.range (2), ∑ t ∈ Finset.range (2), ∑ i with spin 12 i = s, ∑ j with spin 12 j = t ∧ j ≠ i, F (r i j) := by
    clear h
    induction L with
    --> f g : (Space → ℝ) × (Space → ℝ);  a : Rapid f.1 ∧ Rapid f.2;  b : Rapid g.1 ∧ Rapid g.2
    --> ⊢ (fun G => G f g) (g2 ψ) = ∑ s ∈ range 2, ∑ t ∈ range 2, ∑ i with spin 12 i = s, ∑ j with spin 12 j = t ∧ j ≠ i, (fun G => G f g) (r i j)
    | ev f g a b => simp only [g2, spinRdm₂, r]
    --> ⊢ (fun x => 0) (g2 ψ) = ∑ s ∈ range 2, ∑ t ∈ range 2, ∑ i with spin 12 i = s, ∑ j with spin 12 j = t ∧ j ≠ i, (fun x => 0) (r i j)
    | zero => simp
    --> a✝¹ : Lin (fun a => Rapid a.1 ∧ Rapid a.2) F✝;  a✝ : Lin (fun a => Rapid a.1 ∧ Rapid a.2) H✝
    --> a : F✝ (g2 ψ) = ∑ s ∈ range 2, ∑ t ∈ range 2, ∑ i with spin 12 i = s, ∑ j with spin 12 j = t ∧ j ≠ i, F✝ (r i j)
    --> b : H✝ (g2 ψ) = ∑ s ∈ range 2, ∑ t ∈ range 2, ∑ i with spin 12 i = s, ∑ j with spin 12 j = t ∧ j ≠ i, H✝ (r i j)
    --> ⊢ (fun G => F✝ G + H✝ G) (g2 ψ) = ∑ s ∈ range 2, ∑ t ∈ range 2, ∑ i with spin 12 i = s, ∑ j with spin 12 j = t ∧ j ≠ i, (fun G => F✝ G + H✝ G) (r i j)
    | add _ _ a b => simp only [a, b, sum_add_distrib]
    --> c : ℝ;  a✝ : Lin (fun a => Rapid a.1 ∧ Rapid a.2) F✝
    --> a : F✝ (g2 ψ) = ∑ s ∈ range 2, ∑ t ∈ range 2, ∑ i with spin 12 i = s, ∑ j with spin 12 j = t ∧ j ≠ i, F✝ (r i j)
    --> ⊢ (fun G => c * F✝ G) (g2 ψ) = ∑ s ∈ range 2, ∑ t ∈ range 2, ∑ i with spin 12 i = s, ∑ j with spin 12 j = t ∧ j ≠ i, (fun G => c * F✝ G) (r i j)
    | mul c _ a => simp only [a, mul_sum]
  rw [e, PS, sum_pairs_by_spin 12 fun i j => ∫ x, w ![x i, x j] * ψ x^2]
  --> ⊢ ∑ s ∈ range 2, ∑ t ∈ range 2, ∑ i with spin 12 i = s, ∑ j with spin 12 j = t ∧ j ≠ i, F (r i j) ≤ ∑ s ∈ range 2, ∑ t ∈ range 2, ∑ i with spin 12 i = s, ∑ j with spin 12 j = t ∧ j ≠ i, ∫ (x : Config 24), w ![x i, x j] * ψ x ^ 2
  refine slr fun s _ => slr fun t _ => sum_le_sum fun i _ => sum_le_sum fun j hj => ?_
  --> s : ℕ;  x✝² : s < 2;  t : ℕ;  x✝¹ : t < 2;  i : Fin 24;  x✝ : i ∈ {i | spin 12 i = s};  j : Fin 24
  --> hj : j ∈ {j | spin 12 j = t ∧ j ≠ i}  ⊢ F (r i j) ≤ ∫ (x : Config 24), w ![x i, x j] * ψ x ^ 2
  have n := Slice.injective_pair (mem_filter.1 hj).2.2.symm
  --> n : Function.Injective ![i, j]
  have l : (Slice.several _ n).Lifts ψ (fun u => F (fun a b => ov2 u a * ov2 u b)) (F (r i j)) := by
    clear h e
    induction L with
    --> f g : (Space → ℝ) × (Space → ℝ);  a : Rapid f.1 ∧ Rapid f.2;  b : Rapid g.1 ∧ Rapid g.2
    --> ⊢ (Slice.several ![i, j] n).Lifts ψ (fun u => (fun G => G f g) fun a b => ov2 u a * ov2 u b) ((fun G => G f g) (r i j))
    | ev f g a b => simpa only [ov2, r, Slice.pair_rdm] using (Slice.several _ n).lifts_overlaps S.t.rapid (a.1.pair a.2).weight (b.1.pair b.2).weight
    --> ⊢ (Slice.several ![i, j] n).Lifts ψ (fun u => (fun x => 0) fun a b => ov2 u a * ov2 u b) ((fun x => 0) (r i j))
    | zero => exact .zero
    --> a✝¹ : Lin (fun a => Rapid a.1 ∧ Rapid a.2) F✝;  a✝ : Lin (fun a => Rapid a.1 ∧ Rapid a.2) H✝
    --> a : (Slice.several ![i, j] n).Lifts ψ (fun u => F✝ fun a b => ov2 u a * ov2 u b) (F✝ (r i j))
    --> b : (Slice.several ![i, j] n).Lifts ψ (fun u => H✝ fun a b => ov2 u a * ov2 u b) (H✝ (r i j))
    --> ⊢ (Slice.several ![i, j] n).Lifts ψ (fun u => (fun G => F✝ G + H✝ G) fun a b => ov2 u a * ov2 u b) ((fun G => F✝ G + H✝ G) (r i j))
    | add _ _ a b => exact a.add b
    --> c : ℝ;  a✝ : Lin (fun a => Rapid a.1 ∧ Rapid a.2) F✝
    --> a : (Slice.several ![i, j] n).Lifts ψ (fun u => F✝ fun a b => ov2 u a * ov2 u b) (F✝ (r i j))
    --> ⊢ (Slice.several ![i, j] n).Lifts ψ (fun u => (fun G => c * F✝ G) fun a b => ov2 u a * ov2 u b) ((fun G => c * F✝ G) (r i j))
    | mul c _ a => exact a.const_mul c
  --> l : (Slice.several ![i, j] n).Lifts ψ (fun u => F fun a b => ov2 u a * ov2 u b) (F (r i j))
  have g (x : Config 24) : (Slice.several _ n).get x = ![x i, x j] := funext fun k => by fin_cases k <;> rfl
  --> g : ∀ (x : Config 24), (Slice.several ![i, j] n).get x = ![x i, x j]
  simpa only [g] using l.le ((Slice.several _ n).lifts_mean S.t.rapid hw) fun x => h _ (Slice.test _ S.t x)
theorem pk_inner {X : Type} (v : X → Fock) : PosKernel fun x y => inner ℝ (v x) (v y) :=
  ⟨fun _ _ => real_inner_comm .., fun n c x => (real_inner_self_nonneg (x := ∑ i, c i • v (x i))).trans_eq (by
    rw [sum_inner]; simp only [inner_sum, real_inner_smul_left, real_inner_smul_right]; sums)⟩
def S4 (M : ℕ) (F : ℕ → ℕ → ℕ → ℕ → ℝ) : ℝ := ∑ p ∈ Finset.range (M), ∑ q ∈ Finset.range (M), ∑ r ∈ Finset.range (M), ∑ s ∈ Finset.range (M), F p q r s
def PK (Z : ℕ → ℕ → ℕ → ℕ → ℝ) : Prop := PosKernel fun x y : ℕ × ℕ => Z x.1 x.2 y.1 y.2
theorem PK.le {Z} (h : PK Z) (M) (v : ℕ → ℕ → Fock) : 0 ≤ S4 M fun p q r s => Z p q r s * inner ℝ (v p q) (v r s) := by
  simpa only [S4, sum_product, one_mul, mul_one] using (PosKernel.mul h (pk_inner fun x : ℕ × ℕ => v x.1 x.2)).sum_nonneg (range M ×ˢ range M) (fun _ => 1) (fun x => x)
theorem sos (S : St ψ) {M : ℕ} {f : ℕ → Orb} (hf : ∀ p, Rapid (f p)) (hS : psd M fun p q => (if p = q then 1 else 0) - ip (f p) (f q))
    {Zq Z3 Z1 : ℕ → ℕ → ℕ → ℕ → ℝ} (w : ℕ → ℕ → ℝ) (c : ℝ) (hq : PK Zq) (h3 : PK Z3) (h1 : PK fun p q r s => Z1 p q r s - w p q * w r s) :
    ∃ Γ : ℕ → ℕ → ℕ → ℕ → ℝ, (∀ p < M, ∀ q < M, ∀ r < M, ∀ s < M, Γ p q r s = g2 ψ (f p, f q) (f r, f s)) ∧ (∀ p q r s, Γ q p s r = Γ p q r s) ∧ (∀ p q r s, |Γ p q r s| ≤ 4) ∧
    0 ≤ S4 M (fun p q r s => (Zq p q r s - Z3 p s r q + (Z1 p r s q - Z3 p r s q / 2)) * Γ p q r s)
      + (∑ p ∈ Finset.range (M), ∑ r ∈ Finset.range (M), ((∑ q ∈ Finset.range (M), (Zq q p r q + Zq p q q r - 2 * Zq q p q r - 2 * Zq p q r q + 3/2 * Z3 p q r q + Z1 p q r q)) - 2 * c * w p r) * g1 ψ (f p) (f r))
      + ((∑ p ∈ Finset.range (M), ∑ q ∈ Finset.range (M), (4 * Zq p q p q - 2 * Zq p q q p)) + c^2) := by
  obtain ⟨m, e1, e2⟩ := exists_spinOrbitals (up := 12) (n := 2*M) (· % 2) (f := fun p => f (p/2)) (by omega) S.p S.t.rapid S.n (fun _ _ => hf _)
    (psd_congr (psd_of_blocks (m := 2) (size := fun _ => M) (fun _ _ => hS) (· % 2) (· / 2) (by intros; constructor <;> omega)) fun i _ j _ => by
      --> i : ℕ;  x✝¹ : i < 2 * M;  j : ℕ;  x✝ : j < 2 * M
      --> ⊢ (if i % 2 = j % 2 then (if i / 2 = j / 2 then 1 else 0) - ip (f (i / 2)) (f (j / 2)) else 0) = δ i j - δ (i % 2) (j % 2) * ∫ (y : Space), f (i / 2) y * f (j / 2) y
      simp only [δ, ip]; /-> ⊢ (if i % 2 = j % 2 then (if i / 2 = j / 2 then 1 else 0) - ∫ (x : Space), f (i / 2) x * f (j / 2) x else 0) = (if i = j then 1 else 0) - (if i % 2 = j % 2 then 1 else 0) * ∫ (x : Space), f (i / 2) x * f (j / 2) x -/ split_ifs <;> first | omega | simp)
  --> m : SpinOrbitals (fun x => x % 2) (spinCount 24 12)
  --> e1 : ∀ p < 2 * M, ∀ q < 2 * M, p % 2 = q % 2 → m.γ p q = spinRdm₁ 12 ψ (p % 2) (f (p / 2)) (f (q / 2))
  --> e2 : ∀ p < 2 * M, ∀ q < 2 * M, ∀ r < 2 * M, ∀ s < 2 * M, p % 2 = r % 2 → q % 2 = s % 2 → m.Γ p q r s = spinRdm₂ 12 ψ (p % 2) (q % 2) (f (p / 2)) (f (q / 2)) (f (r / 2)) (f (s / 2))
  let Γ (p q r s) := ∑ σ ∈ Finset.range (2), ∑ τ ∈ Finset.range (2), m.Γ (2*p+σ) (2*q+τ) (2*r+σ) (2*s+τ)
  let g (p q) := ∑ σ ∈ Finset.range (2), m.γ (2*p+σ) (2*q+σ)
  have dv (p) {σ} (h : σ < 2) : (2*p+σ)/2 = p ∧ (2*p+σ)%2 = σ := by omega
  refine ⟨Γ, fun p _ q _ r _ s _ => scr fun σ a => scr fun τ b => ?_, fun p q r s => ?_, fun p q r s => ?_, ?_⟩
  --> p : ℕ;  x✝³ : p < M;  q : ℕ;  x✝² : q < M;  r : ℕ;  x✝¹ : r < M;  s : ℕ;  x✝ : s < M;  σ : ℕ
  --> a : σ < 2;  τ : ℕ;  b : τ < 2
  --> ⊢ m.Γ (2 * p + σ) (2 * q + τ) (2 * r + σ) (2 * s + τ) = spinRdm₂ 12 ψ σ τ (f p, f q).1 (f p, f q).2 (f r, f s).1 (f r, f s).2
  · rw [e2 _ (by omega) _ (by omega) _ (by omega) _ (by omega) (by omega) (by omega)]; /-> ⊢ spinRdm₂ 12 ψ ((2 * p + σ) % 2) ((2 * q + τ) % 2) (f ((2 * p + σ) / 2)) (f ((2 * q + τ) / 2)) (f ((2 * r + σ) / 2)) (f ((2 * s + τ) / 2)) = … -/ simp only [dv _ a, dv _ b]
  --> p q r s : ℕ  ⊢ Γ q p s r = Γ p q r s
  · exact sum_comm.trans (scr fun _ _ => scr fun _ _ => by rw [m.Γ_swap_left, m.Γ_swap_right, neg_neg])
  --> p q r s : ℕ  ⊢ |Γ p q r s| ≤ 4
  · have a (p u) : inner ℝ (m.a p u) (m.a p u) ≤ inner ℝ u u := by
      have := real_inner_self_nonneg.trans_eq (m.inner_c p p u u); /-> this : 0 ≤ δ p p * inner ℝ u u - inner ℝ ((m.a p) u) ((m.a p) u) -/ simpa only [δ, if_true, one_mul, sub_nonneg] using this
    have b (p q) := ((a q _).trans (a p _)).trans_eq m.normal
    --> b : ∀ (p q : ℕ), inner ℝ ((m.a q) ((m.a p) m.Ψ)) ((m.a q) ((m.a p) m.Ψ)) ≤ 1
    have k (p q r s) : |m.Γ p q r s| ≤ 1 := (abs_le_one_iff_mul_self_le_one).2 ((real_inner_mul_inner_self_le _ _).trans (mul_le_one₀ (b _ _) real_inner_self_nonneg (b _ _)))
    exact (abs_sum_le_sum_abs _ _).trans ((slr fun _ _ => (abs_sum_le_sum_abs _ _).trans (slr fun _ _ => k ..)).trans (by norm_num))
  --> ⊢ 0 ≤ (S4 M fun p q r s => (Zq p q r s - Z3 p s r q + (Z1 p r s q - Z3 p r s q / 2)) * Γ p q r s) + ∑ p ∈ range M, ∑ r ∈ range M, (∑ q ∈ range M, (Zq q p r q + Zq p q q r - 2 * Zq q p q r - 2 * Zq p q r q + 3 / 2 * Z3 p q r q + Z1 p q r q) - 2 * c * w p r) * g1 ψ (f p) (f r) + (∑ p ∈ range M, ∑ q ∈ range M, (4 * Zq p q p q - 2 * Zq p q q p) + c ^ 2)
  let X (σ τ p q) := m.c (2*q+τ) (m.a (2*p+σ) m.Ψ)
  have d (p q σ τ) (a : σ < 2) (b : τ < 2) : δ (2*p+σ) (2*q+τ) = if σ = τ then δ p q else 0 := by simp only [δ]; /-> ⊢ (if 2 * p + σ = 2 * q + τ then 1 else 0) = if σ = τ then if p = q then 1 else 0 else 0 -/ split_ifs <;> first | rfl | omega
  have d0 (p q) := d p q 0 0 (by omega) (by omega); have d1 (p q) := d p q 0 1 (by omega) (by omega)
  --> d0 : ∀ (p q : ℕ), δ (2 * p + 0) (2 * q + 0) = if 0 = 0 then δ p q else 0
  --> d1 : ∀ (p q : ℕ), δ (2 * p + 0) (2 * q + 1) = if 0 = 1 then δ p q else 0
  have d2 (p q) := d p q 1 0 (by omega) (by omega); have d3 (p q) := d p q 1 1 (by omega) (by omega)
  --> d2 : ∀ (p q : ℕ), δ (2 * p + 1) (2 * q + 0) = if 1 = 0 then δ p q else 0
  --> d3 : ∀ (p q : ℕ), δ (2 * p + 1) (2 * q + 1) = if 1 = 1 then δ p q else 0
  have Q (σ τ) := hq.le M fun p q => m.c (2*p+σ) (m.c (2*q+τ) m.Ψ)
  --> Q : ∀ (σ τ : ℕ), 0 ≤ S4 M fun p q r s => Zq p q r s * inner ℝ ((m.c (2 * p + σ)) ((m.c (2 * q + τ)) m.Ψ)) ((m.c (2 * r + σ)) ((m.c (2 * s + τ)) m.Ψ))
  have L : 0 ≤ S4 M (fun p q r s => w p q * w r s * inner ℝ (X 0 0 p q + X 1 1 p q) (X 0 0 r s + X 1 1 r s)) - (∑ p ∈ Finset.range (M), ∑ q ∈ Finset.range (M), 2 * c * w p q * g p q) + c^2 := by
    refine (real_inner_self_nonneg (x := (∑ p ∈ Finset.range (M), ∑ q ∈ Finset.range (M), w p q • (X 0 0 p q + X 1 1 p q)) - c • m.Ψ)).trans_eq ?_
    --> ⊢ inner ℝ (∑ p ∈ range M, ∑ q ∈ range M, w p q • (X 0 0 p q + X 1 1 p q) - c • m.Ψ) (∑ p ∈ range M, ∑ q ∈ range M, w p q • (X 0 0 p q + X 1 1 p q) - c • m.Ψ) = …
    have k (p q) : inner ℝ (X 0 0 p q + X 1 1 p q) m.Ψ = g p q := by simp only [X, g, inner_add_left, m.adjoint, sum_range_succ, sum_range_zero, zero_add, SpinOrbitals.γ]
    rw [real_inner_sub_sub_self]; cg2; cg2
    --> ⊢ inner ℝ (∑ p ∈ range M, …) (∑ p ∈ range M, …) = S4 M …
    · simp only [sum_inner, S4]; simp only [inner_sum, real_inner_smul_left, real_inner_smul_right]; /-> ⊢ ∑ x ∈ range M, ∑ x_1 ∈ range M, ∑ x_2 ∈ range M, ∑ x_3 ∈ range M, w x_2 x_3 * (w x x_1 * inner ℝ (X 0 0 x x_1 + X 1 1 x x_1) (X 0 0 x_2 x_3 + X 1 1 x_2 x_3)) = ∑ x ∈ range M, ∑ x_1 ∈ range M, ∑ x_2 ∈ range M, ∑ x_3 ∈ range M, w x x_1 * w x_2 x_3 * inner ℝ (X 0 0 x x_1 + X 1 1 x x_1) (X 0 0 x_2 x_3 + X 1 1 x_2 x_3) -/ sums
    --> ⊢ 2 * inner ℝ (∑ p ∈ range M, …) (c • m.Ψ) = …
    · simp only [sum_inner, real_inner_smul_left, real_inner_smul_right, k]; /-> ⊢ 2 * ∑ x ∈ range M, ∑ x_1 ∈ range M, c * (w x x_1 * g x x_1) = … -/ sums
    --> ⊢ inner ℝ (c • m.Ψ) (c • m.Ψ) = c ^ 2
    · simp only [real_inner_smul_left, real_inner_smul_right, m.normal]; /-> ⊢ c * (c * 1) = c ^ 2 -/ ring
  have T : S4 M (fun p q r s => w p q * w r s * inner ℝ (X 0 0 p q + X 1 1 p q) (X 0 0 r s + X 1 1 r s)) ≤ S4 M fun p q r s =>
      Zq p q r s * Γ p q r s - Z3 p q r s * Γ p s r q + (Z1 p q r s - Z3 p q r s / 2) * Γ p s q r
      + δ q s * ((3/2 * Z3 p q r s + Z1 p q r s - 2 * Zq p q r s) * g p r) - δ p r * (2 * Zq p q r s * g q s) + δ p s * (Zq p q r s * g q r) + δ q r * (Zq p q r s * g p s)
      + δ p r * (δ q s * (4 * Zq p q r s)) - δ q r * (δ p s * (2 * Zq p q r s)) := by
    refine sub_nonneg.1 ((add_nonneg (add_nonneg (add_nonneg (Q 0 0) (Q 0 1)) (add_nonneg (Q 1 0) (Q 1 1))) (add_nonneg (add_nonneg (h3.le M (X 0 1)) (h3.le M (X 1 0)))
      (add_nonneg (mul_nonneg one_half_pos.le (h3.le M fun p q => X 0 0 p q - X 1 1 p q)) (h1.le M fun p q => X 0 0 p q + X 1 1 p q)))).trans_eq ?_)
    simp only [S4, mul_sum, ← sum_add_distrib, ← sum_sub_distrib]
    refine scr fun p _ => scr fun q _ => scr fun r _ => scr fun s _ => ?_
    --> p : ℕ;  x✝³ : p < M;  q : ℕ;  x✝² : q < M;  r : ℕ;  x✝¹ : r < M;  s : ℕ;  x✝ : s < M  ⊢ (long)
    have a (x y σ τ) := m.Γ_swap_right x y (2*q+σ) (2*r+τ)
    --> a : ∀ (x y σ τ : ℕ), m.Γ x y (2 * q + σ) (2 * r + τ) = -m.Γ x y (2 * r + τ) (2 * q + σ)  ⊢ (long)
    have b (y z σ τ) := m.Γ_comm (2*r+σ) y (2*p+τ) z
    --> b : ∀ (y z σ τ : ℕ), m.Γ (2 * r + σ) y (2 * p + τ) z = m.Γ (2 * p + τ) z (2 * r + σ) y  ⊢ (long)
    simp only [X, Γ, g, inner_add_left, inner_add_right, inner_sub_left, inner_sub_right, m.Q, m.G, d0, d1, d2, d3, sum_range_succ, sum_range_zero, a, b, m.γ_comm (2*r+_) (2*p+_), m.γ_comm (2*r+_) (2*q+_), m.γ_comm (2*s+_) (2*p+_), m.γ_comm (2*s+_) (2*q+_)]
    norm_num; ring
  have gg (F : ℕ → ℕ → ℝ) : ∑ p ∈ Finset.range (M), ∑ r ∈ Finset.range (M), F p r * g1 ψ (f p) (f r) = ∑ p ∈ Finset.range (M), ∑ r ∈ Finset.range (M), F p r * g p r :=
    scr fun p _ => scr fun r _ => congrArg _ (scr fun σ a => by
      --> F : ℕ → ℕ → ℝ;  p : ℕ;  x✝¹ : p < M;  r : ℕ;  x✝ : r < M;  σ : ℕ;  a : σ < 2
      --> ⊢ inner ℝ ((destroy σ (f p)) (embed 12 ψ)) ((destroy σ (f r)) (embed 12 ψ)) = m.γ (2 * p + σ) (2 * r + σ)
      rw [e1 _ (by omega) _ (by omega) (by omega), inner_destroy₁ _ S.p S.t.rapid (hf _) (hf _)]; /-> ⊢ spinRdm₁ 12 ψ σ (f p) (f r) = spinRdm₁ 12 ψ ((2 * p + σ) % 2) (f ((2 * p + σ) / 2)) (f ((2 * r + σ) / 2)) -/ simp only [dv _ a])
  rw [gg]
  --> ⊢ 0 ≤ … + ∑ p ∈ range M, ∑ r ∈ range M, … * g p r + …
  generalize S4 M (fun p q r s => w p q * w r s * _) = V at L T
  --> V : ℝ;  L : 0 ≤ V - ∑ p ∈ range M, ∑ q ∈ range M, 2 * c * w p q * g p q + c ^ 2
  --> T : V ≤ S4 M fun p q r s => Zq p q r s * Γ p q r s - Z3 p q r s * Γ p s r q + (Z1 p q r s - Z3 p q r s / 2) * Γ p s q r + δ q s * ((3 / 2 * Z3 p q r s + Z1 p q r s - 2 * Zq p q r s) * g p r) - δ p r * (2 * Zq p q r s * g q s) + δ p s * (Zq p q r s * g q r) + δ q r * (Zq p q r s * g p s) + δ p r * (δ q s * (4 * Zq p q r s)) - δ q r * (δ p s * (2 * Zq p q r s))
  clear_value Γ g
  have t1 : S4 M (fun p q r s => Z3 p q r s * Γ p s r q) = S4 M fun p q r s => Z3 p s r q * Γ p q r s := by unfold S4; /-> ⊢ ∑ p ∈ range M, ∑ q ∈ range M, ∑ r ∈ range M, ∑ s ∈ range M, (fun p q r s => Z3 p q r s * Γ p s r q) p q r s = ∑ p ∈ range M, ∑ q ∈ range M, ∑ r ∈ range M, ∑ s ∈ range M, (fun p q r s => Z3 p s r q * Γ p q r s) p q r s -/ sums
  have t2 (Z : ℕ → ℕ → ℕ → ℕ → ℝ) : S4 M (fun p q r s => Z p q r s * Γ p s q r) = S4 M fun p q r s => Z p r s q * Γ p q r s := by unfold S4; /-> ⊢ ∑ p ∈ range M, ∑ q ∈ range M, ∑ r ∈ range M, ∑ s ∈ range M, (fun p q r s => Z p q r s * Γ p s q r) p q r s = ∑ p ∈ range M, ∑ q ∈ range M, ∑ r ∈ range M, ∑ s ∈ range M, (fun p q r s => Z p r s q * Γ p q r s) p q r s -/ sums
  have t3 := t2 Z1; have t4 := t2 fun p q r s => Z3 p q r s / 2
  --> t3 : (S4 M fun p q r s => Z1 p q r s * Γ p s q r) = S4 M fun p q r s => Z1 p r s q * Γ p q r s
  --> t4 : (S4 M fun p q r s => Z3 p q r s / 2 * Γ p s q r) = S4 M fun p q r s => Z3 p r s q / 2 * Γ p q r s
  have u1 (Z : ℕ → ℕ → ℕ → ℝ) : ∑ p ∈ Finset.range (M), ∑ q ∈ Finset.range (M), ∑ r ∈ Finset.range (M), Z p q r * g p r = ∑ p ∈ Finset.range (M), ∑ r ∈ Finset.range (M), ∑ q ∈ Finset.range (M), Z p q r * g p r := by sums
  have u2 (Z : ℕ → ℕ → ℕ → ℝ) : ∑ q ∈ Finset.range (M), ∑ p ∈ Finset.range (M), ∑ r ∈ Finset.range (M), Z p q r * g p r = ∑ p ∈ Finset.range (M), ∑ r ∈ Finset.range (M), ∑ q ∈ Finset.range (M), Z p q r * g p r := by sums
  simp only [S4, add_mul, sub_mul, sum_mul, sum_add_distrib, sum_sub_distrib, δ, ite_mul, one_mul, zero_mul, sum_ite_irrel, sum_const_zero, sum_ite_eq] at T t1 t3 t4 ⊢
  --> t1 : ∑ x ∈ range M, ∑ x_1 ∈ range M, ∑ x_2 ∈ range M, ∑ x_3 ∈ range M, Z3 x x_1 x_2 x_3 * Γ x x_3 x_2 x_1 = ∑ x ∈ range M, ∑ x_1 ∈ range M, ∑ x_2 ∈ range M, ∑ x_3 ∈ range M, Z3 x x_3 x_2 x_1 * Γ x x_1 x_2 x_3
  --> t3 : ∑ x ∈ range M, ∑ x_1 ∈ range M, ∑ x_2 ∈ range M, ∑ x_3 ∈ range M, Z1 x x_1 x_2 x_3 * Γ x x_3 x_1 x_2 = ∑ x ∈ range M, ∑ x_1 ∈ range M, ∑ x_2 ∈ range M, ∑ x_3 ∈ range M, Z1 x x_2 x_3 x_1 * Γ x x_1 x_2 x_3
  --> t4 : ∑ x ∈ range M, ∑ x_1 ∈ range M, ∑ x_2 ∈ range M, ∑ x_3 ∈ range M, Z3 x x_1 x_2 x_3 / 2 * Γ x x_3 x_1 x_2 = ∑ x ∈ range M, ∑ x_1 ∈ range M, ∑ x_2 ∈ range M, ∑ x_3 ∈ range M, Z3 x x_2 x_3 x_1 / 2 * Γ x x_1 x_2 x_3
  --> ⊢ (long)
  simp +contextual only [if_true, sum_add_distrib, sum_sub_distrib] at T
  linarith [u1 fun p q r => 3/2 * Z3 p q r q, u1 fun p q r => Z1 p q r q, u1 fun p q r => 2 * Zq p q r q, u1 fun p q r => Zq p q q r, u2 fun p q r => 2 * Zq q p q r, u2 fun p q r => Zq q p r q]
theorem pk_idx {X : Type} {n} {A : ℕ → ℕ → ℝ} (p : psd n A) (s : ∀ i j, A i j = A j i) (I : X → ℕ) :
    PosKernel fun x y => if I x < n ∧ I y < n then A (I x) (I y) else 0 :=
  (posKernel_of_psd p (fun _ _ _ _ => s _ _) fun a x => if I x = a then 1 else 0).congr fun x y => by
    --> ⊢ (∑ a ∈ range n, ∑ b ∈ range n, (if I x = a then 1 else 0) * A a b * if I y = b then 1 else 0) = if I x < n ∧ I y < n then A (I x) (I y) else 0
    by_cases a : I x < n <;> by_cases b : I y < n <;> simp [a, b]
def BU (U f g : Config 2 → ℝ) : ℝ := ∫ y, f y * (U y * g y)
theorem BU_comm (U f g) : BU U f g = BU U g f := congrArg (integral _) (funext fun _ => by ring)
theorem i2_sum {ι : Type*} (s : Finset ι) {f : ι → Config 2 → ℝ} {g : Config 2 → ℝ} (hf : ∀ i, Rapid (f i)) (hg : Slow g) : ∫ y, (∑ i ∈ s, f i y) * g y = ∑ i ∈ s, ∫ y, f i y * g y := by
  simp only [sum_mul]; /-> ⊢ ∫ (y : Config 2), ∑ i ∈ s, f i y * g y = ∑ i ∈ s, ∫ (y : Config 2), f i y * g y -/ exact integral_finsetSum _ fun i _ => ((hf i).mul_slow hg).integrable
theorem baz {ι : Type*} (s : Finset ι) {U u : Config 2 → ℝ} (sU : Slow U) (pU : ∀ y, 0 < U y) (wU : Weight fun y => (U y)⁻¹) (hu : Rapid u)
    {g : ι → Config 2 → ℝ} (hg : ∀ i, Rapid (g i)) (A : ι → ι → ℝ) {e ε : ℝ} (e0 : 0 ≤ e) (he : e * s.card ≤ ε) (h : ∀ i ∈ s, ∀ j ∈ s, |BU U (g i) (g j) - A i j| ≤ e) (x : ι → ℝ) :
    ∑ i ∈ s, (2 * x i * (∫ y, g i y * u y) - (∑ j ∈ s, x i * A i j * x j) - ε * x i^2) ≤ ∫ y, (U y)⁻¹ * u y^2 := by
  obtain ⟨F, hF⟩ : ∃ F : Config 2 → ℝ, F = fun y => ∑ i ∈ s, x i * g i y := ⟨_, rfl⟩
  have rF : Rapid F := hF ▸ Rapid.sum _ fun i _ => (hg i).const_mul _
  have L {v} (hv : Slow v) : ∫ y, F y * v y = ∑ i ∈ s, x i * ∫ y, g i y * v y := by
    simp only [hF]; rw [i2_sum s (fun i => (hg i).const_mul _) hv]; /-> ⊢ ∑ i ∈ s, ∫ (y : Config 2), x i * g i y * v y = ∑ i ∈ s, x i * ∫ (y : Config 2), g i y * v y -/ simp only [mul_assoc, integral_const_mul]
  have a : 2 * (∫ y, F y * u y) - BU U F F ≤ ∫ y, (U y)⁻¹ * u y^2 := by
    rw [BU, ← integral_const_mul, ← integral_sub (by fun_prop) (by fun_prop)]
    --> ⊢ ∫ (a : Config 2), 2 * (F a * u a) - F a * (U a * F a) ≤ ∫ (y : Config 2), (U y)⁻¹ * u y ^ 2
    refine integral_mono (by fun_prop) (wU.mul_rapid (by fun_prop)).integrable fun y => ?_
    --> y : Config 2  ⊢ 2 * (F y * u y) - F y * (U y * F y) ≤ (U y)⁻¹ * u y ^ 2
    rw [le_inv_mul_iff₀ (pU y)]; /-> ⊢ U y * (2 * (F y * u y) - F y * (U y * F y)) ≤ u y ^ 2 -/ linarith [sq_nonneg (u y - U y * F y)]
  have b : BU U F F = ∑ i ∈ s, ∑ j ∈ s, x i * BU U (g i) (g j) * x j := by
    rw [BU, L (by fun_prop)]; refine sum_congr rfl fun i _ => ?_
    --> i : ι;  x✝ : i ∈ s
    --> ⊢ x i * ∫ (y : Config 2), g i y * (U y * F y) = ∑ j ∈ s, x i * BU U (g i) (g j) * x j
    rw [← BU, BU_comm, BU, L (sU.mul (hg i).slow)]; simp only [← BU.eq_1, BU_comm U _ (g i)]; /-> ⊢ x i * ∑ x_1 ∈ s, x x_1 * BU U (g i) (g x_1) = ∑ j ∈ s, x i * BU U (g i) (g j) * x j -/ sums
  have c := sum_le_sum fun i hi => sum_le_sum fun j hj => show x i * BU U (g i) (g j) * x j ≤ x i * A i j * x j + (e/2 * x i^2 + e/2 * x j^2) by
    have := abs_le.1 (h i hi j hj)
    --> hi : i ∈ s;  hj : j ∈ s;  this : -e ≤ BU U (g i) (g j) - A i j ∧ BU U (g i) (g j) - A i j ≤ e
    nlinarith [mul_nonneg (sub_nonneg.2 this.1) (sq_nonneg (x i - x j)), mul_nonneg (sub_nonneg.2 this.2) (sq_nonneg (x i + x j))]
  --> c : ∑ i ∈ s, ∑ i_1 ∈ s, x i * BU U (g i) (g i_1) * x i_1 ≤ ∑ i ∈ s, ∑ i_1 ∈ s, (x i * A i i_1 * x i_1 + (e / 2 * x i ^ 2 + e / 2 * x i_1 ^ 2))
  rw [L hu.slow, b] at a
  --> a : (2 * ∑ i ∈ s, x i * ∫ (y : Config 2), g i y * u y) - ∑ i ∈ s, ∑ j ∈ s, x i * BU U (g i) (g j) * x j ≤ ∫ (y : Config 2), (U y)⁻¹ * u y ^ 2
  simp only [sum_add_distrib, sum_sub_distrib, sum_const, nsmul_eq_mul, mul_assoc (2:ℝ), ← mul_sum] at c ⊢
  --> c : … ≤ ∑ x_1 ∈ s, ∑ x_2 ∈ s, x x_1 * A x_1 x_2 * x x_2 + (↑(#s) * (e / 2 * ∑ i ∈ s, x i ^ 2) + ↑(#s) * (e / 2 * ∑ i ∈ s, x i ^ 2))
  --> ⊢ (2 * ∑ i ∈ s, x i * ∫ (y : Config 2), g i y * u y) - ∑ x_1 ∈ s, ∑ j ∈ s, x x_1 * A x_1 j * x j - ε * ∑ i ∈ s, x i ^ 2 ≤ ∫ (y : Config 2), (U y)⁻¹ * u y ^ 2
  linarith [mul_le_mul_of_nonneg_right he (sum_nonneg (s := s) fun i _ => sq_nonneg (x i))]
end W
end
end

-- Module Bes
section
set_option maxHeartbeats 800000
noncomputable section
namespace W
open QM Finset Numerics
open Real (exp)
theorem PS_add {ψ} (S : St ψ) {w : Config 2 → ℝ} (hw : Slow w) (c : ℝ) : PS ψ (fun y => w y + c) = PS ψ w + 552 * c := by
  have T := S.t
  --> T : Test ψ
  have k (i j : Fin 24) : ∫ x, (w ![x i, x j] + c) * ψ x^2 = (∫ x, w ![x i, x j] * ψ x^2) + c := by
    have s := Slow.comp (A := fun x : Config 24 => ![x i, x j]) hw (Tempered.pi fun k => by fin_cases k <;> simp <;> fun_prop)
    --> s : Slow fun x => w ![x i, x j]
    simp only [add_mul]
    --> ⊢ ∫ (x : Config 24), w ![x i, x j] * ψ x ^ 2 + c * ψ x ^ 2 = (∫ (x : Config 24), w ![x i, x j] * ψ x ^ 2) + c
    rw [integral_add (s.weight.mul_rapid (by fun_prop)).integrable (by fun_prop), integral_const_mul, S.n, mul_one]
  have n : ∑ i : Fin 24, ∑ j ∈ Iio i, c = 276 * c := by
    simp only [sum_const, Fin.card_Iio, ← sum_smul]
    --> ⊢ (∑ i, ↑i) • c = 276 * c
    rw [show ∑ i : Fin 24, i.val = 276 by decide]; /-> ⊢ 276 • c = 276 * c -/ simp
  simp only [PS, k, sum_add_distrib, n]; /-> ⊢ (∑ x, ∑ x_1 < x, ∫ (x_2 : Config 24), w ![x_2 x, x_2 x_1] * ψ x_2 ^ 2) + 276 * c + ((∑ x, ∑ x_1 < x, ∫ (x_2 : Config 24), w ![x_2 x_1, x_2 x] * ψ x_2 ^ 2) + 276 * c) = ((∑ x, ∑ x_1 < x, ∫ (x_2 : Config 24), w ![x_2 x, x_2 x_1] * ψ x_2 ^ 2) + ∑ x, ∑ x_1 < x, ∫ (x_2 : Config 24), w ![x_2 x_1, x_2 x] * ψ x_2 ^ 2) + 552 * c -/ ring
theorem bessel2 {M} {f : ℕ → Orb} (hf : ∀ p, Rapid (f p)) (h : psd M fun p q => (if p = q then 1 else 0) - ip (f p) (f q)) {u : Config 2 → ℝ} (hu : Rapid u) :
    ∑ p ∈ Finset.range (M), ∑ q ∈ Finset.range (M), ov2 u (f p, f q)^2 ≤ ∫ y, u y^2 := by
  have := bessel_of_gram_le (μ := volume) (range M ×ˢ range M) (u := fun a (y : Config 2) => f a.1 (y 0) * f a.2 (y 1)) (fun _ _ => ((hf _).pair (hf _)).memLp) (fun c => ?_) hu.memLp
  --> this : ∑ i ∈ range M ×ˢ range M, (∫ (x : Config 2), f i.1 (x 0) * f i.2 (x 1) * u x) ^ 2 ≤ ∫ (x : Config 2), u x ^ 2
  · simpa only [sum_product, ov2] using this
  --> c : ℕ × ℕ → ℝ
  --> ⊢ ∑ i ∈ range M ×ˢ range M, ∑ j ∈ range M ×ˢ range M, (c i * ∫ (x : Config 2), f i.1 (x 0) * f i.2 (x 1) * (f j.1 (x 0) * f j.2 (x 1))) * c j ≤ ∑ i ∈ range M ×ˢ range M, c i ^ 2
  have e (p q r s) : ∫ y : Config 2, f p (y 0) * f q (y 1) * (f r (y 0) * f s (y 1)) = ip (f p) (f r) * ip (f q) (f s) := by
    have := integral_fintype_prod_volume_eq_prod (E := fun _ : Fin 2 => Space) ![fun x => f p x * f r x, fun x => f q x * f s x]
    --> this : ∫ (x : Fin 2 → Space), ∏ i, ![fun x => f p x * f r x, fun x => f q x * f s x] i (x i) = ∏ i, ∫ (x : Space), ![fun x => f p x * f r x, fun x => f q x * f s x] i x
    simp only [Fin.prod_univ_two, Matrix.cons_val] at this
    --> this : ∫ (x : Fin 2 → Space), f p (x 0) * f r (x 0) * (f q (x 1) * f s (x 1)) = (∫ (x : Space), f p x * f r x) * ∫ (x : Space), f q x * f s x
    exact .trans (congrArg (integral _) (funext fun _ => mul_mul_mul_comm ..)) this
  have g : psd M fun p q => ip (f p) (f q) := fun x => (ip_nn _).trans_eq ((ip_ss (range M) (range M) x x hf hf).trans (by sums))
  have a := psd_trace (psd_conj g M fun p q => c (p, q)) h fun i _ j _ => by simp only [ip_comm (f i), eq_comm]
  --> a : 0 ≤ ∑ i ∈ range M, ∑ j ∈ range M, (∑ i_1 ∈ range M, ∑ j_1 ∈ range M, c (i, i_1) * ip (f i_1) (f j_1) * c (j, j_1)) * ((if i = j then 1 else 0) - ip (f i) (f j))
  have b := slr (n := M) fun p _ => quad_one h fun q => c (p, q)
  --> b : ∑ i ∈ range M, ∑ i_1 ∈ range M, ∑ j ∈ range M, c (i, i_1) * ip (f i_1) (f j) * c (i, j) ≤ ∑ i ∈ range M, ∑ i_1 ∈ range M, c (i, i_1) ^ 2
  simp +contextual only [mul_sub, sum_sub_distrib, mul_ite, mul_one, mul_zero, sum_ite_eq, if_true, sub_nonneg] at a
  --> a : ∑ x ∈ range M, ∑ x_1 ∈ range M, (∑ i ∈ range M, ∑ j ∈ range M, c (x, i) * ip (f i) (f j) * c (x_1, j)) * ip (f x) (f x_1) ≤ ∑ x ∈ range M, ∑ x_1 ∈ range M, ∑ x_2 ∈ range M, c (x, x_1) * ip (f x_1) (f x_2) * c (x, x_2)
  simp only [sum_product, e]
  --> ⊢ ∑ x ∈ range M, ∑ x_1 ∈ range M, ∑ x_2 ∈ range M, ∑ x_3 ∈ range M, c (x, x_1) * (ip (f x) (f x_2) * ip (f x_1) (f x_3)) * c (x_2, x_3) ≤ ∑ x ∈ range M, ∑ y ∈ range M, c (x, y) ^ 2
  exact le_trans (le_of_eq (by sums)) (a.trans b)
end W
end
end

-- Module Uk
def Uk.Facts : Prop :=
  (∀ «i» : ℕ, «i» < Numerics.«mshN» → ((0 : ℝ) ≤ ((Numerics.«uP1» (Numerics.«msh» «i») (Numerics.«msh» («i» + (1 : ℕ))) (0 : ℕ)) + (∑ «k» ∈ Finset.range (7 : ℕ), (min (0 : ℝ) (Numerics.«uP1» (Numerics.«msh» «i») (Numerics.«msh» («i» + (1 : ℕ))) («k» + (1 : ℕ)))))))) ∧
  … (the rest restates the numerics in Lean)
section
set_option maxHeartbeats 800000
noncomputable section
namespace W
open QM Finset Numerics
open Real (exp)
def U1 (r : ℝ) := ∑ i ∈ Finset.range (un1), u1c i * exp (-u1e i * r^2)
def U2 (r : ℝ) := ∑ i ∈ Finset.range (un2), u2c i * exp (-u2e i * r^2)
def UW (A : ℕ) (r : ℝ) := ∑ i ∈ Finset.range (uwn), uwc A i * exp (-uwe A i * r^2)
def UC (r : ℝ) := ∑ i ∈ Finset.range (ucn), ucc i * exp (-uce i * r^2)
def UU (A : ℕ) (y : Config 2) : ℝ := ∑ t ∈ Finset.range (unt), utc A t * (exp (-utt A t * ‖(y 0 - Xn A) - (y 1 - Xn A)‖^2) * exp (-utk A t * (‖(y 0 - Xn A) + (y 1 - Xn A)‖/2)^2))
theorem utt_nn (A t) : 0 ≤ utt A t := by unfold utt u1e u2e; /-> ⊢ 0 ≤ if t < un1 * uwn then |u1e0 (t / uwn)| else |u2e0 (t - un1 * uwn)| -/ positivity
theorem utk_nn (A t) : 0 ≤ utk A t := by unfold utk uwe; /-> ⊢ 0 ≤ if t < un1 * uwn then |uwe0 A (t % uwn)| else 0 -/ positivity
theorem slow_g {a : ℝ} (h : 0 ≤ a) {f : Config 2 → ℝ} (c : Continuous f) : Slow fun y => exp (-a * f y^2) :=
  .of_bounded (by fun_prop) 1 fun y => by rw [Real.abs_exp, Real.exp_le_one_iff, neg_mul, neg_nonpos]; /-> ⊢ 0 ≤ a * f y ^ 2 -/ positivity
theorem UU_slow (A) : Slow (UU A) := by
  unfold UU; /-> ⊢ Slow fun y => ∑ t ∈ range unt, utc A t * (exp (-utt A t * ‖y 0 - Xn A - (y 1 - Xn A)‖ ^ 2) * exp (-utk A t * (‖y 0 - Xn A + (y 1 - Xn A)‖ / 2) ^ 2)) -/ exact Slow.sum _ fun t _ => ((slow_g (utt_nn A t) (by fun_prop)).mul (slow_g (utk_nn A t) (by fun_prop))).const_mul _
theorem UU_eq (A y) : UU A y = U1 ‖y 0 - y 1‖ * UW A (‖(y 0 - Xn A) + (y 1 - Xn A)‖/2) + U2 ‖y 0 - y 1‖ := by
  rw [UU, unt, sum_range_add, sub_sub_sub_cancel_right, U1, UW, sum_mul_sum, ← sum_range_div_mod]
  cg2
  --> ⊢ ∑ x ∈ range (un1 * uwn), utc A x * (exp (-utt A x * ‖y 0 - y 1‖ ^ 2) * exp (-utk A x * (‖y 0 - Xn A + (y 1 - Xn A)‖ / 2) ^ 2)) = ∑ p ∈ range (un1 * uwn), u1c (p / uwn) * exp (-u1e (p / uwn) * ‖y 0 - y 1‖ ^ 2) * (uwc A (p % uwn) * exp (-uwe A (p % uwn) * (‖y 0 - Xn A + (y 1 - Xn A)‖ / 2) ^ 2))
  · exact scr fun t ht => by simp only [utc, utt, utk, if_pos ht]; /-> t : ℕ;  ht : t < un1 * uwn  ⊢ u1c (t / uwn) * uwc A (t % uwn) * (exp (-u1e (t / uwn) * ‖y 0 - y 1‖ ^ 2) * exp (-uwe A (t % uwn) * …)) = u1c (t / uwn) * exp (-u1e (t / uwn) * ‖y 0 - y 1‖ ^ 2) * (uwc A (t % uwn) * exp (-uwe A (t % uwn) * …)) -/ ring
  --> ⊢ ∑ x ∈ range un2, utc A (un1 * uwn + x) * (exp (-utt A (un1 * uwn + x) * ‖y 0 - y 1‖ ^ 2) * exp (-utk A (un1 * uwn + x) * (‖y 0 - Xn A + (y 1 - Xn A)‖ / 2) ^ 2)) = U2 ‖y 0 - y 1‖
  · exact scr fun t ht => by simp [utc, utt, utk]
theorem at0 {f : ℝ → ℝ} {B : ℝ} (c : Continuous f) (h : ∀ x, 0 < x → B ≤ f x) {x : ℝ} (hx : 0 ≤ x) : B ≤ f x :=
  closure_minimal (s := Set.Ioi 0) (t := {x | B ≤ f x}) h (isClosed_le continuous_const c) (by simpa using hx)
theorem UW_ge (h : Uk.Facts) {A} (hA : A < 2) {R : ℝ} (hR : 0 ≤ R) : ∃ i < upn+1, 1 / upm A i ≤ UW A R ∧ (i < upn → R ≤ (i+1)/1000 ∧ R ≠ (i+1)/1000) := by
  have k (i) (hi : i < upn+1) (x : ℝ) (a : 0 < x) (b : upl i ≤ x) (c : i < upn → x ≤ (i+1)/1000) : 1 / upm A i ≤ UW A x := by
    have M : Minorant 0 7 (UW A) (uP3 A) := by unfold UW uP3; /-> ⊢ Minorant 0 7 (fun r => ∑ i ∈ range uwn, uwc A i * exp (-uwe A i * r ^ 2)) fun r R k => ∑ j ∈ range uwn, bel (uwc A j) (uwe A j) 7 r R k -/ exact Minorant.sum fun j _ => mbel _ (abs_nonneg _)
    have p : 0 ≤ upl i := by unfold upl; /-> ⊢ 0 ≤ ↑i / 1000 -/ positivity
    refine (h.2.2.2.1.2 A hA i hi).2.2.trans (M.le_on_cell le_rfl p a b ?_)
    --> ⊢ upl i < upr i → x ≤ upr i
    unfold upr; split; exact fun _ => c ‹_›; intro; /-> h✝ : ¬i < upn;  a✝ : upl i < 0  ⊢ x ≤ 0 -/ linarith
  have n := h.2.2.2.1.1
  --> n : 3154 ≤ upn
  rcases hR.eq_or_lt with rfl | p
  --> hR : 0 ≤ 0
  --> ⊢ ∃ i < upn + 1, 1 / upm A i ≤ UW A 0 ∧ (i < upn → 0 ≤ (↑i + 1) / 1000 ∧ 0 ≠ (↑i + 1) / 1000)
  · refine ⟨0, by omega, ?_, by norm_num⟩
    --> ⊢ 1 / upm A 0 ≤ UW A 0
    have := at0 (f := fun x => UW A (min x (1/1000))) (by unfold UW; fun_prop) (fun x hx => k 0 (by omega) _ (by positivity) (by simp [upl, hx.le]) (by simp)) le_rfl
    --> this : 1 / upm A 0 ≤ UW A (min 0 (1 / 1000))
    simpa using this
  --> p : 0 < R
  have a := Nat.floor_le (show 0 ≤ R*1000 by positivity); have b := Nat.lt_floor_add_one (R*1000)
  --> a : ↑⌊R * 1000⌋₊ ≤ R * 1000;  b : R * 1000 < ↑⌊R * 1000⌋₊ + 1
  have c (l : min ⌊R*1000⌋₊ upn < upn) : R < ((min ⌊R*1000⌋₊ upn : ℕ)+1)/1000 := by rw [min_eq_left (by omega)]; /-> ⊢ R < (↑⌊R * 1000⌋₊ + 1) / 1000 -/ linarith
  refine ⟨min ⌊R*1000⌋₊ upn, by omega, k _ (by omega) R p ?_ fun l => (c l).le, fun l => ⟨(c l).le, (c l).ne⟩⟩
  --> ⊢ upl (min ⌊R * 1000⌋₊ upn) ≤ R
  have : ((min ⌊R*1000⌋₊ upn : ℕ) : ℝ) ≤ ⌊R*1000⌋₊ := by exact_mod_cast min_le_left _ _
  unfold upl; /-> ⊢ ↑(min ⌊R * 1000⌋₊ upn) / 1000 ≤ R -/ linarith
theorem UU_le (hB : Base.Facts) (h : Uk.Facts) (y : Config 2) : 0 < UU 0 y ∧ 0 < UU 1 y ∧ (UU 0 y)⁻¹ + (UU 1 y)⁻¹ ≤ UC ‖y 0 - y 1‖ := by
  have c0 : 0 ≤ UC ‖y 0 - y 1‖ := at0 (by unfold UC; fun_prop) (fun x hx => mesh_le hB (P := uP1) (by unfold UC uP1; exact Minorant.sum fun j _ => mbel _ (abs_nonneg _)) h.1 hx) (norm_nonneg _)
  have c1 : 1 ≤ UC ‖y 0 - y 1‖ * (U1 ‖y 0 - y 1‖ + U2 ‖y 0 - y 1‖) := by
    refine at0 (f := fun r => UC r * (U1 r + U2 r)) (by unfold UC U1 U2; fun_prop) (fun x hx => ?_) (norm_nonneg _)
    --> x : ℝ;  hx : 0 < x  ⊢ 1 ≤ UC x * (U1 x + U2 x)
    obtain ⟨a, b, c, d⟩ := h.2.1
    --> a : umsh 0 = 0;  b : umsh ums = 0;  c : 0 < ums
    --> d : ∀ i < ums, 1 ≤ uP2 (umsh i) (umsh (i + 1)) 0 + ∑ k ∈ range 9, min 0 (uP2 (umsh i) (umsh (i + 1)) (k + 1))
    refine (Minorant.le (g := umsh) (P := uP2) (Minorant.sum fun j _ => .add (.sum fun i _ => mbel (a := uce j + u1e i) (ucc j * u1c i) (add_nonneg (abs_nonneg _) (abs_nonneg _))) (.sum fun i _ => mbel (a := uce j + u2e i) (ucc j * u2c i) (add_nonneg (abs_nonneg _) (abs_nonneg _)))) d c a.ge hx (a.le.trans hx.le) (.inl b)).trans_eq ?_
    --> ⊢ ∑ j ∈ range ucn, (∑ j_1 ∈ range un1, ucc j * u1c j_1 * exp (-(uce j + u1e j_1) * x ^ 2) + ∑ j_1 ∈ range un2, ucc j * u2c j_1 * exp (-(uce j + u2e j_1) * x ^ 2)) = UC x * (U1 x + U2 x)
    rw [UC, sum_mul]; refine scr fun j _ => ?_
    --> j : ℕ;  x✝ : j < ucn  ⊢ … + … = ucc j * exp (-uce j * x ^ 2) * (U1 x + U2 x)
    simp only [U1, U2, mul_add, neg_add, add_mul, Real.exp_add]; /-> ⊢ ∑ x_1 ∈ range un1, ucc j * u1c x_1 * (exp (-uce j * x ^ 2) * exp (-u1e x_1 * x ^ 2)) + ∑ x_1 ∈ range un2, ucc j * u2c x_1 * (exp (-uce j * x ^ 2) * exp (-u2e x_1 * x ^ 2)) = ucc j * exp (-uce j * x ^ 2) * ∑ i ∈ range un1, u1c i * exp (-u1e i * x ^ 2) + ucc j * exp (-uce j * x ^ 2) * ∑ i ∈ range un2, u2c i * exp (-u2e i * x ^ 2) -/ cg2 <;> sums
  have u2 : U2 ‖y 0 - y 1‖ ≤ 0 := sum_nonpos fun i hi => mul_nonpos_of_nonpos_of_nonneg (h.2.2.1 i (mem_range.1 hi)) (Real.exp_pos _).le
  have k {A i} (hA : A < 2) (hi : i < upn+1) (l : 1 / upm A i ≤ UW A (‖(y 0 - Xn A) + (y 1 - Xn A)‖/2)) : 0 < UU A y ∧ (UU A y)⁻¹ ≤ upm A i * UC ‖y 0 - y 1‖ := by
    obtain ⟨m0, m1, -⟩ := h.2.2.2.1.2 A hA i hi
    --> m0 : 0 < upm A i;  m1 : upm A i ≤ 1
    rw [UU_eq]
    --> ⊢ 0 < U1 ‖y 0 - y 1‖ * UW A (‖y 0 - Xn A + (y 1 - Xn A)‖ / 2) + U2 ‖y 0 - y 1‖ ∧ (U1 ‖y 0 - y 1‖ * UW A (‖y 0 - Xn A + (y 1 - Xn A)‖ / 2) + U2 ‖y 0 - y 1‖)⁻¹ ≤ upm A i * UC ‖y 0 - y 1‖
    generalize UW A _ = w at *; generalize U1 _ = a at *; generalize U2 _ = b at *; generalize UC _ = c at *
    --> w : ℝ;  l : 1 / upm A i ≤ w;  a b : ℝ;  u2 : b ≤ 0;  c : ℝ;  c0 : 0 ≤ c;  c1 : 1 ≤ c * (a + b)
    --> ⊢ 0 < a * w + b ∧ (a * w + b)⁻¹ ≤ upm A i * c
    have w1 : 1 ≤ w := (one_le_one_div m0 m1).trans l
    have ab : 0 < a+b := pos_of_mul_pos_right (by linarith) c0
    have q : (a+b)*w ≤ a*w+b := by nlinarith
    have p : 0 < a*w+b := lt_of_lt_of_le (by positivity) q
    refine ⟨p, (inv_le_iff_one_le_mul₀ p).2 ?_⟩
    --> ⊢ 1 ≤ upm A i * c * (a * w + b)
    linarith [one_le_mul_of_one_le_of_one_le ((div_le_iff₀ m0).1 l) c1, mul_le_mul_of_nonneg_left q (mul_nonneg m0.le c0)]
  obtain ⟨i, hi, a, a'⟩ := UW_ge h (A := 0) (by omega) (R := ‖(y 0 - Xn 0) + (y 1 - Xn 0)‖/2) (by positivity)
  --> i : ℕ;  hi : i < upn + 1;  a : 1 / upm 0 i ≤ UW 0 (‖y 0 - Xn 0 + (y 1 - Xn 0)‖ / 2)
  --> a' : i < upn → ‖y 0 - Xn 0 + (y 1 - Xn 0)‖ / 2 ≤ (↑i + 1) / 1000 ∧ ‖y 0 - Xn 0 + (y 1 - Xn 0)‖ / 2 ≠ (↑i + 1) / 1000
  obtain ⟨j, hj, b, b'⟩ := UW_ge h (A := 1) (by omega) (R := ‖(y 0 - Xn 1) + (y 1 - Xn 1)‖/2) (by positivity)
  --> j : ℕ;  hj : j < upn + 1;  b : 1 / upm 1 j ≤ UW 1 (‖y 0 - Xn 1 + (y 1 - Xn 1)‖ / 2)
  --> b' : j < upn → ‖y 0 - Xn 1 + (y 1 - Xn 1)‖ / 2 ≤ (↑j + 1) / 1000 ∧ ‖y 0 - Xn 1 + (y 1 - Xn 1)‖ / 2 ≠ (↑j + 1) / 1000
  have A := k (by omega) hi a; have B := k (by omega) hj b
  --> A : 0 < UU 0 y ∧ (UU 0 y)⁻¹ ≤ upm 0 i * UC ‖y 0 - y 1‖
  --> B : 0 < UU 1 y ∧ (UU 1 y)⁻¹ ≤ upm 1 j * UC ‖y 0 - y 1‖
  refine ⟨A.1, B.1, ?_⟩
  --> ⊢ (UU 0 y)⁻¹ + (UU 1 y)⁻¹ ≤ UC ‖y 0 - y 1‖
  rcases h.2.2.2.2.1 i hi j hj with c | c
  --> c : i + j + 2 ≤ 3154
  · have n := h.2.2.2.1.1
    --> n : 3154 ≤ upn
    have a' := a' (by omega); have b' := b' (by omega)
    --> a' : ‖y 0 - Xn 0 + (y 1 - Xn 0)‖ / 2 ≤ (↑i + 1) / 1000 ∧ ‖y 0 - Xn 0 + (y 1 - Xn 0)‖ / 2 ≠ (↑i + 1) / 1000
    --> b' : ‖y 0 - Xn 1 + (y 1 - Xn 1)‖ / 2 ≤ (↑j + 1) / 1000 ∧ ‖y 0 - Xn 1 + (y 1 - Xn 1)‖ / 2 ≠ (↑j + 1) / 1000
    have : (i:ℝ)+j+2 ≤ 3154 := by exact_mod_cast c
    have z (A) := abs_le.1 (PiLp.norm_apply_le ((y 0 - Xn A) + (y 1 - Xn A)) 2)
    --> z : ∀ (A : ℕ), -‖y 0 - Xn A + (y 1 - Xn A)‖ ≤ (y 0 - Xn A + (y 1 - Xn A)).ofLp 2 ∧ (y 0 - Xn A + (y 1 - Xn A)).ofLp 2 ≤ ‖y 0 - Xn A + (y 1 - Xn A)‖
    have x0 : Xn 0 2 = -2.03 := rfl
    have x1 : Xn 1 2 = 1.124 := rfl
    simp only [PiLp.add_apply, PiLp.sub_apply] at z
    --> z : ∀ (A : ℕ), -‖y 0 - Xn A + (y 1 - Xn A)‖ ≤ (y 0).ofLp 2 - (Xn A).ofLp 2 + ((y 1).ofLp 2 - (Xn A).ofLp 2) ∧ (y 0).ofLp 2 - (Xn A).ofLp 2 + ((y 1).ofLp 2 - (Xn A).ofLp 2) ≤ ‖y 0 - Xn A + (y 1 - Xn A)‖
    linarith [(z 0).2, (z 1).1, a'.1.lt_of_ne a'.2]
  --> c : upm 0 i + upm 1 j ≤ 1
  · linarith [mul_le_mul_of_nonneg_right c c0]
theorem UU_ok (hB : Base.Facts) (h : Uk.Facts) {A} (hA : A < 2) : (∀ y, 0 < UU A y) ∧ Slow fun y => (UU A y)⁻¹ := by
  have s : Slow fun y : Config 2 => UC ‖y 0 - y 1‖ := by unfold UC; /-> ⊢ Slow fun y => ∑ i ∈ range ucn, ucc i * exp (-uce i * ‖y 0 - y 1‖ ^ 2) -/ exact Slow.sum _ fun t _ => (slow_g (abs_nonneg _) (by fun_prop)).const_mul _
  refine ⟨fun y => ?_, s.mono (UU_slow A).measurable.inv fun y => ?_⟩ <;> obtain ⟨a, b, c⟩ := UU_le hB h y <;> have a' := inv_pos.2 a <;> have b' := inv_pos.2 b <;> interval_cases A
  --> y : Config 2;  a : 0 < UU 0 y;  b : 0 < UU 1 y;  c : (UU 0 y)⁻¹ + (UU 1 y)⁻¹ ≤ UC ‖y 0 - y 1‖
  --> a' : 0 < (UU 0 y)⁻¹;  b' : 0 < (UU 1 y)⁻¹;  hA : 0 < 2  ⊢ 0 < UU 0 y
  exacts [a, b, by rw [abs_of_pos a']; linarith, by rw [abs_of_pos b']; /-> hA : 1 < 2  ⊢ (UU 1 y)⁻¹ ≤ UC ‖y 0 - y 1‖ -/ linarith]
end W
end
end

-- Module At0
def At0.Facts : Prop :=
  (((Numerics.«so0» (0 : ℕ)) = (0 : ℕ)) ∧ (((Numerics.«so0» Numerics.«an0») = Numerics.«am0») ∧ (∀ «a» : ℕ, «a» < Numerics.«an0» → (((Numerics.«sL0» «a») < (8 : ℕ)) ∧ (((Numerics.«so0» («a» + (1 : ℕ))) = ((Numerics.«so0» «a») + (((2 : ℕ) * (Numerics.«sL0» «a»)) + (1 : ℕ)))) … (the rest restates the numerics in Lean)
section
set_option maxHeartbeats 800000
noncomputable section
namespace W
open QM Finset Numerics
open Real (exp)
namespace A0
def orb (p : ℕ) : Orb := fun x => ∑ i ∈ Finset.range (sn0 (osh0 p)), sco0 (osh0 p) i * χ (oix0 p i) x
@[fun_prop] theorem orb_r (p) : Rapid (orb p) := by unfold orb; /-> ⊢ Rapid fun x => ∑ i ∈ range (sn0 (osh0 p)), sco0 (osh0 p) i * χ (oix0 p i) x -/ exact rapid_lc _ _ fun _ => χ_r _
def rad (α β : ℝ) (n m j : ℕ) : ℝ := ∑ t ∈ Finset.range (unt), utc 0 t * rd (α + (utt 0 t + utk 0 t/4)) (β + (utt 0 t + utk 0 t/4)) (utt 0 t - utk 0 t/4) n m j
def radC (a b c d j : ℕ) : ℝ := ∑ u ∈ Finset.range (sn0 b), scc0 b u * ∑ v ∈ Finset.range (sn0 d), scc0 d v * ∑ i ∈ Finset.range (sn0 a), scc0 a i * ∑ k ∈ Finset.range (sn0 c), scc0 c k * rad (shE (ss0 a i) + shE (ss0 c k)) (shE (ss0 b u) + shE (ss0 d v)) (sL0 a + sL0 c) (sL0 b + sL0 d) j
theorem radC_swap (a b c d j) : radC b a d c j = radC a b c d j := by
  have k (α β n m) : rad α β n m j = rad β α m n j := scr fun t _ => by rw [rd_comm]
  unfold radC
  rw [scr fun _ _ => congrArg _ <| scr fun _ _ => congrArg _ <| scr fun _ _ => congrArg _ <| scr fun _ _ => congrArg _ (k ..)]; sums
theorem mpw_eq (x y n) : mpw x y n = x * y^n := by unfold mpw; /-> ⊢ (if n = 0 then x else if n = 1 then x * y else if n = 2 then x * y * y else x * y ^ n) = x * y ^ n -/ split_ifs <;> subst_vars <;> ring
theorem qF_eq {c d n m j} (a : n ≤ snm0 c) (b : m ≤ snm0 d) (ok : (j ≤ n ∧ (n+j)%2 = 0) ∧ j ≤ m ∧ (m+j)%2 = 0) : qF0 c d n (m/2) (j/2) = rad (ses0 c) (ses0 d) n m j := by
  have k {c d n m} (l : d ≤ c) (a : n ≤ snm0 c) (b : m ≤ snm0 d) (ok : (j ≤ n ∧ (n+j)%2 = 0) ∧ j ≤ m ∧ (m+j)%2 = 0) : qG0 c d n (m/2) (j/2) = rad (ses0 c) (ses0 d) n m j := by
    rw [qG0, if_pos (by omega), show 2*(j/2)+n%2 = j by omega, show 2*(m/2)+n%2 = m by omega]
    --> ⊢ qrad0 c d n m j = rad (ses0 c) (ses0 d) n m j
    refine scr fun t _ => ?_
    --> t : ℕ;  x✝ : t < unt
    --> ⊢ mpw (mpw (mpw (qP0 c d t) (qT0 c d t) ((n - j) / 2)) (qT0 d c t) ((m - j) / 2)) (qR0 c d t) j = utc 0 t * rd (ses0 c + (utt 0 t + utk 0 t / 4)) (ses0 d + (utt 0 t + utk 0 t / 4)) (utt 0 t - utk 0 t / 4) n m j
    obtain ⟨u, hu⟩ : ∃ u, (n-j)/2 = u := ⟨_, rfl⟩
    obtain ⟨v, hv⟩ : ∃ u, (m-j)/2 = u := ⟨_, rfl⟩
    rw [hu, hv, show n = 2*u+j by omega, show m = 2*v+j by omega]
    --> ⊢ mpw (mpw (mpw (qP0 c d t) (qT0 c d t) u) (qT0 d c t) v) (qR0 c d t) j = utc 0 t * rd (ses0 c + (utt 0 t + utk 0 t / 4)) (ses0 d + (utt 0 t + utk 0 t / 4)) (utt 0 t - utk 0 t / 4) (2 * u + j) (2 * v + j) j
    have s : qD0 d c t = qD0 c d t := by simp only [qD0, mul_comm]
    have z (x P S T r : ℝ) : x * P * (S^2)^u * (T^2)^v * (r*S*T)^j = x * (P * S^(2*u+j) * T^(2*v+j) * r^j) := by ring
    simp only [mpw_eq, qP0, qS0, qT0, qR0, s]
    --> ⊢ utc 0 t * (Real.pi / √(qD0 c d t)) ^ 3 * (√(qA0 d t / (2 * qD0 c d t)) ^ 2) ^ u * (√(qA0 c t / (2 * qD0 c d t)) ^ 2) ^ v * (qw0 t / (2 * qD0 c d t) / (√(qA0 d t / (2 * qD0 c d t)) * √(qA0 c t / (2 * qD0 c d t))) * √(qA0 d t / (2 * qD0 c d t)) * √(qA0 c t / (2 * qD0 c d t))) ^ j = …
    simp only [qD0, qA0, qw0, rd]; exact z ..
  unfold qF0; split
  --> h✝ : d ≤ c  ⊢ qG0 c d n (m / 2) (j / 2) = rad (ses0 c) (ses0 d) n m j
  · exact k ‹_› a b ok
  --> h✝ : ¬d ≤ c  ⊢ qG0 d c (2 * (m / 2) + n % 2) (n / 2) (j / 2) = rad (ses0 c) (ses0 d) n m j
  · rw [show 2*(m/2)+n%2 = m by omega, k (by omega) b a ok.symm]; /-> ⊢ rad (ses0 d) (ses0 c) m n j = rad (ses0 c) (ses0 d) n m j -/ exact scr fun t _ => by rw [rd_comm]
def gp2 (J M a b : ℕ) (y : Config 2) : ℝ := ∑ m ∈ Finset.range (2*sL0 a+1), ∑ n ∈ Finset.range (2*sL0 b+1), cgf (sL0 a) (sL0 b) J M m n * (orb (so0 a+m) (y 0) * orb (so0 b+n) (y 1))
theorem gp2_r (J M a b) : Rapid (gp2 J M a b) := by unfold gp2; /-> ⊢ Rapid fun y => ∑ m ∈ range (2 * sL0 a + 1), ∑ n ∈ range (2 * sL0 b + 1), cgf (sL0 a) (sL0 b) J M m n * (orb (so0 a + m) (y 0) * orb (so0 b + n) (y 1)) -/ exact Rapid.sum _ fun _ _ => Rapid.sum _ fun _ _ => ((orb_r _).pair (orb_r _)).const_mul _
theorem gp2_int (J M a b) {v : Config 2 → ℝ} (hv : Slow v) : ∫ y, gp2 J M a b y * v y = ∑ m ∈ Finset.range (2*sL0 a+1), ∑ n ∈ Finset.range (2*sL0 b+1), cgf (sL0 a) (sL0 b) J M m n * ∫ y, orb (so0 a+m) (y 0) * orb (so0 b+n) (y 1) * v y := by
  unfold gp2
  --> ⊢ ∫ (y : Config 2), (∑ m ∈ range (2 * sL0 a + 1), ∑ n ∈ range (2 * sL0 b + 1), cgf (sL0 a) (sL0 b) J M m n * (orb (so0 a + m) (y 0) * orb (so0 b + n) (y 1))) * v y = …
  rw [i2_sum _ (fun _ => Rapid.sum _ fun _ _ => ((orb_r _).pair (orb_r _)).const_mul _) hv]
  --> ⊢ ∑ i ∈ range (2 * sL0 a + 1), ∫ (y : Config 2), (∑ i_1 ∈ range (2 * sL0 b + 1), cgf (sL0 a) (sL0 b) J M i i_1 * (orb (so0 a + i) (y 0) * orb (so0 b + i_1) (y 1))) * v y = …
  refine scr fun m _ => ?_
  --> m : ℕ;  x✝ : m < 2 * sL0 a + 1
  --> ⊢ ∫ (y : Config 2), (∑ i ∈ range (2 * sL0 b + 1), cgf (sL0 a) (sL0 b) J M m i * (orb (so0 a + m) (y 0) * orb (so0 b + i) (y 1))) * v y = …
  rw [i2_sum _ (fun _ => ((orb_r _).pair (orb_r _)).const_mul _) hv]
  --> ⊢ ∑ i ∈ range (2 * sL0 b + 1), ∫ (y : Config 2), … * v y = …
  simp only [mul_assoc, integral_const_mul]
section
variable (h : At0.Facts)
include h
theorem qC_eq {a b c d j} (ha : a < an0) (hb : b < an0) (hc : c < an0) (hd : d < an0) (ok : okj (sL0 a + sL0 c) j = 1 ∧ okj (sL0 b + sL0 d) j = 1) : qC0 a b c d j = radC a b c d j := by
  simp only [okj_iff] at ok
  --> ok : (j ≤ sL0 a + sL0 c ∧ (sL0 a + sL0 c + j) % 2 = 0) ∧ j ≤ sL0 b + sL0 d ∧ (sL0 b + sL0 d + j) % 2 = 0
  refine scr fun u hu => congrArg _ (scr fun v hv => congrArg _ ?_)
  --> u : ℕ;  hu : u < sn0 b;  v : ℕ;  hv : v < sn0 d
  --> ⊢ qH0 ((sL0 b + sL0 d) / 2) (j / 2) a c (scl0 (ss0 b u) (ss0 d v)) = ∑ i ∈ range (sn0 a), scc0 a i * ∑ k ∈ range (sn0 c), scc0 c k * rad (shE (ss0 a i) + shE (ss0 c k)) (shE (ss0 b u) + shE (ss0 d v)) (sL0 a + sL0 c) (sL0 b + sL0 d) j
  have x := h.2.1 b hb d hd u hu v hv
  --> x : ses0 (scl0 (ss0 b u) (ss0 d v)) = shE (ss0 b u) + shE (ss0 d v) ∧ sL0 b + sL0 d ≤ snm0 (scl0 (ss0 b u) (ss0 d v))
  rw [qH0, if_pos (by omega)]
  --> ⊢ ∑ i ∈ range (sn0 a), scc0 a i * ∑ k ∈ range (sn0 c), scc0 c k * qF0 (scl0 (ss0 a i) (ss0 c k)) (scl0 (ss0 b u) (ss0 d v)) (sL0 a + sL0 c) ((sL0 b + sL0 d) / 2) (j / 2) = …
  refine scr fun i hi => congrArg _ (scr fun k hk => congrArg _ ?_)
  --> i : ℕ;  hi : i < sn0 a;  k : ℕ;  hk : k < sn0 c
  --> ⊢ qF0 (scl0 (ss0 a i) (ss0 c k)) (scl0 (ss0 b u) (ss0 d v)) (sL0 a + sL0 c) ((sL0 b + sL0 d) / 2) (j / 2) = rad (shE (ss0 a i) + shE (ss0 c k)) (shE (ss0 b u) + shE (ss0 d v)) (sL0 a + sL0 c) (sL0 b + sL0 d) j
  have y := h.2.1 a ha c hc i hi k hk
  --> y : ses0 (scl0 (ss0 a i) (ss0 c k)) = shE (ss0 a i) + shE (ss0 c k) ∧ sL0 a + sL0 c ≤ snm0 (scl0 (ss0 a i) (ss0 c k))
  rw [← x.1, ← y.1]; /-> ⊢ … = rad (ses0 (scl0 (ss0 a i) (ss0 c k))) (ses0 (scl0 (ss0 b u) (ss0 d v))) (sL0 a + sL0 c) (sL0 b + sL0 d) j -/ exact qF_eq y.2 x.2 ok
theorem qU_swap {a b c d} (J) (ha : a < an0) (hb : b < an0) (hc : c < an0) (hd : d < an0) : qU0 J b a d c = qU0 J a b c d := scr fun j _ => by
  --> ⊢ (if okj (sL0 b + sL0 d) j = 1 ∧ okj (sL0 a + sL0 c) j = 1 then alp (sL0 b) (sL0 a) (sL0 d) (sL0 c) J j * qC0 b a d c j else 0) = if okj (sL0 a + sL0 c) j = 1 ∧ okj (sL0 b + sL0 d) j = 1 then alp (sL0 a) (sL0 b) (sL0 c) (sL0 d) J j * qC0 a b c d j else 0
  by_cases k : okj (sL0 a + sL0 c) j = 1 ∧ okj (sL0 b + sL0 d) j = 1
  --> k : okj (sL0 a + sL0 c) j = 1 ∧ okj (sL0 b + sL0 d) j = 1
  · rw [if_pos k, if_pos k.symm, qC_eq h ha hb hc hd k, qC_eq h hb ha hd hc k.symm, radC_swap, alp, alp, add_comm]
  --> k : ¬(okj (sL0 a + sL0 c) j = 1 ∧ okj (sL0 b + sL0 d) j = 1)
  · rw [if_neg k, if_neg (mt And.symm k)]
theorem orb_eq {a m} (ha : a < an0) (hm : m < 2*sL0 a+1) (x) : orb (so0 a+m) x = ∑ i ∈ Finset.range (sn0 a), scc0 a i * exp (-shE (ss0 a i) * ‖x - Xn 0‖^2) * Yp (sL0 a) m (x - Xn 0) := by
  obtain ⟨-, b, -, c⟩ := (h.1.2.2 a ha).2.2 m hm
  --> b : osh0 (so0 a + m) = a
  --> c : ∀ i < sn0 a, fS (oix0 (so0 a + m) i) = ss0 a i ∧ fM (oix0 (so0 a + m) i) = m ∧ shA (ss0 a i) = 0 ∧ shL (ss0 a i) = sL0 a
  simp only [orb, b]; refine scr fun i hi => ?_
  --> i : ℕ;  hi : i < sn0 a  ⊢ sco0 a i * χ (oix0 (so0 a + m) i) x = …
  simp only [χ, sf_eq, c i hi, scc0]; /-> ⊢ sco0 a i * (shN (ss0 a i) * … * Yp (sL0 a) m (x - Xn 0)) = sco0 a i * shN (ss0 a i) * exp (-shE (ss0 a i) * ‖x - Xn 0‖ ^ 2) * Yp (sL0 a) m (x - Xn 0) -/ ring
theorem gram4 (hH : Harm.Facts) (hA : Ang.Facts) {a b c d m n o p} (ha : a < an0) (hb : b < an0) (hc : c < an0) (hd : d < an0) (hm : m < 2*sL0 a+1) (hn' : n < 2*sL0 b+1) (ho : o < 2*sL0 c+1) (hp : p < 2*sL0 d+1) :
    ∫ y : Config 2, orb (so0 c+o) (y 0) * orb (so0 d+p) (y 1) * (UU 0 y * (orb (so0 a+m) (y 0) * orb (so0 b+n) (y 1))) = ∑ j ∈ Finset.range (15), ang (sL0 a) (sL0 b) (sL0 c) (sL0 d) m n o p j * radC a b c d j := by
  have l (a ha) := (h.1.2.2 a ha).1
  --> l : ∀ a < an0, sL0 a < 8
  have H := (H6.sum (n := sn0 b) fun u _ => H6.sum (n := sn0 d) fun v _ => H6.sum (n := sn0 a) fun i _ => H6.sum (n := sn0 c) fun k _ => H6.sum (n := unt) fun t _ =>
    (H6_Y hH hA (shE2 (ss0 a i) (ss0 c k)) (shE2 (ss0 b u) (ss0 d v)) (utt_nn 0 t) (utk_nn 0 t) (l a ha) (l b hb) (l c hc) (l d hd) hm hn' ho hp).mul (scc0 b u * scc0 d v * scc0 a i * scc0 c k * utc 0 t)).2
  rw [← (volume_preserving_finTwoArrow Space).integral_comp', ← integral_sub_right_eq_self _ (fun _ => Xn 0 : Config 2)] at H
  refine .trans (congrArg (integral _) (funext fun y => ?_)) (H.trans ?_)
  --> y : Config 2  ⊢ (long)
  · simp only [MeasurableEquiv.finTwoArrow_apply, Pi.sub_apply, orb_eq h ha hm, orb_eq h hb hn', orb_eq h hc ho, orb_eq h hd hp, UU, G6_eq, neg_add, add_mul, Real.exp_add]; sums
  · simp only [radC, rad]; sums
theorem gram_err (hH : Harm.Facts) (hA : Ang.Facts) {a b c d J K M N} (ha : a < an0) (hb : b < an0) (hc : c < an0) (hd : d < an0) (hJ : J < 11) (hK : K < 11) (hM : M < 2*J+1) (hN : N < 2*K+1) (u : aon (sL0 a) (sL0 b) J = 1) (v : aon (sL0 c) (sL0 d) K = 1) :
    |BU (UU 0) (gp2 J M a b) (gp2 K N c d) - (if J = K ∧ M = N then qU0 J a b c d else 0)| ≤ aEps * qB0 := by
  have l (a ha) := (h.1.2.2 a ha).1
  --> l : ∀ a < an0, sL0 a < 8
  have e0 := hA.2.1.1
  --> e0 : 0 ≤ aEps
  have e : BU (UU 0) (gp2 J M a b) (gp2 K N c d) = ∑ j ∈ Finset.range (15), (∑ m ∈ Finset.range (2*sL0 a+1), ∑ n ∈ Finset.range (2*sL0 b+1), cgf (sL0 a) (sL0 b) J M m n * ∑ o ∈ Finset.range (2*sL0 c+1), ∑ p ∈ Finset.range (2*sL0 d+1), cgf (sL0 c) (sL0 d) K N o p * ang (sL0 a) (sL0 b) (sL0 c) (sL0 d) m n o p j) * radC a b c d j := by
    trans ∑ m ∈ Finset.range (2*sL0 a+1), ∑ n ∈ Finset.range (2*sL0 b+1), cgf (sL0 a) (sL0 b) J M m n * ∑ o ∈ Finset.range (2*sL0 c+1), ∑ p ∈ Finset.range (2*sL0 d+1), cgf (sL0 c) (sL0 d) K N o p * ∑ j ∈ Finset.range (15), ang (sL0 a) (sL0 b) (sL0 c) (sL0 d) m n o p j * radC a b c d j
    swap; sums
    --> ⊢ … = ∑ m ∈ range (2 * sL0 a + 1), ∑ n ∈ range (2 * sL0 b + 1), cgf (sL0 a) (sL0 b) J M m n * ∑ o ∈ range (2 * sL0 c + 1), ∑ p ∈ range (2 * sL0 d + 1), cgf (sL0 c) (sL0 d) K N o p * ∑ j ∈ range 15, … * radC a b c d j
    rw [BU, gp2_int _ _ _ _ ((UU_slow _).mul (gp2_r ..).slow)]
    --> ⊢ ∑ m ∈ range (2 * sL0 a + 1), ∑ n ∈ range (2 * sL0 b + 1), cgf (sL0 a) (sL0 b) J M m n * ∫ (y : Config 2), orb (so0 a + m) (y 0) * orb (so0 b + n) (y 1) * (UU 0 y * gp2 K N c d y) = …
    refine scr fun m hm => scr fun n hn => congrArg _ ?_
    --> m : ℕ;  hm : m < 2 * sL0 a + 1;  n : ℕ;  hn : n < 2 * sL0 b + 1
    --> ⊢ ∫ (y : Config 2), orb (so0 a + m) (y 0) * orb (so0 b + n) (y 1) * (UU 0 y * gp2 K N c d y) = ∑ o ∈ range (2 * sL0 c + 1), ∑ p ∈ range (2 * sL0 d + 1), cgf (sL0 c) (sL0 d) K N o p * ∑ j ∈ range 15, ang (sL0 a) (sL0 b) (sL0 c) (sL0 d) m n o p j * radC a b c d j
    refine (BU_comm (UU 0) (fun y => orb (so0 a+m) (y 0) * orb (so0 b+n) (y 1)) _).trans ?_
    --> ⊢ (BU (UU 0) (gp2 K N c d) fun y => …) = …
    rw [BU, gp2_int _ _ _ _ ((UU_slow _).mul ((orb_r _).pair (orb_r _)).slow)]
    --> ⊢ ∑ m_1 ∈ range (2 * sL0 c + 1), ∑ n_1 ∈ range (2 * sL0 d + 1), cgf (sL0 c) (sL0 d) K N m_1 n_1 * ∫ (y : Config 2), orb (so0 c + m_1) (y 0) * orb (so0 d + n_1) (y 1) * (UU 0 y * (orb (so0 a + m) (y 0) * orb (so0 b + n) (y 1))) = …
    exact scr fun o ho => scr fun p hp => congrArg _ (gram4 h hH hA ha hb hc hd hm hn ho hp)
  have e2 : (if J = K ∧ M = N then qU0 J a b c d else 0) = ∑ j ∈ Finset.range (15), if okj (sL0 a + sL0 c) j = 1 ∧ okj (sL0 b + sL0 d) j = 1 then (if J = K ∧ M = N then alp (sL0 a) (sL0 b) (sL0 c) (sL0 d) J j else 0) * qC0 a b c d j else 0 := by
    by_cases k : J = K ∧ M = N
    --> k : J = K ∧ M = N
    · simp only [if_pos k, qU0]
    --> k : ¬(J = K ∧ M = N)
    · simp [if_neg k]
  rw [e, e2, ← sum_sub_distrib]
  have q (x y z) : 0 ≤ qM0 x y z := by unfold qM0; /-> ⊢ 0 ≤ ∑ a ∈ range an0, ∑ c ∈ range an0, |asc (sL0 a + sL0 c)| * |qH0 x y a c z| -/ positivity
  simp only [qB0, mul_sum _ _ aEps]
  refine sle hb (sle hd ((abs_sum_le_sum_abs _ _).trans (slr fun j hj => ?_)) fun _ => by unfold qM0; positivity) fun _ => by unfold qM0; /-> ⊢ 0 ≤ ∑ x ∈ range an0, ∑ i ∈ range 15, aEps * (|asc (sL0 x✝ + sL0 x)| * ∑ i_1 ∈ range (sn0 x✝), |scc0 x✝ i_1| * ∑ k ∈ range (sn0 x), |scc0 x k| * ∑ a ∈ range an0, ∑ c ∈ range an0, |asc (sL0 a + sL0 c)| * |qH0 ((sL0 x✝ + sL0 x) / 2) (i / 2) a c (scl0 (ss0 x✝ i_1) (ss0 x k))|) -/ positivity
  --> j : ℕ;  hj : j < 15  ⊢ (long)
  by_cases k : okj (sL0 a + sL0 c) j = 1 ∧ okj (sL0 b + sL0 d) j = 1
  swap; simp only [ang, if_neg k, mul_zero, sum_const_zero, zero_mul, sub_self, abs_zero]; unfold qM0; /-> k : ¬(okj (sL0 a + sL0 c) j = 1 ∧ okj (sL0 b + sL0 d) j = 1)  ⊢ 0 ≤ aEps * (|asc (sL0 b + sL0 d)| * ∑ i ∈ range (sn0 b), |scc0 b i| * ∑ k ∈ range (sn0 d), |scc0 d k| * ∑ a ∈ range an0, ∑ c ∈ range an0, |asc (sL0 a + sL0 c)| * |qH0 ((sL0 b + sL0 d) / 2) (j / 2) a c (scl0 (ss0 b i) (ss0 d k))|) -/ positivity
  --> k : okj (sL0 a + sL0 c) j = 1 ∧ okj (sL0 b + sL0 d) j = 1  ⊢ (long)
  rw [if_pos k, ← qC_eq h ha hb hc hd k, ← sub_mul, abs_mul]
  refine (mul_le_mul_of_nonneg_right (ang_err hA (l a ha) (l b hb) (l c hc) (l d hd) hJ hK hM hN hj u v k) (abs_nonneg _)).trans ?_
  --> ⊢ aEps * (|asc (sL0 a + sL0 c)| * |asc (sL0 b + sL0 d)|) * |qC0 a b c d j| ≤ aEps * (|asc (sL0 b + sL0 d)| * ∑ i ∈ range (sn0 b), |scc0 b i| * ∑ k ∈ range (sn0 d), |scc0 d k| * qM0 ((sL0 b + sL0 d) / 2) (j / 2) (scl0 (ss0 b i) (ss0 d k)))
  rw [mul_assoc, mul_comm |asc (sL0 a + sL0 c)|, mul_assoc]; gcongr
  --> ⊢ |asc (sL0 a + sL0 c)| * |qC0 a b c d j| ≤ …
  have z {n} {C : ℝ} {c f g : ℕ → ℝ} (p : ∀ i, |C| * |f i| ≤ g i) : |C| * |∑ i ∈ Finset.range (n), c i * f i| ≤ ∑ i ∈ Finset.range (n), |c i| * g i := by
    rw [← abs_mul, mul_sum]; refine (abs_sum_le_sum_abs _ _).trans (slr fun i _ => ?_)
    --> i : ℕ;  x✝ : i < n  ⊢ |C * (c i * f i)| ≤ |c i| * g i
    rw [mul_left_comm, abs_mul, abs_mul]; gcongr; /-> ⊢ |C| * |f i| ≤ g i -/ exact p i
  exact z fun _ => z fun _ => sle ha (sle hc le_rfl fun _ => by positivity) fun _ => by positivity
def gb (b s M i : ℕ) (y : Config 2) : ℝ := gp2 (bJ0 b) M (ba0 b i) (bb0 b i) y + (-1)^s * gp2 (bJ0 b) M (bb0 b i) (ba0 b i) y
omit h in
theorem gb_r (b s M i) : Rapid (gb b s M i) := by unfold gb; /-> ⊢ Rapid fun y => gp2 (bJ0 b) M (ba0 b i) (bb0 b i) y + (-1) ^ s * gp2 (bJ0 b) M (bb0 b i) (ba0 b i) y -/ exact (gp2_r ..).add ((gp2_r ..).const_mul _)
omit h in
theorem gb_int (b s M i) {v : Config 2 → ℝ} (hv : Slow v) : ∫ y, gb b s M i y * v y = (∫ y, gp2 (bJ0 b) M (ba0 b i) (bb0 b i) y * v y) + (-1)^s * ∫ y, gp2 (bJ0 b) M (bb0 b i) (ba0 b i) y * v y := by
  simp only [gb, add_mul, mul_assoc]
  --> ⊢ ∫ (y : Config 2), … + (-1) ^ s * (gp2 (bJ0 b) M (bb0 b i) (ba0 b i) y * v y) = (∫ (y : Config 2), gp2 (bJ0 b) M (ba0 b i) (bb0 b i) y * v y) + …
  rw [integral_add ((gp2_r ..).mul_slow hv).integrable (((gp2_r ..).mul_slow hv).integrable.const_mul _), integral_const_mul]
theorem gb_err (hH : Harm.Facts) (hA : Ang.Facts) {b c s t M N i j} (hb : b < ab0) (hc : c < ab0) (hs : s < 2) (ht : t < 2) (hM : M < 2*bJ0 b+1) (hN : N < 2*bJ0 c+1) (hi : i < bn0 b) (hj : j < bn0 c) :
    |BU (UU 0) (gb b s M i) (gb c t N j) - (if b = c ∧ s = t ∧ M = N then bU20 b s i j else 0)| ≤ 4 * (aEps * qB0) := by
  wlog le : j ≤ i generalizing b c s t M N i j
  --> this : ∀ {b c s t M N i j : ℕ}, b < ab0 → c < ab0 → s < 2 → t < 2 → M < 2 * bJ0 b + 1 → N < 2 * bJ0 c + 1 → i < bn0 b → j < bn0 c → j ≤ i → |BU (UU 0) (gb b s M i) (gb c t N j) - if b = c ∧ s = t ∧ M = N then bU20 b s i j else 0| ≤ 4 * (aEps * qB0)
  --> le : ¬j ≤ i
  · refine le_trans (le_of_eq ?_) (this hc hb ht hs hN hM hj hi (by omega))
    --> ⊢ … = |BU (UU 0) (gb c t N j) (gb b s M i) - if c = b ∧ t = s ∧ N = M then bU20 c t j i else 0|
    rw [BU_comm]; by_cases k : b = c ∧ s = t ∧ M = N
    --> k : b = c ∧ s = t ∧ M = N  ⊢ |BU (UU 0) (gb c t N j) (gb b s M i) - …| = …
    · simp only [k, bU20, max_comm i, min_comm i]
    --> k : ¬(b = c ∧ s = t ∧ M = N)  ⊢ |BU (UU 0) (gb c t N j) (gb b s M i) - …| = …
    · rw [if_neg k, if_neg (by omega)]
  --> le : j ≤ i
  obtain ⟨J1, -, ds, r⟩ := h.2.2.2.1 b hb
  --> J1 : bJ0 b < 11;  ds : ∀ c < ab0, b = c ∨ bJ0 b ≠ bJ0 c ∨ bP0 b ≠ bP0 c
  --> r : ∀ i < bn0 b, ba0 b i < an0 ∧ bb0 b i < an0 ∧ (sL0 (ba0 b i) + sL0 (bb0 b i)) % 2 = bP0 b ∧ aon (sL0 (ba0 b i)) (sL0 (bb0 b i)) (bJ0 b) = 1 ∧ aon (sL0 (bb0 b i)) (sL0 (ba0 b i)) (bJ0 b) = 1
  obtain ⟨J2, -, -, r'⟩ := h.2.2.2.1 c hc
  --> J2 : bJ0 c < 11
  --> r' : ∀ i < bn0 c, ba0 c i < an0 ∧ bb0 c i < an0 ∧ (sL0 (ba0 c i) + sL0 (bb0 c i)) % 2 = bP0 c ∧ aon (sL0 (ba0 c i)) (sL0 (bb0 c i)) (bJ0 c) = 1 ∧ aon (sL0 (bb0 c i)) (sL0 (ba0 c i)) (bJ0 c) = 1
  obtain ⟨a1, a2, a3, a4, a5⟩ := r i hi
  --> a1 : ba0 b i < an0;  a2 : bb0 b i < an0;  a3 : (sL0 (ba0 b i) + sL0 (bb0 b i)) % 2 = bP0 b
  --> a4 : aon (sL0 (ba0 b i)) (sL0 (bb0 b i)) (bJ0 b) = 1
  --> a5 : aon (sL0 (bb0 b i)) (sL0 (ba0 b i)) (bJ0 b) = 1
  obtain ⟨b1, b2, b3, b4, b5⟩ := r' j hj
  --> b1 : ba0 c j < an0;  b2 : bb0 c j < an0;  b3 : (sL0 (ba0 c j) + sL0 (bb0 c j)) % 2 = bP0 c
  --> b4 : aon (sL0 (ba0 c j)) (sL0 (bb0 c j)) (bJ0 c) = 1
  --> b5 : aon (sL0 (bb0 c j)) (sL0 (ba0 c j)) (bJ0 c) = 1
  have e1 := abs_le.1 (gram_err h hH hA a1 a2 b1 b2 J1 J2 hM hN a4 b4)
  --> e1 : (-(aEps * qB0) ≤ BU (UU 0) (gp2 (bJ0 b) M (ba0 b i) (bb0 b i)) (gp2 (bJ0 c) N (ba0 c j) (bb0 c j)) - if bJ0 b = bJ0 c ∧ M = N then qU0 (bJ0 b) (ba0 b i) (bb0 b i) (ba0 c j) (bb0 c j) else 0) ∧ (BU (UU 0) (gp2 (bJ0 b) M (ba0 b i) (bb0 b i)) (gp2 (bJ0 c) N (ba0 c j) (bb0 c j)) - if bJ0 b = bJ0 c ∧ M = N then qU0 (bJ0 b) (ba0 b i) (bb0 b i) (ba0 c j) (bb0 c j) else 0) ≤ aEps * qB0
  have e2 := abs_le.1 (gram_err h hH hA a1 a2 b2 b1 J1 J2 hM hN a4 b5)
  --> e2 : (-(aEps * qB0) ≤ BU (UU 0) (gp2 (bJ0 b) M (ba0 b i) (bb0 b i)) (gp2 (bJ0 c) N (bb0 c j) (ba0 c j)) - if bJ0 b = bJ0 c ∧ M = N then qU0 (bJ0 b) (ba0 b i) (bb0 b i) (bb0 c j) (ba0 c j) else 0) ∧ (BU (UU 0) (gp2 (bJ0 b) M (ba0 b i) (bb0 b i)) (gp2 (bJ0 c) N (bb0 c j) (ba0 c j)) - if bJ0 b = bJ0 c ∧ M = N then qU0 (bJ0 b) (ba0 b i) (bb0 b i) (bb0 c j) (ba0 c j) else 0) ≤ aEps * qB0
  have e3 := abs_le.1 (gram_err h hH hA a2 a1 b1 b2 J1 J2 hM hN a5 b4)
  --> e3 : (-(aEps * qB0) ≤ BU (UU 0) (gp2 (bJ0 b) M (bb0 b i) (ba0 b i)) (gp2 (bJ0 c) N (ba0 c j) (bb0 c j)) - if bJ0 b = bJ0 c ∧ M = N then qU0 (bJ0 b) (bb0 b i) (ba0 b i) (ba0 c j) (bb0 c j) else 0) ∧ (BU (UU 0) (gp2 (bJ0 b) M (bb0 b i) (ba0 b i)) (gp2 (bJ0 c) N (ba0 c j) (bb0 c j)) - if bJ0 b = bJ0 c ∧ M = N then qU0 (bJ0 b) (bb0 b i) (ba0 b i) (ba0 c j) (bb0 c j) else 0) ≤ aEps * qB0
  have e4 := abs_le.1 (gram_err h hH hA a2 a1 b2 b1 J1 J2 hM hN a5 b5)
  --> e4 : (-(aEps * qB0) ≤ BU (UU 0) (gp2 (bJ0 b) M (bb0 b i) (ba0 b i)) (gp2 (bJ0 c) N (bb0 c j) (ba0 c j)) - if bJ0 b = bJ0 c ∧ M = N then qU0 (bJ0 b) (bb0 b i) (ba0 b i) (bb0 c j) (ba0 c j) else 0) ∧ (BU (UU 0) (gp2 (bJ0 b) M (bb0 b i) (ba0 b i)) (gp2 (bJ0 c) N (bb0 c j) (ba0 c j)) - if bJ0 b = bJ0 c ∧ M = N then qU0 (bJ0 b) (bb0 b i) (ba0 b i) (bb0 c j) (ba0 c j) else 0) ≤ aEps * qB0
  rw [qU_swap h _ a1 a2 b2 b1] at e3; rw [qU_swap h _ a1 a2 b1 b2] at e4
  --> e3 : (-(aEps * qB0) ≤ … - if bJ0 b = bJ0 c ∧ M = N then qU0 (bJ0 b) (ba0 b i) (bb0 b i) (bb0 c j) (ba0 c j) else 0) ∧ (… - if bJ0 b = bJ0 c ∧ M = N then qU0 (bJ0 b) (ba0 b i) (bb0 b i) (bb0 c j) (ba0 c j) else 0) ≤ aEps * qB0
  --> e4 : (-(aEps * qB0) ≤ … - if bJ0 b = bJ0 c ∧ M = N then qU0 (bJ0 b) (ba0 b i) (bb0 b i) (ba0 c j) (bb0 c j) else 0) ∧ (… - if bJ0 b = bJ0 c ∧ M = N then qU0 (bJ0 b) (ba0 b i) (bb0 b i) (ba0 c j) (bb0 c j) else 0) ≤ aEps * qB0
  have X (b s M i) {v} (hv : Rapid v) : BU (UU 0) (gb b s M i) v = BU (UU 0) (gp2 (bJ0 b) M (ba0 b i) (bb0 b i)) v + (-1)^s * BU (UU 0) (gp2 (bJ0 b) M (bb0 b i) (ba0 b i)) v := gb_int _ _ _ _ ((UU_slow _).mul hv.slow)
  have Y {v} (hv : Rapid v) : BU (UU 0) v (gb c t N j) = BU (UU 0) v (gp2 (bJ0 c) N (ba0 c j) (bb0 c j)) + (-1)^t * BU (UU 0) v (gp2 (bJ0 c) N (bb0 c j) (ba0 c j)) := by
    simp only [BU_comm _ v]; /-> ⊢ BU (UU 0) (gb c t N j) v = BU (UU 0) (gp2 (bJ0 c) N (ba0 c j) (bb0 c j)) v + (-1) ^ t * BU (UU 0) (gp2 (bJ0 c) N (bb0 c j) (ba0 c j)) v -/ exact X c t N j hv
  rw [X _ _ _ _ (gb_r ..), Y (gp2_r ..), Y (gp2_r ..), abs_le]
  clear X Y r r'
  by_cases k : bJ0 b = bJ0 c ∧ M = N
  --> k : bJ0 b = bJ0 c ∧ M = N  ⊢ (long)
  · simp only [if_pos k] at e1 e2 e3 e4
    --> e1 : -(aEps * qB0) ≤ … - … ∧ … - … ≤ aEps * qB0;  e2 : -(aEps * qB0) ≤ … - … ∧ … - … ≤ aEps * qB0
    --> e3 : -(aEps * qB0) ≤ … - … ∧ … - … ≤ aEps * qB0;  e4 : -(aEps * qB0) ≤ … - … ∧ … - … ≤ aEps * qB0
    --> ⊢ (long)
    by_cases q : b = c
    --> q : b = c  ⊢ (long)
    · subst q
      --> hc : b < ab0;  hN : N < 2 * bJ0 b + 1;  hj : j < bn0 b;  J2 : bJ0 b < 11;  b1 : ba0 b j < an0
      --> b2 : bb0 b j < an0;  b3 : (sL0 (ba0 b j) + sL0 (bb0 b j)) % 2 = bP0 b
      --> b4 : aon (sL0 (ba0 b j)) (sL0 (bb0 b j)) (bJ0 b) = 1
      --> b5 : aon (sL0 (bb0 b j)) (sL0 (ba0 b j)) (bJ0 b) = 1;  k : bJ0 b = bJ0 b ∧ M = N
      --> e1 : -(aEps * qB0) ≤ BU (UU 0) (gp2 (bJ0 b) M (ba0 b i) (bb0 b i)) (gp2 (bJ0 b) N (ba0 b j) (bb0 b j)) - qU0 (bJ0 b) (ba0 b i) (bb0 b i) (ba0 b j) (bb0 b j) ∧ BU (UU 0) (gp2 (bJ0 b) M (ba0 b i) (bb0 b i)) (gp2 (bJ0 b) N (ba0 b j) (bb0 b j)) - qU0 (bJ0 b) (ba0 b i) (bb0 b i) (ba0 b j) (bb0 b j) ≤ aEps * qB0
      --> e2 : -(aEps * qB0) ≤ BU (UU 0) (gp2 (bJ0 b) M (ba0 b i) (bb0 b i)) (gp2 (bJ0 b) N (bb0 b j) (ba0 b j)) - qU0 (bJ0 b) (ba0 b i) (bb0 b i) (bb0 b j) (ba0 b j) ∧ BU (UU 0) (gp2 (bJ0 b) M (ba0 b i) (bb0 b i)) (gp2 (bJ0 b) N (bb0 b j) (ba0 b j)) - qU0 (bJ0 b) (ba0 b i) (bb0 b i) (bb0 b j) (ba0 b j) ≤ aEps * qB0
      --> e3 : -(aEps * qB0) ≤ BU (UU 0) (gp2 (bJ0 b) M (bb0 b i) (ba0 b i)) (gp2 (bJ0 b) N (ba0 b j) (bb0 b j)) - qU0 (bJ0 b) (ba0 b i) (bb0 b i) (bb0 b j) (ba0 b j) ∧ BU (UU 0) (gp2 (bJ0 b) M (bb0 b i) (ba0 b i)) (gp2 (bJ0 b) N (ba0 b j) (bb0 b j)) - qU0 (bJ0 b) (ba0 b i) (bb0 b i) (bb0 b j) (ba0 b j) ≤ aEps * qB0
      --> e4 : -(aEps * qB0) ≤ BU (UU 0) (gp2 (bJ0 b) M (bb0 b i) (ba0 b i)) (gp2 (bJ0 b) N (bb0 b j) (ba0 b j)) - qU0 (bJ0 b) (ba0 b i) (bb0 b i) (ba0 b j) (bb0 b j) ∧ BU (UU 0) (gp2 (bJ0 b) M (bb0 b i) (ba0 b i)) (gp2 (bJ0 b) N (bb0 b j) (ba0 b j)) - qU0 (bJ0 b) (ba0 b i) (bb0 b i) (ba0 b j) (bb0 b j) ≤ aEps * qB0
      --> ⊢ (long)
      have w := h.2.2.2.2.2.2.2.1 b hb i hi
      --> w : tb0 (bo0 b + i) = b ∧ ti0 (bo0 b + i) = i  ⊢ (long)
      simp only [eq_true k.2, true_and, and_true, bU20, max_eq_left le, min_eq_right le, bU10, w, bU00, le, if_true, one_ne_zero, if_false]
      interval_cases s <;> interval_cases t <;> simp only [if_true, one_ne_zero, zero_ne_one, if_false] <;> constructor <;> linarith
    --> q : ¬b = c  ⊢ (long)
    · have p : bP0 b ≠ bP0 c := by have := ds c hc; /-> this : b = c ∨ bJ0 b ≠ bJ0 c ∨ bP0 b ≠ bP0 c -/ omega
      have z (J a b c d) (o : (sL0 a + sL0 b)%2 ≠ (sL0 c + sL0 d)%2) : qU0 J a b c d = 0 := szr fun j _ => if_neg (by simp only [okj_iff]; omega)
      rw [z _ _ _ _ _ (by omega)] at e1 e2 e3 e4
      --> e1 : -(aEps * qB0) ≤ … - 0 ∧ … - 0 ≤ aEps * qB0;  e2 : -(aEps * qB0) ≤ … - 0 ∧ … - 0 ≤ aEps * qB0
      --> e3 : -(aEps * qB0) ≤ … - 0 ∧ … - 0 ≤ aEps * qB0;  e4 : -(aEps * qB0) ≤ … - 0 ∧ … - 0 ≤ aEps * qB0
      --> ⊢ (long)
      rw [if_neg (by omega)]
      interval_cases s <;> interval_cases t <;> constructor <;> linarith
  --> k : ¬(bJ0 b = bJ0 c ∧ M = N)  ⊢ (long)
  · simp only [if_neg k] at e1 e2 e3 e4
    --> e1 : -(aEps * qB0) ≤ … - 0 ∧ … - 0 ≤ aEps * qB0;  e2 : -(aEps * qB0) ≤ … - 0 ∧ … - 0 ≤ aEps * qB0
    --> e3 : -(aEps * qB0) ≤ … - 0 ∧ … - 0 ≤ aEps * qB0;  e4 : -(aEps * qB0) ≤ … - 0 ∧ … - 0 ≤ aEps * qB0
    --> ⊢ (long)
    rw [if_neg fun q => k ⟨congrArg _ q.1, q.2.2⟩]
    interval_cases s <;> interval_cases t <;> constructor <;> linarith
theorem blocks_le (hB : Base.Facts) (hU : Uk.Facts) (hH : Harm.Facts) (hA : Ang.Facts) {u : Config 2 → ℝ} (hu : Rapid u) :
    ∑ b ∈ Finset.range (ab0), ∑ s ∈ Finset.range (2), ∑ M ∈ Finset.range (2*bJ0 b+1), quad (bn0 b) (fun i j => bY0 b s i j - if i = j then ad0 * bw0 b i else 0) (fun i => ∫ y, gb b s M i y * u y) ≤ ∫ y, (UU 0 y)⁻¹ * u y^2 := by
  obtain ⟨w, hw⟩ : ∃ w : ℕ → ℕ → ℕ → ℕ → ℝ, ∀ b s M i, ∫ y, gb b s M i y * u y = w b s M i := ⟨_, fun _ _ _ _ => rfl⟩
  obtain ⟨x, hx⟩ : ∃ x : ℕ → ℕ → ℕ → ℕ → ℝ, ∀ b s M i, x b s M i = ∑ k ∈ Finset.range (bk0 b), bG0 b s k i * w b s M k := ⟨_, fun _ _ _ _ => rfl⟩
  have U := UU_ok hB hU (A := 0) (by omega)
  --> U : (∀ (y : Config 2), 0 < UU 0 y) ∧ Slow fun y => (UU 0 y)⁻¹
  have e0 := hA.2.1.1
  --> e0 : 0 ≤ aEps
  have := baz ((range ab0).sigma fun b => range 2 ×ˢ range (2*bJ0 b+1) ×ˢ range (bn0 b)) (UU_slow 0) U.1 U.2.weight hu (fun t => gb_r t.1 t.2.1 t.2.2.1 t.2.2.2)
    (fun p q => if p.1 = q.1 ∧ p.2.1 = q.2.1 ∧ p.2.2.1 = q.2.2.1 then bU20 p.1 p.2.1 p.2.2.2 q.2.2.2 else 0) (e := 4 * (aEps * qB0)) (ε := 0.0000001) (by unfold qB0 qM0; /-> ⊢ 0 ≤ 4 * (aEps * ∑ b ∈ range an0, ∑ d ∈ range an0, ∑ j ∈ range 15, |asc (sL0 b + sL0 d)| * ∑ i ∈ range (sn0 b), |scc0 b i| * ∑ k ∈ range (sn0 d), |scc0 d k| * ∑ a ∈ range an0, ∑ c ∈ range an0, |asc (sL0 a + sL0 c)| * |qH0 ((sL0 b + sL0 d) / 2) (j / 2) a c (scl0 (ss0 b i) (ss0 d k))|) -/ positivity)
    (by simpa only [card_sigma, card_product, card_range, sum_const, smul_eq_mul] using h.2.2.2.2.1)
    (fun p a q b => by
      --> p : (_ : ℕ) × ℕ × ℕ × ℕ
      --> a : p ∈ (range ab0).sigma fun b => range 2 ×ˢ range (2 * bJ0 b + 1) ×ˢ range (bn0 b)
      --> q : (_ : ℕ) × ℕ × ℕ × ℕ
      --> b : q ∈ (range ab0).sigma fun b => range 2 ×ˢ range (2 * bJ0 b + 1) ×ˢ range (bn0 b)
      --> ⊢ |BU (UU 0) (gb p.fst p.snd.1 p.snd.2.1 p.snd.2.2) (gb q.fst q.snd.1 q.snd.2.1 q.snd.2.2) - if p.fst = q.fst ∧ p.snd.1 = q.snd.1 ∧ p.snd.2.1 = q.snd.2.1 then bU20 p.fst p.snd.1 p.snd.2.2 q.snd.2.2 else 0| ≤ 4 * (aEps * qB0)
      simp only [mem_sigma, mem_product, mem_range] at a b
      --> a : p.fst < ab0 ∧ p.snd.1 < 2 ∧ p.snd.2.1 < 2 * bJ0 p.fst + 1 ∧ p.snd.2.2 < bn0 p.fst
      --> b : q.fst < ab0 ∧ q.snd.1 < 2 ∧ q.snd.2.1 < 2 * bJ0 q.fst + 1 ∧ q.snd.2.2 < bn0 q.fst
      exact gb_err h hH hA a.1 b.1 a.2.1 b.2.1 a.2.2.1 b.2.2.1 a.2.2.2 b.2.2.2) fun t => x t.1 t.2.1 t.2.2.1 t.2.2.2
  refine le_trans ?_ this
  simp only [sum_sigma, sum_product, hw]
  refine slr fun b hb => slr fun s hs => slr fun M hM => (quad_le (h.2.2.2.2.2.2.2.2.1 b hb s hs) _).trans_eq ?_
  --> b : ℕ;  hb : b < ab0;  s : ℕ;  hs : s < 2;  M : ℕ;  hM : M < 2 * bJ0 b + 1
  --> ⊢ (quad (bn0 b) (bW0 b s) fun i => w b s M i) = ∑ x_1 ∈ range (bn0 b), (2 * x b s M x_1 * w b s M x_1 - ∑ x_2 ∈ range ab0, ∑ x_3 ∈ range 2, ∑ x_4 ∈ range (2 * bJ0 x_2 + 1), ∑ x_5 ∈ range (bn0 x_2), (x b s M x_1 * if b = x_2 ∧ s = x_3 ∧ M = x_4 then bU20 b s x_1 x_5 else 0) * x x_2 x_3 x_4 x_5 - 1e-7 * x b s M x_1 ^ 2)
  have si {n m : ℕ} (h : n ≤ m) (f : ℕ → ℝ) : ∑ i ∈ Finset.range (m), (if i < n then f i else 0) = ∑ i ∈ Finset.range (n), f i := by
    rw [← sum_filter]; congr 1; ext; simp; omega
  simp only [ite_and, mul_ite, ite_mul, mul_zero, zero_mul, sum_ite_irrel, sum_const_zero, sum_ite_eq, mem_range, hb, hs, hM, if_true, quad, bW0, mul_sub, sub_mul, sum_sub_distrib, si (h.2.2.2.1 b hb).2.1]
  --> ⊢ ∑ x ∈ range (bk0 b), ∑ x_1 ∈ range (bn0 b), w b s M x * (2 * bG0 b s x x_1) * w b s M x_1 - ∑ x ∈ range (bk0 b), ∑ i ∈ range (bk0 b), (w b s M x * ∑ i_1 ∈ range (bn0 b), bG0 b s x i_1 * bV0 s (bo0 b + i_1) i) * w b s M i = ∑ x_1 ∈ range (bn0 b), 2 * x b s M x_1 * w b s M x_1 - ∑ x_1 ∈ range (bn0 b), ∑ x_2 ∈ range (bn0 b), x b s M x_1 * bU20 b s x_1 x_2 * x b s M x_2 - ∑ x_1 ∈ range (bn0 b), 1e-7 * x b s M x_1 ^ 2
  rw [sub_sub]; cg2
  --> ⊢ ∑ x ∈ range (bk0 b), ∑ x_1 ∈ range (bn0 b), w b s M x * (2 * bG0 b s x x_1) * w b s M x_1 = ∑ x_1 ∈ range (bn0 b), 2 * x b s M x_1 * w b s M x_1
  · simp only [hx]; /-> ⊢ … = ∑ x ∈ range (bn0 b), (2 * ∑ k ∈ range (bk0 b), bG0 b s k x * w b s M k) * w b s M x -/ sums
  --> ⊢ ∑ x ∈ range (bk0 b), ∑ i ∈ range (bk0 b), (w b s M x * ∑ i_1 ∈ range (bn0 b), bG0 b s x i_1 * bV0 s (bo0 b + i_1) i) * w b s M i = ∑ x_1 ∈ range (bn0 b), ∑ x_2 ∈ range (bn0 b), x b s M x_1 * bU20 b s x_1 x_2 * x b s M x_2 + ∑ x_1 ∈ range (bn0 b), 1e-7 * x b s M x_1 ^ 2
  have v (k l) : ∑ i ∈ Finset.range (bn0 b), bG0 b s k i * (if l < bk0 b then bV0 s (bo0 b+i) l else 0) = ∑ i ∈ Finset.range (bn0 b), bG0 b s k i * (if l < bk0 b then ((∑ j ∈ Finset.range (bn0 b), bU20 b s i j * bG0 b s l j) + 0.0000001 * bG0 b s l i) else 0) := scr fun i hi => by
    --> k l i : ℕ;  hi : i < bn0 b
    --> ⊢ (bG0 b s k i * if l < bk0 b then bV0 s (bo0 b + i) l else 0) = bG0 b s k i * if l < bk0 b then ∑ j ∈ range (bn0 b), bU20 b s i j * bG0 b s l j + 1e-7 * bG0 b s l i else 0
    simp +contextual only [bV0, bU0, h.2.2.2.2.2.2.2.1 b hb i hi, if_true, ← mem_range]
  trans ∑ k ∈ Finset.range (bk0 b), ∑ l ∈ Finset.range (bk0 b), w b s M k * (∑ i ∈ Finset.range (bn0 b), bG0 b s k i * ((∑ j ∈ Finset.range (bn0 b), bU20 b s i j * bG0 b s l j) + 0.0000001 * bG0 b s l i)) * w b s M l
  --> ⊢ … = ∑ k ∈ range (bk0 b), ∑ l ∈ range (bk0 b), (w b s M k * ∑ i ∈ range (bn0 b), bG0 b s k i * (∑ j ∈ range (bn0 b), bU20 b s i j * bG0 b s l j + 1e-7 * bG0 b s l i)) * w b s M l
  · exact scr fun k _ => scr fun l hl => by have := v k l; simp only [if_pos hl] at this; /-> k : ℕ;  x✝ : k < bk0 b;  l : ℕ;  hl : l < bk0 b;  this : ∑ x ∈ range (bn0 b), bG0 b s k x * bV0 s (bo0 b + x) l = ∑ x ∈ range (bn0 b), bG0 b s k x * (∑ j ∈ range (bn0 b), bU20 b s x j * bG0 b s l j + 1e-7 * bG0 b s l x)  ⊢ (w b s M k * ∑ i ∈ range (bn0 b), bG0 b s k i * bV0 s (bo0 b + i) l) * w b s M l = … -/ rw [this]
  --> ⊢ ∑ k ∈ range (bk0 b), ∑ l ∈ range (bk0 b), (w b s M k * ∑ i ∈ range (bn0 b), bG0 b s k i * (∑ j ∈ range (bn0 b), bU20 b s i j * bG0 b s l j + 1e-7 * bG0 b s l i)) * w b s M l = …
  simp only [hx, mul_add, add_mul, sum_add_distrib, sq]; cg2 <;> sums
theorem by_shell (F : ℕ → ℝ) : ∑ p ∈ Finset.range (am0), F p = ∑ a ∈ Finset.range (an0), ∑ m ∈ Finset.range (2*sL0 a+1), F (so0 a+m) := by
  have k (n) (hn : n ≤ an0) : ∑ p ∈ Finset.range (so0 n), F p = ∑ a ∈ Finset.range (n), ∑ m ∈ Finset.range (2*sL0 a+1), F (so0 a+m) := by
    induction n with
    --> hn : 0 ≤ an0  ⊢ ∑ p ∈ range (so0 0), F p = ∑ a ∈ range 0, ∑ m ∈ range (2 * sL0 a + 1), F (so0 a + m)
    | zero => simp [h.1.1]
    --> ih : n ≤ an0 → ∑ p ∈ range (so0 n), F p = ∑ a ∈ range n, ∑ m ∈ range (2 * sL0 a + 1), F (so0 a + m)
    --> hn : n + 1 ≤ an0
    --> ⊢ ∑ p ∈ range (so0 (n + 1)), F p = ∑ a ∈ range (n + 1), ∑ m ∈ range (2 * sL0 a + 1), F (so0 a + m)
    | succ n ih => rw [(h.1.2.2 n hn).2.1, sum_range_add, ih (by omega), sum_range_succ _ n]
  rw [← h.1.2.1, k _ le_rfl]
theorem bc_sum {e} (he : e < ab0) (F : ℕ → ℕ → ℝ) : ∑ a ∈ Finset.range (an0), ∑ b ∈ Finset.range (an0), bc0 a b e * F a b = ∑ i ∈ Finset.range (bn0 e), bw0 e i * (F (ba0 e i) (bb0 e i) + F (bb0 e i) (ba0 e i)) := by
  simp only [bc0, sum_mul]; rw [sc3]; refine scr fun i hi => ?_
  --> i : ℕ;  hi : i < bn0 e
  --> ⊢ ∑ a ∈ range an0, ∑ b ∈ range an0, bw0 e i * ((if ba0 e i = a ∧ bb0 e i = b then 1 else 0) + if bb0 e i = a ∧ ba0 e i = b then 1 else 0) * F a b = …
  have r := (h.2.2.2.1 e he).2.2.2 i hi
  --> r : ba0 e i < an0 ∧ bb0 e i < an0 ∧ (sL0 (ba0 e i) + sL0 (bb0 e i)) % 2 = bP0 e ∧ aon (sL0 (ba0 e i)) (sL0 (bb0 e i)) (bJ0 e) = 1 ∧ aon (sL0 (bb0 e i)) (sL0 (ba0 e i)) (bJ0 e) = 1
  simp only [mul_assoc, ← mul_sum]
  --> ⊢ bw0 e i * ∑ i_1 ∈ range an0, ∑ i_2 ∈ range an0, ((if ba0 e i = i_1 ∧ bb0 e i = i_2 then 1 else 0) + if bb0 e i = i_1 ∧ ba0 e i = i_2 then 1 else 0) * F i_1 i_2 = …
  simp only [add_mul, sum_add_distrib, ite_and, ite_mul, one_mul, zero_mul, sum_ite_irrel, sum_const_zero, sum_ite_eq, mem_range, r.1, r.2.1, if_true]
theorem orb_psd (hH : Harm.Facts) (hM : Mol.Facts) : psd am0 fun p q => (if p = q then 1 else 0) - ip (orb p) (orb q) := psd_congr h.2.2.1.2 fun p hp q hq => by
  --> ⊢ (if p = q then 1 else 0) - ∑ i ∈ range (sn0 (osh0 p)), sco0 (osh0 p) i * ∑ j ∈ range (sn0 (osh0 q)), sco0 (osh0 q) j * sM (oix0 p i) (oix0 q j) = (if p = q then 1 else 0) - ip (orb p) (orb q)
  unfold orb; rw [ip_ss _ _ _ _ (fun _ => χ_r _) (fun _ => χ_r _)]
  --> ⊢ … = (if p = q then 1 else 0) - ∑ i ∈ range (sn0 (osh0 p)), sco0 (osh0 p) i * ∑ j ∈ range (sn0 (osh0 q)), sco0 (osh0 q) j * ip (χ (oix0 p i)) (χ (oix0 q j))
  exact congrArg _ (scr fun i hi => congrArg _ (scr fun j hj => congrArg _ (sM_eq hH hM (h.2.2.1.1 p hp i hi) (h.2.2.1.1 q hq j hj))))
theorem rows_le (hH : Harm.Facts) (hM : Mol.Facts) {u : Config 2 → ℝ} (hu : Rapid u) :
    ∑ b ∈ Finset.range (ab0), ∑ s ∈ Finset.range (2), ∑ M ∈ Finset.range (2*bJ0 b+1), ∑ i ∈ Finset.range (bn0 b), bw0 b i * (∫ y, gb b s M i y * u y)^2 ≤ 2.0002 * ∫ y, u y^2 := by
  let F (K a b) := ∑ M ∈ Finset.range (2*K+1), (∫ y, gp2 K M a b y * u y)^2
  have B := bessel2 orb_r (orb_psd h hH hM) hu
  --> B : ∑ p ∈ range am0, ∑ q ∈ range am0, ov2 u (orb p, orb q) ^ 2 ≤ ∫ (y : Config 2), u y ^ 2
  have k (a) (ha : a < an0) (b) (hb : b < an0) : ∑ e ∈ Finset.range (ab0), bc0 a b e * F (bJ0 e) a b ≤ 1.0001 * ∑ m ∈ Finset.range (2*sL0 a+1), ∑ n ∈ Finset.range (2*sL0 b+1), ov2 u (orb (so0 a+m), orb (so0 b+n))^2 := by
    refine le_trans (le_of_eq ?_) ((slr fun K hK => mul_le_mul_of_nonneg_right (h.2.2.2.2.2.2.2.2.2.1.2 a ha b hb K hK) (show 0 ≤ F K a b by positivity)).trans ?_)
    --> ⊢ … = ∑ i ∈ range 11, (∑ e ∈ range ab0, if bJ0 e = i then bc0 a b e else 0) * F i a b
    · simp only [sum_mul]; rw [sum_comm]
      --> ⊢ … = ∑ y ∈ range ab0, ∑ x ∈ range 11, (if bJ0 y = x then bc0 a b y else 0) * F x a b
      exact scr fun e he => by simp only [ite_mul, zero_mul, sum_ite_eq, mem_range, (h.2.2.2.1 e he).1, if_true]
    --> ⊢ ∑ i ∈ range 11, 1 * F i a b ≤ …
    have := quad_le (h.2.2.2.2.2.2.2.2.2.2.1 _ (h.1.2.2 a ha).1 _ (h.1.2.2 b hb).1) fun i => ov2 u (orb (so0 a+i/(2*sL0 b+1)), orb (so0 b+i%(2*sL0 b+1)))
    rw [quad_diagonal fun _ => 1.0001, ← mul_sum, sum_range_div_mod _ _ fun m n => ov2 u (orb (so0 a+m), orb (so0 b+n))^2] at this
    refine le_trans (le_of_eq ?_) this
    --> ⊢ ∑ i ∈ range 11, 1 * F i a b = quad ((2 * sL0 a + 1) * (2 * sL0 b + 1)) (fun i j => ∑ J ∈ range 11, ∑ M ∈ range (2 * J + 1), cgf (sL0 a) (sL0 b) J M (i / (2 * sL0 b + 1)) (i % (2 * sL0 b + 1)) * cgf (sL0 a) (sL0 b) J M (j / (2 * sL0 b + 1)) (j % (2 * sL0 b + 1))) fun i => ov2 u (orb (so0 a + i / (2 * sL0 b + 1)), orb (so0 b + i % (2 * sL0 b + 1)))
    simp only [quad_sum, quad_outer, one_mul, F, gp2_int _ _ _ _ hu.slow, sq]
    exact scr fun J _ => scr fun M _ => by rw [← sum_range_div_mod]; /-> J : ℕ;  x✝¹ : J < 11;  M : ℕ;  x✝ : M < 2 * J + 1  ⊢ (long) -/ rfl
  have k := slr fun a ha => slr (k a ha)
  --> k : ∑ i ∈ range an0, ∑ i_1 ∈ range an0, ∑ e ∈ range ab0, bc0 i i_1 e * F (bJ0 e) i i_1 ≤ ∑ i ∈ range an0, ∑ i_1 ∈ range an0, 1.0001 * ∑ m ∈ range (2 * sL0 i + 1), ∑ n ∈ range (2 * sL0 i_1 + 1), ov2 u (orb (so0 i + m), orb (so0 i_1 + n)) ^ 2
  rw [sc3, scr fun e he => bc_sum h he _] at k
  --> k : ∑ i ∈ range ab0, ∑ i_1 ∈ range (bn0 i), bw0 i i_1 * (F (bJ0 i) (ba0 i i_1) (bb0 i i_1) + F (bJ0 i) (bb0 i i_1) (ba0 i i_1)) ≤ …
  have e1 : ∑ b ∈ Finset.range (ab0), ∑ s ∈ Finset.range (2), ∑ M ∈ Finset.range (2*bJ0 b+1), ∑ i ∈ Finset.range (bn0 b), bw0 b i * (∫ y, gb b s M i y * u y)^2 = 2 * ∑ e ∈ Finset.range (ab0), ∑ i ∈ Finset.range (bn0 e), bw0 e i * (F (bJ0 e) (ba0 e i) (bb0 e i) + F (bJ0 e) (bb0 e i) (ba0 e i)) := by
    simp only [sum_range_succ _ 1, sum_range_one, F, ← sum_add_distrib, gb_int _ _ _ _ hu.slow]; sums
  have e2 : ∑ p ∈ Finset.range (am0), ∑ q ∈ Finset.range (am0), ov2 u (orb p, orb q)^2 = ∑ a ∈ Finset.range (an0), ∑ b ∈ Finset.range (an0), ∑ m ∈ Finset.range (2*sL0 a+1), ∑ n ∈ Finset.range (2*sL0 b+1), ov2 u (orb (so0 a+m), orb (so0 b+n))^2 := by
    simp only [by_shell h]; /-> ⊢ ∑ a ∈ range an0, ∑ m ∈ range (2 * sL0 a + 1), ∑ a_1 ∈ range an0, ∑ m_1 ∈ range (2 * sL0 a_1 + 1), ov2 u (orb (so0 a + m), orb (so0 a_1 + m_1)) ^ 2 = … -/ sums
  simp only [← mul_sum _ _ (1.0001:ℝ)] at k
  --> k : … ≤ 1.0001 * ∑ i ∈ range an0, ∑ i_1 ∈ range an0, …
  linarith
def M4 (a b c d : ℕ) (F : ℕ → ℕ → ℕ → ℕ → ℝ) : ℝ := ∑ m ∈ Finset.range (2*sL0 a+1), ∑ n ∈ Finset.range (2*sL0 b+1), ∑ o ∈ Finset.range (2*sL0 c+1), ∑ p ∈ Finset.range (2*sL0 d+1), F m n o p
def PP (Γ : ℕ → ℕ → ℕ → ℕ → ℝ) (K a b c d : ℕ) : ℝ := M4 a b c d fun m n o p => prj (sL0 a) (sL0 b) (sL0 c) (sL0 d) K m n o p * Γ (so0 a+m) (so0 b+n) (so0 c+o) (so0 d+p)
def BS (P : ℕ → ℕ → ℕ → ℕ → ℕ → ℝ) : ℝ := ∑ b ∈ Finset.range (ab0), ∑ i ∈ Finset.range (bn0 b), ∑ j ∈ Finset.range (bn0 b), ∑ s ∈ Finset.range (2), bY0 b s i j *
  (P (bJ0 b) (ba0 b i) (bb0 b i) (ba0 b j) (bb0 b j) + (-1)^s * P (bJ0 b) (ba0 b i) (bb0 b i) (bb0 b j) (ba0 b j) + (-1)^s * P (bJ0 b) (bb0 b i) (ba0 b i) (ba0 b j) (bb0 b j) + (-1)^s * (-1)^s * P (bJ0 b) (bb0 b i) (ba0 b i) (bb0 b j) (ba0 b j))
theorem BS_le (hB : Base.Facts) (hU : Uk.Facts) (hH : Harm.Facts) (hA : Ang.Facts) (hM : Mol.Facts) {ψ} (S : St ψ) : BS (PP fun p q r s => g2 ψ (orb p, orb q) (orb r, orb s)) ≤ (PS ψ fun y => (UU 0 y)⁻¹) + 552 * (2.0002 * ad0) := by
  have sU := (UU_ok hB hU (A := 0) (by omega)).2
  --> sU : Slow fun y => (UU 0 y)⁻¹
  rw [← PS_add S sU]
  --> ⊢ BS (PP fun p q r s => g2 ψ (orb p, orb q) (orb r, orb s)) ≤ PS ψ fun y => (UU 0 y)⁻¹ + 2.0002 * ad0
  refine lift2 S (F := fun G => BS (PP fun p q r s => G (orb p, orb q) (orb r, orb s))) (by unfold BS PP M4; lin; all_goals exact ⟨orb_r _, orb_r _⟩) (sU.weight.add (.const _)) fun u hu => ?_
  --> u : Config 2 → ℝ;  hu : Test u
  --> ⊢ BS (PP fun p q r s => (fun a b => ov2 u a * ov2 u b) (orb p, orb q) (orb r, orb s)) ≤ ∫ (x : Config 2), ((UU 0 x)⁻¹ + 2.0002 * ad0) * u x ^ 2
  have B := add_le_add (blocks_le h hB hU hH hA hu.rapid) (mul_le_mul_of_nonneg_left (rows_le h hH hM hu.rapid) h.2.2.2.2.2.2.2.2.2.1.1)
  --> B : (∑ b ∈ range ab0, ∑ s ∈ range 2, ∑ M ∈ range (2 * bJ0 b + 1), quad (bn0 b) (fun i j => bY0 b s i j - if i = j then ad0 * bw0 b i else 0) fun i => ∫ (y : Config 2), gb b s M i y * u y) + ad0 * ∑ b ∈ range ab0, ∑ s ∈ range 2, ∑ M ∈ range (2 * bJ0 b + 1), ∑ i ∈ range (bn0 b), bw0 b i * (∫ (y : Config 2), gb b s M i y * u y) ^ 2 ≤ (∫ (y : Config 2), (UU 0 y)⁻¹ * u y ^ 2) + ad0 * (2.0002 * ∫ (y : Config 2), u y ^ 2)
  simp only [quad_sub, quad_diagonal, sum_sub_distrib, mul_assoc ad0, ← mul_sum _ _ ad0, sub_add_cancel] at B
  --> B : (∑ x ∈ range ab0, ∑ x_1 ∈ range 2, ∑ x_2 ∈ range (2 * bJ0 x + 1), quad (bn0 x) (bY0 x x_1) fun i => ∫ (y : Config 2), gb x x_1 x_2 i y * u y) ≤ …
  refine le_trans (le_of_eq ?_) (B.trans_eq (by
    --> ⊢ (∫ (y : Config 2), (UU 0 y)⁻¹ * u y ^ 2) + ad0 * (2.0002 * ∫ (y : Config 2), u y ^ 2) = …
    simp only [add_mul]; rw [integral_add (sU.weight.mul_rapid (by fun_prop)).integrable (by fun_prop), integral_const_mul]; /-> ⊢ … = (∫ (a : Config 2), (UU 0 a)⁻¹ * u a ^ 2) + 2.0002 * ad0 * ∫ (a : Config 2), u a ^ 2 -/ ring))
  --> ⊢ … = ∑ x ∈ range ab0, ∑ x_1 ∈ range 2, ∑ x_2 ∈ range (2 * bJ0 x + 1), quad (bn0 x) (bY0 x x_1) fun i => ∫ (y : Config 2), gb x x_1 x_2 i y * u y
  have k (K a b c d) : PP (fun p q r s => ov2 u (orb p, orb q) * ov2 u (orb r, orb s)) K a b c d = ∑ M ∈ Finset.range (2*K+1), (∫ y, gp2 K M a b y * u y) * ∫ y, gp2 K M c d y * u y := by
    simp only [gp2_int _ _ _ _ hu.slow, PP, M4, prj, ov2]; sums
  simp only [BS, k, gb_int _ _ _ _ hu.slow, quad, mul_sum, ← sum_add_distrib]; sums
theorem zf_zero {t J a b c d} (ht : t < 3) (hJ : J < 11) (z : zm0 a b = 0 ∨ zm0 c d = 0) : zf0 t J a b c d = 0 := by
  refine if_neg fun k => ?_
  --> k : gI0 t J a b < gN0 t J ∧ gI0 t J c d < gN0 t J  ⊢ False
  rcases z with z | z <;> have := sum_eq_zero_iff.1 (sum_eq_zero_iff.1 z t (mem_range.2 ht)) J (mem_range.2 hJ) <;> simp [k] at this
theorem zz_zero {t J a b c d} (hJ : J < 11) (z : zo0 a b c d = 0) : zz0 t J a b c d = 0 := by
  simp only [zo0, Nat.add_eq_zero_iff, mul_eq_zero] at z
  --> z : ((zm0 a b = 0 ∨ zm0 c d = 0) ∧ (zm0 a d = 0 ∨ zm0 c b = 0)) ∧ (zm0 a c = 0 ∨ zm0 d b = 0)
  simp [zz0, zf_zero h (t := 0) (by omega) hJ z.1.1, zf_zero h (t := 1) (by omega) hJ z.1.2, zf_zero h (t := 1) (by omega) hJ z.2, zf_zero h (t := 2) (by omega) hJ z.2]
theorem ay_eq (K a b c d) : ay0 K a b c d = ∑ t ∈ Finset.range (3), ∑ J ∈ Finset.range (11), zz0 t J a b c d * rco t (sL0 a) (sL0 b) (sL0 c) (sL0 d) J K := by
  unfold ay0; split
  --> h✝ : zo0 a b c d = 0
  --> ⊢ 0 = ∑ t ∈ range 3, ∑ J ∈ range 11, zz0 t J a b c d * rco t (sL0 a) (sL0 b) (sL0 c) (sL0 d) J K
  · exact (szr fun t _ => szr fun J hJ => by rw [zz_zero h hJ ‹_›, zero_mul]).symm
  --> h✝ : ¬zo0 a b c d = 0
  --> ⊢ ay00 K a b c d = ∑ t ∈ range 3, ∑ J ∈ range 11, zz0 t J a b c d * rco t (sL0 a) (sL0 b) (sL0 c) (sL0 d) J K
  · exact scr fun t _ => scr fun J _ => by split <;> simp [*]
theorem to_blocks {P : ℕ → ℕ → ℕ → ℕ → ℕ → ℝ} (sy : ∀ K a b c d, P K b a d c = P K a b c d) : S4 an0 (fun a b c d => ∑ K ∈ Finset.range (11), ay0 K a b c d * P K a b c d) = BS P := by
  trans ∑ e ∈ Finset.range (ab0), ∑ a ∈ Finset.range (an0), ∑ b ∈ Finset.range (an0), bc0 a b e * ∑ c ∈ Finset.range (an0), ∑ d ∈ Finset.range (an0), bc0 c d e * (ay0 (bJ0 e) a b c d * P (bJ0 e) a b c d)
  --> ⊢ … = ∑ e ∈ range ab0, ∑ a ∈ range an0, ∑ b ∈ range an0, bc0 a b e * ∑ c ∈ range an0, ∑ d ∈ range an0, bc0 c d e * (ay0 (bJ0 e) a b c d * P (bJ0 e) a b c d)
  · trans S4 an0 fun a b c d => ∑ e ∈ Finset.range (ab0), bc0 a b e * bc0 c d e * (ay0 (bJ0 e) a b c d * P (bJ0 e) a b c d)
    swap; unfold S4; /-> ⊢ ∑ p ∈ range an0, ∑ q ∈ range an0, ∑ r ∈ range an0, ∑ s ∈ range an0, (fun a b c d => ∑ e ∈ range ab0, bc0 a b e * bc0 c d e * …) p q r s = ∑ e ∈ range ab0, ∑ a ∈ range an0, ∑ b ∈ range an0, bc0 a b e * ∑ c ∈ range an0, ∑ d ∈ range an0, bc0 c d e * (ay0 (bJ0 e) a b c d * P (bJ0 e) a b c d) -/ sums
    --> ⊢ … = S4 an0 fun a b c d => ∑ e ∈ range ab0, bc0 a b e * bc0 c d e * …
    refine scr fun a ha => scr fun b hb => scr fun c hc => scr fun d hd => ?_
    --> a : ℕ;  ha : a < an0;  b : ℕ;  hb : b < an0;  c : ℕ;  hc : c < an0;  d : ℕ;  hd : d < an0
    --> ⊢ (fun a b c d => …) a b c d = (fun a b c d => …) a b c d
    trans ∑ K ∈ Finset.range (11), bm0 K a b c d * (ay0 K a b c d * P K a b c d)
    --> ⊢ … = ∑ K ∈ range 11, bm0 K a b c d * (ay0 K a b c d * P K a b c d)
    · refine scr fun K hK => ?_
      --> K : ℕ;  hK : K < 11  ⊢ ay0 K a b c d * P K a b c d = bm0 K a b c d * (ay0 K a b c d * P K a b c d)
      by_cases q : bm0 K a b c d = 1; /-> q : bm0 K a b c d = 1 -/ rw [q, one_mul]
      --> q : ¬bm0 K a b c d = 1
      suffices ay0 K a b c d = 0 by simp [this]
      rw [ay_eq h]; refine szr fun t ht => szr fun J hJ => ?_
      --> t : ℕ;  ht : t < 3;  J : ℕ;  hJ : J < 11
      --> ⊢ zz0 t J a b c d * rco t (sL0 a) (sL0 b) (sL0 c) (sL0 d) J K = 0
      rcases h.2.2.2.2.2.2.1 a ha b hb c hc d hd with z | z
      --> z : zo0 a b c d = 0
      · rw [zz_zero h hJ z, zero_mul]
      --> z : ∀ t < 3, ∀ J < 11, zz0 t J a b c d = 0 ∨ rfl_ t (sL0 a) (sL0 b) (sL0 c) (sL0 d) J ≠ 0 ∧ ∀ K < 11, rco t (sL0 a) (sL0 b) (sL0 c) (sL0 d) J K = 0 ∨ bm0 K a b c d = 1
      rcases z t ht J hJ with z | z
      --> z : zz0 t J a b c d = 0
      · rw [z, zero_mul]
      --> z : rfl_ t (sL0 a) (sL0 b) (sL0 c) (sL0 d) J ≠ 0 ∧ ∀ K < 11, rco t (sL0 a) (sL0 b) (sL0 c) (sL0 d) J K = 0 ∨ bm0 K a b c d = 1
      · rw [(z.2 K hK).resolve_right q, mul_zero]
    --> ⊢ ∑ K ∈ range 11, bm0 K a b c d * (ay0 K a b c d * P K a b c d) = …
    simp only [bm0, sum_mul]; rw [sum_comm]
    --> ⊢ ∑ y ∈ range ab0, ∑ x ∈ range 11, (if bJ0 y = x then bc0 a b y * bc0 c d y else 0) * (ay0 x a b c d * P x a b c d) = …
    exact scr fun e he => by simp only [ite_mul, zero_mul, sum_ite_eq, mem_range, (h.2.2.2.1 e he).1, if_true]
  --> ⊢ ∑ e ∈ range ab0, ∑ a ∈ range an0, ∑ b ∈ range an0, bc0 a b e * ∑ c ∈ range an0, ∑ d ∈ range an0, bc0 c d e * (ay0 (bJ0 e) a b c d * P (bJ0 e) a b c d) = BS P
  refine scr fun e he => ?_
  --> e : ℕ;  he : e < ab0
  --> ⊢ … = ∑ i ∈ range (bn0 e), ∑ j ∈ range (bn0 e), ∑ s ∈ range 2, bY0 e s i j * (P (bJ0 e) (ba0 e i) (bb0 e i) (ba0 e j) (bb0 e j) + (-1) ^ s * P (bJ0 e) (ba0 e i) (bb0 e i) (bb0 e j) (ba0 e j) + (-1) ^ s * P (bJ0 e) (bb0 e i) (ba0 e i) (ba0 e j) (bb0 e j) + (-1) ^ s * (-1) ^ s * P (bJ0 e) (bb0 e i) (ba0 e i) (bb0 e j) (ba0 e j))
  have k (F : ℕ → ℕ → ℝ) : ∑ a ∈ Finset.range (an0), ∑ b ∈ Finset.range (an0), bc0 a b e * F a b = ∑ i ∈ Finset.range (bn0 e), bw0 e i * (F (ba0 e i) (bb0 e i) + F (bb0 e i) (ba0 e i)) := by
    simp only [bc0, sum_mul]; rw [sc3]; refine scr fun i hi => ?_
    --> i : ℕ;  hi : i < bn0 e
    --> ⊢ ∑ a ∈ range an0, ∑ b ∈ range an0, bw0 e i * ((if ba0 e i = a ∧ bb0 e i = b then 1 else 0) + if bb0 e i = a ∧ ba0 e i = b then 1 else 0) * F a b = …
    have r := (h.2.2.2.1 e he).2.2.2 i hi
    --> r : ba0 e i < an0 ∧ bb0 e i < an0 ∧ (sL0 (ba0 e i) + sL0 (bb0 e i)) % 2 = bP0 e ∧ aon (sL0 (ba0 e i)) (sL0 (bb0 e i)) (bJ0 e) = 1 ∧ aon (sL0 (bb0 e i)) (sL0 (ba0 e i)) (bJ0 e) = 1
    simp only [mul_assoc, ← mul_sum]
    --> ⊢ bw0 e i * ∑ i_1 ∈ range an0, ∑ i_2 ∈ range an0, ((if ba0 e i = i_1 ∧ bb0 e i = i_2 then 1 else 0) + if bb0 e i = i_1 ∧ ba0 e i = i_2 then 1 else 0) * F i_1 i_2 = …
    simp only [add_mul, sum_add_distrib, ite_and, ite_mul, one_mul, zero_mul, sum_ite_irrel, sum_const_zero, sum_ite_eq, mem_range, r.1, r.2.1, if_true]
  simp only [k]; refine scr fun i _ => ?_
  --> i : ℕ;  x✝ : i < bn0 e  ⊢ (long)
  rw [← sum_add_distrib, mul_sum]; refine scr fun j _ => ?_
  --> j : ℕ;  x✝ : j < bn0 e  ⊢ (long)
  simp only [sum_range_succ, sum_range_zero, bY0, ay20, sy _ (ba0 e i) (bb0 e i)]; ring
theorem zA_eq {t} (ht : t < 3) (p q r s) : zA0 t p q r s = ∑ J ∈ Finset.range (11), zf0 t J (osh0 p) (osh0 q) (osh0 r) (osh0 s) * prj (sL0 (osh0 p)) (sL0 (osh0 q)) (sL0 (osh0 r)) (sL0 (osh0 s)) J (om0 p) (om0 q) (om0 r) (om0 s) := by
  unfold zA0; split
  --> h✝ : zm0 (osh0 p) (osh0 q) = 0 ∨ zm0 (osh0 r) (osh0 s) = 0
  --> ⊢ 0 = ∑ J ∈ range 11, zf0 t J (osh0 p) (osh0 q) (osh0 r) (osh0 s) * prj (sL0 (osh0 p)) (sL0 (osh0 q)) (sL0 (osh0 r)) (sL0 (osh0 s)) J (om0 p) (om0 q) (om0 r) (om0 s)
  · exact (szr fun J hJ => by rw [zf_zero h ht hJ ‹_›, zero_mul]).symm
  --> h✝ : ¬(zm0 (osh0 p) (osh0 q) = 0 ∨ zm0 (osh0 r) (osh0 s) = 0)  ⊢ zF00 t p q r s = …
  · exact scr fun J _ => by split <;> simp [*]
theorem zA_pk {t} (ht : t < 3) : PK fun p q r s => zA0 t p q r s - if t = 2 then zw0 p q * zw0 r s else 0 := by
  refine (PosKernel.sum (s := range 11) fun J hJ => (pk_idx (h.2.2.2.2.2.1 t ht J (mem_range.1 hJ)) (fun i j => by simp only [gY0, gZ0, max_comm i, min_comm i, mul_comm (gW0 i)]) fun x : ℕ × ℕ => gI0 t J (osh0 x.1) (osh0 x.2)).mul
    (PosKernel.sum (s := range (2*J+1)) fun M _ => posKernel_rank_one fun x : ℕ × ℕ => cgf (sL0 (osh0 x.1)) (sL0 (osh0 x.2)) J M (om0 x.1) (om0 x.2))).congr fun x y => ?_
  --> x y : ℕ × ℕ
  --> ⊢ ∑ a ∈ range 11, (if gI0 t a (osh0 x.1) (osh0 x.2) < gN0 t a ∧ gI0 t a (osh0 y.1) (osh0 y.2) < gN0 t a then gY0 t a (gI0 t a (osh0 x.1) (osh0 x.2)) (gI0 t a (osh0 y.1) (osh0 y.2)) else 0) * ∑ a_1 ∈ range (2 * a + 1), cgf (sL0 (osh0 x.1)) (sL0 (osh0 x.2)) a a_1 (om0 x.1) (om0 x.2) * cgf (sL0 (osh0 y.1)) (sL0 (osh0 y.2)) a a_1 (om0 y.1) (om0 y.2) = (fun p q r s => …) x.1 x.2 y.1 y.2
  simp only [zA_eq h ht, ← prj.eq_1]
  rw [sum_range_succ', sum_range_succ' _ 10, add_sub_assoc]; cg2
  · exact scr fun J _ => by simp only [gY0, zf0, Nat.succ_ne_zero, and_false, if_false, sub_zero]
  by_cases c : t = 2
  --> c : t = 2  ⊢ (long)
  · subst c
    --> ht : 2 < 3  ⊢ (long)
    simp only [gY0, zf0, zw0, prj, and_self, if_true, mul_zero, zero_add, sum_range_one, ite_and]; split_ifs <;> ring
  --> c : ¬t = 2  ⊢ (long)
  · simp only [gY0, zf0, c, false_and, if_false, sub_zero]
theorem recouple (hA : Ang.Facts) {Γ : ℕ → ℕ → ℕ → ℕ → ℝ} (bd : ∀ p q r s, |Γ p q r s| ≤ 4) :
    S4 am0 (fun p q r s => (zA0 0 p q r s - zA0 1 p s r q + (zA0 2 p r s q - zA0 1 p r s q / 2)) * Γ p q r s) ≤ S4 an0 (fun a b c d => ∑ K ∈ Finset.range (11), ay0 K a b c d * PP Γ K a b c d) + aE0 * 0.000000021 := by
  have e (F) : S4 am0 F = S4 an0 fun a b c d => M4 a b c d fun m n o p => F (so0 a+m) (so0 b+n) (so0 c+o) (so0 d+p) := by
    simp only [S4, M4, by_shell h]; sums
  rw [e]; simp only [S4, aE0, sum_mul _ _ (0.000000021:ℝ), ← sum_add_distrib]
  refine slr fun a ha => slr fun b hb => slr fun c hc => slr fun d hd => ?_
  --> a : ℕ;  ha : a < an0;  b : ℕ;  hb : b < an0;  c : ℕ;  hc : c < an0;  d : ℕ;  hd : d < an0
  --> ⊢ (M4 a b c d fun m n o p => (zA0 0 (so0 a + m) (so0 b + n) (so0 c + o) (so0 d + p) - zA0 1 (so0 a + m) (so0 d + p) (so0 c + o) (so0 b + n) + (zA0 2 (so0 a + m) (so0 c + o) (so0 d + p) (so0 b + n) - zA0 1 (so0 a + m) (so0 c + o) (so0 d + p) (so0 b + n) / 2)) * Γ (so0 a + m) (so0 b + n) (so0 c + o) (so0 d + p)) ≤ … + (if zo0 a b c d = 0 then 0 else ∑ t ∈ range 3, ∑ J ∈ range 11, |zz0 t J a b c d|) * 21e-9
  have l (a ha) := (h.1.2.2 a ha).1
  --> l : ∀ a < an0, sL0 a < 8
  have sh (a ha m hm) : osh0 (so0 a+m) = a ∧ om0 (so0 a+m) = m := ⟨((h.1.2.2 a ha).2.2 m hm).2.1, ((h.1.2.2 a ha).2.2 m hm).2.2.1⟩
  have k (t) (ht : t < 3) (J) (hJ : J < 11) : zz0 t J a b c d * M4 a b c d (fun m n o p => prp t (sL0 a) (sL0 b) (sL0 c) (sL0 d) J m n o p * Γ (so0 a+m) (so0 b+n) (so0 c+o) (so0 d+p)) ≤
      zz0 t J a b c d * M4 a b c d (fun m n o p => (∑ K ∈ Finset.range (11), rco t (sL0 a) (sL0 b) (sL0 c) (sL0 d) J K * prj (sL0 a) (sL0 b) (sL0 c) (sL0 d) K m n o p) * Γ (so0 a+m) (so0 b+n) (so0 c+o) (so0 d+p)) + |zz0 t J a b c d| * 0.000000021 := by
    by_cases z : zz0 t J a b c d = 0; /-> z : zz0 t J a b c d = 0 -/ simp [z]
    --> z : ¬zz0 t J a b c d = 0
    have f := (((h.2.2.2.2.2.2.1 a ha b hb c hc d hd).resolve_left (mt (zz_zero h hJ) z) t ht J hJ).resolve_left z).1
    --> f : rfl_ t (sL0 a) (sL0 b) (sL0 c) (sL0 d) J ≠ 0
    have r := (hA.2.2.1 _ (l a ha) _ (l b hb) _ (l c hc) _ (l d hd) t ht J hJ).resolve_left f
    --> r : ∀ m < 2 * sL0 a + 1, ∀ n < 2 * sL0 b + 1, ∀ o < 2 * sL0 c + 1, ∀ p < 2 * sL0 d + 1, |prp t (sL0 a) (sL0 b) (sL0 c) (sL0 d) J m n o p - ∑ K ∈ range 11, if rco t (sL0 a) (sL0 b) (sL0 c) (sL0 d) J K = 0 then 0 else rco t (sL0 a) (sL0 b) (sL0 c) (sL0 d) J K * prj (sL0 a) (sL0 b) (sL0 c) (sL0 d) K m n o p| ≤ 1e-13
    have iz (x y : ℝ) : (if x = 0 then 0 else x * y) = x * y := by split <;> simp [*]
    simp only [iz] at r
    --> r : ∀ m < 2 * sL0 a + 1, ∀ n < 2 * sL0 b + 1, ∀ o < 2 * sL0 c + 1, ∀ p < 2 * sL0 d + 1, |… - ∑ x ∈ range 11, rco t (sL0 a) (sL0 b) (sL0 c) (sL0 d) J x * prj (sL0 a) (sL0 b) (sL0 c) (sL0 d) x m n o p| ≤ 1e-13
    rw [← sub_le_iff_le_add', ← mul_sub]; refine (le_abs_self _).trans ?_
    --> ⊢ |zz0 t J a b c d * ((M4 a b c d …) - …)| ≤ |zz0 t J a b c d| * 21e-9
    rw [abs_mul]; gcongr
    --> ⊢ |… - …| ≤ 21e-9
    simp only [M4, ← sum_sub_distrib, ← sub_mul]
    --> ⊢ |∑ x ∈ range (2 * sL0 a + 1), ∑ x_1 ∈ range (2 * sL0 b + 1), ∑ x_2 ∈ range (2 * sL0 c + 1), ∑ x_3 ∈ range (2 * sL0 d + 1), (prp t (sL0 a) (sL0 b) (sL0 c) (sL0 d) J x x_1 x_2 x_3 - ∑ K ∈ range 11, … * prj (sL0 a) (sL0 b) (sL0 c) (sL0 d) K x x_1 x_2 x_3) * Γ (so0 a + x) (so0 b + x_1) (so0 c + x_2) (so0 d + x_3)| ≤ 21e-9
    have s {a} (ha : a < an0) {f : ℕ → ℝ} {B : ℝ} (q : ∀ m < 2*sL0 a+1, |f m| ≤ B) : |∑ m ∈ Finset.range (2*sL0 a+1), f m| ≤ 15 * B := by
      refine (abs_sum_le_sum_abs _ _).trans ((slr q).trans ?_)
      --> ⊢ ∑ i ∈ range (2 * sL0 a + 1), B ≤ 15 * B
      rw [sum_const, card_range, nsmul_eq_mul]
      --> ⊢ ↑(2 * sL0 a + 1) * B ≤ 15 * B
      exact mul_le_mul_of_nonneg_right (by have := l a ha; exact_mod_cast (by omega : 2*sL0 a+1 ≤ 15)) ((abs_nonneg _).trans (q 0 (by omega)))
    refine (s ha fun m hm => s hb fun n hn => s hc fun o ho => s hd (B := 0.0000000000001 * 4) fun p hp => ?_).trans (by norm_num)
    --> m : ℕ;  hm : m < 2 * sL0 a + 1;  n : ℕ;  hn : n < 2 * sL0 b + 1;  o : ℕ;  ho : o < 2 * sL0 c + 1
    --> p : ℕ;  hp : p < 2 * sL0 d + 1
    --> ⊢ |(prp t (sL0 a) (sL0 b) (sL0 c) (sL0 d) J m n o p - ∑ K ∈ range 11, … * prj (sL0 a) (sL0 b) (sL0 c) (sL0 d) K m n o p) * Γ (so0 a + m) (so0 b + n) (so0 c + o) (so0 d + p)| ≤ 1e-13 * 4
    rw [abs_mul]; /-> ⊢ |… - …| * |…| ≤ 1e-13 * 4 -/ exact mul_le_mul (r m hm n hn o ho p hp) (bd ..) (abs_nonneg _) (by norm_num)
  refine le_trans (le_of_eq ?_) ((slr fun t ht => slr (k t ht)).trans_eq ?_)
  --> ⊢ … = ∑ i ∈ range 3, ∑ i_1 ∈ range 11, zz0 i i_1 a b c d * M4 a b c d fun m n o p => prp i (sL0 a) (sL0 b) (sL0 c) (sL0 d) i_1 m n o p * Γ (so0 a + m) (so0 b + n) (so0 c + o) (so0 d + p)
  · trans M4 a b c d fun m n o p => (∑ t ∈ Finset.range (3), ∑ J ∈ Finset.range (11), zz0 t J a b c d * prp t (sL0 a) (sL0 b) (sL0 c) (sL0 d) J m n o p) * Γ (so0 a+m) (so0 b+n) (so0 c+o) (so0 d+p)
    swap; unfold M4; sums
    --> ⊢ … = M4 a b c d fun m n o p => (∑ t ∈ range 3, ∑ J ∈ range 11, zz0 t J a b c d * prp t (sL0 a) (sL0 b) (sL0 c) (sL0 d) J m n o p) * …
    refine scr fun m hm => scr fun n hn => scr fun o ho => scr fun p hp => congrArg (· * _) ?_
    --> m : ℕ;  hm : m < 2 * sL0 a + 1;  n : ℕ;  hn : n < 2 * sL0 b + 1;  o : ℕ;  ho : o < 2 * sL0 c + 1
    --> p : ℕ;  hp : p < 2 * sL0 d + 1  ⊢ … + … = ∑ t ∈ range 3, …
    rw [sum_range_succ, sum_range_succ _ 1, sum_range_one]
    --> ⊢ … = ∑ J ∈ range 11, zz0 0 J a b c d * prp 0 (sL0 a) (sL0 b) (sL0 c) (sL0 d) J m n o p + ∑ J ∈ range 11, zz0 1 J a b c d * prp 1 (sL0 a) (sL0 b) (sL0 c) (sL0 d) J m n o p + ∑ J ∈ range 11, zz0 2 J a b c d * prp 2 (sL0 a) (sL0 b) (sL0 c) (sL0 d) J m n o p
    simp only [zA_eq h (t := 0) (by omega), zA_eq h (t := 1) (by omega), zA_eq h (t := 2) (by omega), sh a ha m hm, sh b hb n hn, sh c hc o ho, sh d hd p hp, sum_div, ← sum_sub_distrib, ← sum_add_distrib]
    exact scr fun J _ => by simp [zz0, prp]; /-> J : ℕ;  x✝ : J < 11  ⊢ (long) -/ ring
  --> ⊢ ∑ i ∈ range 3, ∑ i_1 ∈ range 11, ((zz0 i i_1 a b c d * M4 a b c d fun m n o p => (∑ K ∈ range 11, rco i (sL0 a) (sL0 b) (sL0 c) (sL0 d) i_1 K * prj (sL0 a) (sL0 b) (sL0 c) (sL0 d) K m n o p) * …) + |zz0 i i_1 a b c d| * 21e-9) = …
  simp only [sum_add_distrib, ← sum_mul _ _ (0.000000021:ℝ)]; cg2
  --> ⊢ (∑ x ∈ range 3, ∑ x_1 ∈ range 11, zz0 x x_1 a b c d * M4 a b c d fun m n o p => (∑ K ∈ range 11, rco x (sL0 a) (sL0 b) (sL0 c) (sL0 d) x_1 K * …) * …) = …
  · have m (t J) : M4 a b c d (fun m n o p => (∑ K ∈ Finset.range (11), rco t (sL0 a) (sL0 b) (sL0 c) (sL0 d) J K * prj (sL0 a) (sL0 b) (sL0 c) (sL0 d) K m n o p) * Γ (so0 a+m) (so0 b+n) (so0 c+o) (so0 d+p)) = ∑ K ∈ Finset.range (11), rco t (sL0 a) (sL0 b) (sL0 c) (sL0 d) J K * PP Γ K a b c d := by
      unfold PP M4; /-> ⊢ ∑ m ∈ range (2 * sL0 a + 1), ∑ n ∈ range (2 * sL0 b + 1), ∑ o ∈ range (2 * sL0 c + 1), ∑ p ∈ range (2 * sL0 d + 1), (fun m n o p => …) m n o p = ∑ K ∈ range 11, … * ∑ m ∈ range (2 * sL0 a + 1), ∑ n ∈ range (2 * sL0 b + 1), ∑ o ∈ range (2 * sL0 c + 1), ∑ p ∈ range (2 * sL0 d + 1), (fun m n o p => prj (sL0 a) (sL0 b) (sL0 c) (sL0 d) K m n o p * Γ (so0 a + m) (so0 b + n) (so0 c + o) (so0 d + p)) m n o p -/ sums
    simp only [m, ay_eq h]; /-> ⊢ ∑ x ∈ range 3, ∑ x_1 ∈ range 11, zz0 x x_1 a b c d * ∑ K ∈ range 11, … * PP Γ K a b c d = ∑ x ∈ range 11, (∑ t ∈ range 3, ∑ J ∈ range 11, zz0 t J a b c d * rco t (sL0 a) (sL0 b) (sL0 c) (sL0 d) J x) * PP Γ x a b c d -/ sums
  --> ⊢ (∑ i ∈ range 3, ∑ i_1 ∈ range 11, |zz0 i i_1 a b c d|) * 21e-9 = …
  · split
    --> h✝ : zo0 a b c d = 0  ⊢ (∑ i ∈ range 3, ∑ i_1 ∈ range 11, |zz0 i i_1 a b c d|) * 21e-9 = 0 * 21e-9
    · rw [szr fun t _ => szr fun J hJ => by rw [zz_zero h hJ ‹_›, abs_zero]]
    --> h✝ : ¬zo0 a b c d = 0  ⊢ … = (∑ t ∈ range 3, ∑ J ∈ range 11, |zz0 t J a b c d|) * 21e-9
    · rfl
theorem atom (hB : Base.Facts) (hU : Uk.Facts) (hH : Harm.Facts) (hA : Ang.Facts) (hM : Mol.Facts) {ψ} (S : St ψ) :
    0 ≤ PS ψ (fun y => (UU 0 y)⁻¹) + (∑ p ∈ Finset.range (am0), ∑ r ∈ Finset.range (am0), aX0 p r * g1 ψ (orb p) (orb r)) + aC0 := by
  obtain ⟨Γ, e, sy, bd, P⟩ := sos S (M := am0) orb_r (psd_congr h.2.2.1.2 fun p hp q hq => by
      --> p : ℕ;  hp : p < am0;  q : ℕ;  hq : q < am0
      --> ⊢ (if p = q then 1 else 0) - ∑ i ∈ range (sn0 (osh0 p)), sco0 (osh0 p) i * ∑ j ∈ range (sn0 (osh0 q)), sco0 (osh0 q) j * sM (oix0 p i) (oix0 q j) = (if p = q then 1 else 0) - ip (orb p) (orb q)
      unfold orb; rw [ip_ss _ _ _ _ (fun _ => χ_r _) (fun _ => χ_r _)]
      --> ⊢ … = (if p = q then 1 else 0) - ∑ i ∈ range (sn0 (osh0 p)), sco0 (osh0 p) i * ∑ j ∈ range (sn0 (osh0 q)), sco0 (osh0 q) j * ip (χ (oix0 p i)) (χ (oix0 q j))
      exact congrArg _ (scr fun i hi => congrArg _ (scr fun j hj => congrArg _ (sM_eq hH hM (h.2.2.1.1 p hp i hi) (h.2.2.1.1 q hq j hj)))))
    (Zq := zA0 0) (Z3 := zA0 1) (Z1 := zA0 2) zw0 aw00 (by simpa using zA_pk h (t := 0) (by omega)) (by simpa using zA_pk h (t := 1) (by omega)) (by simpa using zA_pk h (t := 2) (by omega))
  --> Γ : ℕ → ℕ → ℕ → ℕ → ℝ
  --> e : ∀ p < am0, ∀ q < am0, ∀ r < am0, ∀ s < am0, Γ p q r s = g2 ψ (orb p, orb q) (orb r, orb s)
  --> sy : ∀ (p q r s : ℕ), Γ q p s r = Γ p q r s;  bd : ∀ (p q r s : ℕ), |Γ p q r s| ≤ 4
  --> P : 0 ≤ (S4 am0 fun p q r s => (zA0 0 p q r s - zA0 1 p s r q + (zA0 2 p r s q - zA0 1 p r s q / 2)) * Γ p q r s) + ∑ p ∈ range am0, ∑ r ∈ range am0, (∑ q ∈ range am0, (zA0 0 q p r q + zA0 0 p q q r - 2 * zA0 0 q p q r - 2 * zA0 0 p q r q + 3 / 2 * zA0 1 p q r q + zA0 2 p q r q) - 2 * aw00 * zw0 p r) * g1 ψ (orb p) (orb r) + (∑ p ∈ range am0, ∑ q ∈ range am0, (4 * zA0 0 p q p q - 2 * zA0 0 p q q p) + aw00 ^ 2)
  have R := recouple h hA bd
  --> R : (S4 am0 fun p q r s => (zA0 0 p q r s - zA0 1 p s r q + (zA0 2 p r s q - zA0 1 p r s q / 2)) * Γ p q r s) ≤ (S4 an0 fun a b c d => ∑ K ∈ range 11, ay0 K a b c d * PP Γ K a b c d) + aE0 * 21e-9
  rw [to_blocks h fun K a b c d => by
    --> K a b c d : ℕ  ⊢ PP Γ K b a d c = PP Γ K a b c d
    simp only [PP, M4, prj_swap (sL0 a) (sL0 b) (sL0 c) (sL0 d), sy (so0 a+_) (so0 b+_)]; sums] at R
  --> R : … ≤ BS (PP Γ) + aE0 * 21e-9
  have B := BS_le h hB hU hH hA hM S
  --> B : BS (PP fun p q r s => g2 ψ (orb p, orb q) (orb r, orb s)) ≤ (PS ψ fun y => (UU 0 y)⁻¹) + 552 * (2.0002 * ad0)
  have k {a b c d} (ha : a < an0) (hb : b < an0) (hc : c < an0) (hd : d < an0) (K) : PP Γ K a b c d = PP (fun p q r s => g2 ψ (orb p, orb q) (orb r, orb s)) K a b c d :=
    have l (a ha m hm) := ((h.1.2.2 a ha).2.2 m hm).1
    scr fun m hm => scr fun n hn => scr fun o ho => scr fun p hp => congrArg _ (e _ (l a ha m hm) _ (l b hb n hn) _ (l c hc o ho) _ (l d hd p hp))
  have E : BS (PP Γ) = BS (PP fun p q r s => g2 ψ (orb p, orb q) (orb r, orb s)) := scr fun b hb => scr fun i hi => scr fun j hj => by
    --> b : ℕ;  hb : b < ab0;  i : ℕ;  hi : i < bn0 b;  j : ℕ;  hj : j < bn0 b  ⊢ (long)
    obtain ⟨a1, a2, -⟩ := (h.2.2.2.1 b hb).2.2.2 i hi
    --> a1 : ba0 b i < an0;  a2 : bb0 b i < an0  ⊢ (long)
    obtain ⟨b1, b2, -⟩ := (h.2.2.2.1 b hb).2.2.2 j hj
    --> b1 : ba0 b j < an0;  b2 : bb0 b j < an0  ⊢ (long)
    rw [k a1 a2 b1 b2, k a1 a2 b2 b1, k a2 a1 b1 b2, k a2 a1 b2 b1]
  simp only [aX0, aC0]; /-> ⊢ 0 ≤ (PS ψ fun y => (UU 0 y)⁻¹) + ∑ p ∈ range am0, ∑ r ∈ range am0, (∑ q ∈ range am0, (zA0 0 q p r q + zA0 0 p q q r - 2 * zA0 0 q p q r - 2 * zA0 0 p q r q + 3 / 2 * zA0 1 p q r q + zA0 2 p q r q) - 2 * aw00 * zw0 p r) * g1 ψ (orb p) (orb r) + (∑ p ∈ range am0, ∑ q ∈ range am0, (4 * zA0 0 p q p q - 2 * zA0 0 p q q p) + aw00 ^ 2 + aE0 * 21e-9 + 552 * (2.0002 * ad0)) -/ linarith

-- Left out here: 38 repetitive declarations (Facts, orb, orb_r, …, Facts).
end
end A0
variable {ψ : Config 24 → ℝ}
theorem emb_eq (h : Low.Facts) {e} (he : e < 3) : ∑ p ∈ Finset.range (nb), ∑ q ∈ Finset.range (nb), emF e p q * g1 ψ (χ p) (χ q) =
    ∑ a ∈ Finset.range (emN e), ∑ b ∈ Finset.range (emN e), emM e a b * g1 ψ (fun x => ∑ k ∈ Finset.range (emK e a), emC e a k * χ (emI e a k) x) (fun x => ∑ k ∈ Finset.range (emK e b), emC e b k * χ (emI e b k) x) := by
  obtain ⟨h1, h2⟩ := h.2.2.1 e he
  --> h1 : ∀ p < nb, ∀ k < emn e p, ema e p k < emN e
  --> h2 : ∀ a < emN e, (∀ k < emK e a, emI e a k < nb) ∧ ∀ p < nb, (∑ k ∈ range (emK e a), if emI e a k = p then emC e a k else 0) = ∑ k ∈ range (emn e p), if ema e p k = a then emc e p k else 0
  obtain ⟨C, hC⟩ : ∃ C : ℕ → ℕ → ℝ, ∀ a p, C a p = ∑ k ∈ Finset.range (emn e p), if ema e p k = a then emc e p k else 0 := ⟨_, fun _ _ => rfl⟩
  have f (a) (ha : a < emN e) : (fun x => ∑ k ∈ Finset.range (emK e a), emC e a k * χ (emI e a k) x) = fun x => ∑ p ∈ Finset.range (nb), C a p * χ p x := by
    ext x; symm
    --> x : Space  ⊢ ∑ p ∈ range nb, C a p * χ p x = ∑ k ∈ range (emK e a), emC e a k * χ (emI e a k) x
    rw [scr fun p hp => by rw [hC, ← (h2 a ha).2 p hp, sum_mul], sum_comm]
    --> ⊢ ∑ y ∈ range (emK e a), ∑ x_1 ∈ range nb, (if emI e a y = x_1 then emC e a y else 0) * χ x_1 x = …
    exact scr fun k hk => by simp [(h2 a ha).1 k hk]
  have g (p) (hp : p < nb) (F : ℕ → ℝ) : ∑ a ∈ Finset.range (emN e), C a p * F a = ∑ k ∈ Finset.range (emn e p), emc e p k * F (ema e p k) := by
    simp only [hC, sum_mul]; rw [sum_comm]
    --> ⊢ ∑ y ∈ range (emn e p), ∑ x ∈ range (emN e), (if ema e p y = x then emc e p y else 0) * F x = …
    exact scr fun k hk => by simp [h1 p hp k hk]
  trans ∑ p ∈ Finset.range (nb), ∑ q ∈ Finset.range (nb), (∑ a ∈ Finset.range (emN e), C a p * ∑ b ∈ Finset.range (emN e), C b q * emM e a b) * g1 ψ (χ p) (χ q)
  --> ⊢ … = ∑ p ∈ range nb, ∑ q ∈ range nb, (∑ a ∈ range (emN e), C a p * ∑ b ∈ range (emN e), C b q * emM e a b) * g1 ψ (χ p) (χ q)
  · exact scr fun p hp => scr fun q hq => by simp only [g p hp, g q hq, emF]
  --> ⊢ ∑ p ∈ range nb, ∑ q ∈ range nb, (∑ a ∈ range (emN e), C a p * ∑ b ∈ range (emN e), C b q * emM e a b) * g1 ψ (χ p) (χ q) = …
  trans ∑ a ∈ Finset.range (emN e), ∑ b ∈ Finset.range (emN e), emM e a b * ∑ p ∈ Finset.range (nb), C a p * ∑ q ∈ Finset.range (nb), C b q * g1 ψ (χ p) (χ q)
  --> ⊢ … = ∑ a ∈ range (emN e), ∑ b ∈ range (emN e), emM e a b * ∑ p ∈ range nb, C a p * ∑ q ∈ range nb, C b q * g1 ψ (χ p) (χ q)
  · sums
  --> ⊢ ∑ a ∈ range (emN e), ∑ b ∈ range (emN e), emM e a b * ∑ p ∈ range nb, C a p * ∑ q ∈ range nb, C b q * g1 ψ (χ p) (χ q) = …
  exact scr fun a ha => scr fun b hb => by rw [f a ha, f b hb, g1_ss _ _ _ _ χ_r]
def sK (o : ℕ) (x : Space) : ℝ := ∑ s ∈ Finset.range (lqn), ∑ t ∈ Finset.range (nkk), lq o s * lKc t |lw o s| * exp (-lKe t |lw o s| * ‖x - Xn o‖^2)
theorem lKe_nn (t w) : 0 ≤ lKe t |w| := by have := ke_pos t; unfold lKe; /-> this : 0 < ke t  ⊢ 0 ≤ ke t / (1 + ke t * |w|) -/ positivity
@[fun_prop] theorem sK_t (o) : Tempered (sK o) := by unfold sK; /-> ⊢ Tempered fun x => ∑ s ∈ range lqn, ∑ t ∈ range nkk, lq o s * lKc t |lw o s| * exp (-lKe t |lw o s| * ‖x - Xn o‖ ^ 2) -/ exact Tempered.sum _ fun _ _ => Tempered.sum _ fun _ _ => (Tempered.const _).mul (gs_t (lKe_nn _ _) _)
def v1 (o : ℕ) (x : Space) : ℝ := sK o x - nuZ o / ‖x - Xn o‖ + lpc o
@[fun_prop] theorem v1_w (o) : Weight (v1 o) := by unfold v1; /-> ⊢ Weight fun x => sK o x - nuZ o / ‖x - Xn o‖ + lpc o -/ fun_prop
def vS (x : Space) : ℝ := ∑ o ∈ Finset.range (6), v1 o x
@[fun_prop] theorem vS_w : Weight vS := by unfold vS; /-> ⊢ Weight fun x => ∑ o ∈ range 6, v1 o x -/ fun_prop
theorem one_true (hB : Base.Facts) (h : Low.Facts) {u : Space → ℝ} (hu : Test u) : oTk * TT u u - ∑ o ∈ Finset.range (6), opM o u u ≤ 1/2 * (∫ x, gradSq u x) + ∫ x, vS x * u x^2 := by
  have k (o) (ho : o < 6) : 0 ≤ lth o * TT u u + opM o u u + ∫ x, v1 o x * u x^2 := by
    obtain ⟨t0, c⟩ := h.1.2 o ho
    --> t0 : 0 < lth o
    --> c : ∀ i < mshN, -lpc o ≤ lP o (msh i) (msh (i + 1)) 0 + ∑ k ∈ range 7, min 0 (lP o (msh i) (msh (i + 1)) (k + 1))
    have a : 0 ≤ ∫ x, lth o / 8 * (1 / ‖x - Xn o‖^2 * u x^2) + VV o x * (u x * u x) + v1 o x * u x^2 := by
      refine integral_nonneg_of_ae ?_
      --> ⊢ 0 ≤ᵐ[volume] fun x => lth o / 8 * (1 / ‖x - Xn o‖ ^ 2 * u x ^ 2) + VV o x * (u x * u x) + v1 o x * u x ^ 2
      filter_upwards [volume.ae_ne (Xn o)] with x hx
      --> x : Space;  hx : x ≠ Xn o
      --> ⊢ 0 x ≤ lth o / 8 * (1 / ‖x - Xn o‖ ^ 2 * u x ^ 2) + VV o x * (u x * u x) + v1 o x * u x ^ 2
      have := mesh_le hB (P := lP o) (((minorant_poles (lth o / 8) (-nuZ o) (.inl (by positivity))).add (.sum fun g _ => mbel (wc o g) (we_nn o g))).add
        (.sum fun s _ => .sum fun t _ => mbel (lq o s * lKc t |lw o s|) (lKe_nn t (lw o s)))) c (norm_pos_iff.2 (sub_ne_zero.2 hx))
      --> this : -lpc o ≤ lth o / 8 / ‖x - Xn o‖ ^ 2 + -nuZ o / ‖x - Xn o‖ + ∑ j ∈ range (wn o), wc o j * exp (-we o j * ‖x - Xn o‖ ^ 2) + ∑ j ∈ range lqn, ∑ j_1 ∈ range nkk, lq o j * lKc j_1 |lw o j| * exp (-lKe j_1 |lw o j| * ‖x - Xn o‖ ^ 2)
      refine (mul_nonneg (sub_nonneg.2 this) (sq_nonneg (u x))).trans_eq ?_
      --> ⊢ (lth o / 8 / ‖x - Xn o‖ ^ 2 + -nuZ o / ‖x - Xn o‖ + ∑ j ∈ range (wn o), wc o j * exp (-we o j * ‖x - Xn o‖ ^ 2) + ∑ j ∈ range lqn, ∑ j_1 ∈ range nkk, lq o j * lKc j_1 |lw o j| * exp (-lKe j_1 |lw o j| * ‖x - Xn o‖ ^ 2) - -lpc o) * u x ^ 2 = …
      simp only [VV, Vr, v1, sK, Nat.mod_eq_of_lt ho]; /-> ⊢ … = … + (∑ x_1 ∈ range (wn o), wc o x_1 * exp (-we o x_1 * ‖x - Xn o‖ ^ 2)) * (u x * u x) + (∑ s ∈ range lqn, ∑ t ∈ range nkk, lq o s * lKc t |lw o s| * exp (-lKe t |lw o s| * ‖x - Xn o‖ ^ 2) - nuZ o / ‖x - Xn o‖ + lpc o) * u x ^ 2 -/ ring
    rw [integral_add (by fun_prop) (by fun_prop), integral_add (by fun_prop) (by fun_prop), integral_const_mul] at a
    --> a : 0 ≤ ((lth o / 8 * ∫ (a : Space), 1 / ‖a - Xn o‖ ^ 2 * u a ^ 2) + ∫ (a : Space), VV o a * (u a * u a)) + ∫ (a : Space), v1 o a * u a ^ 2
    rw [TT_self hu.trial, opM, if_pos (by omega)]
    --> ⊢ 0 ≤ (lth o * ((∫ (x : Space), gradSq u x) / 2) + ∫ (x : Space), VV o x * (u x * u x)) + ∫ (x : Space), v1 o x * u x ^ 2
    linarith [mul_le_mul_of_nonneg_left (hardy hu (Xn o)) t0.le]
  have a := slr k
  --> a : ∑ i ∈ range 6, 0 ≤ ∑ i ∈ range 6, (lth i * TT u u + opM i u u + ∫ (x : Space), v1 i x * u x ^ 2)
  simp only [sum_const_zero, sum_add_distrib, ← sum_mul] at a
  --> a : 0 ≤ (∑ i ∈ range 6, lth i) * TT u u + ∑ x ∈ range 6, opM x u u + ∑ x ∈ range 6, ∫ (x_1 : Space), v1 x x_1 * u x_1 ^ 2
  simp only [vS, sum_mul]
  --> ⊢ … ≤ (1 / 2 * ∫ (x : Space), gradSq u x) + ∫ (x : Space), ∑ i ∈ range 6, v1 i x * u x ^ 2
  rw [integral_finsetSum _ fun o _ => by fun_prop]
  --> ⊢ … ≤ (1 / 2 * ∫ (x : Space), gradSq u x) + ∑ i ∈ range 6, ∫ (a : Space), v1 i a * u a ^ 2
  have T0 : 0 ≤ TT u u := by rw [TT_self hu.trial]; unfold gradSq; /-> ⊢ 0 ≤ (∫ (x : Space), ∑ k, pd (unit k) u x ^ 2) / 2 -/ positivity
  linarith [mul_le_mul_of_nonneg_right h.1.1 T0, TT_self hu.trial]
def wp (A : ℕ) (i j : Fin 24) (x : Config 24) : ℝ := (UU A ![x i, x j])⁻¹
theorem pot_ge (hB : Base.Facts) (hU : Uk.Facts) (hR : Rpa.Facts) (h : Low.Facts) : ∃ c : ℕ → ℝ, ∀ x : Config 24, (∀ i j, i ≠ j → x i ≠ x j) →
    (∑ i, vS (x i)) + 1/2 * (∑ k ∈ Finset.range (rnk), (∑ i, vF k (x i) - c k)^2) + 1/2 * (∑ i, ∑ j ∈ Iio i, (wp 0 i j x + wp 0 j i x)) + 1/2 * (∑ i, ∑ j ∈ Iio i, (wp 1 i j x + wp 1 j i x))
    + (nuclearRepulsion nuclei - 12 * (∑ t ∈ Finset.range (nkk), kc t) - 276 * uc0 - lJ / 2 - 24 * ∑ o ∈ Finset.range (6), lpc o) ≤ (molecule 24 12 nuclei).potential x := by
  let p (a : ℕ × ℕ) : Pt := ⟨Xn a.1, lw a.1 a.2, fun _ => 1⟩
  refine ⟨fun k => ∑ a ∈ range 6 ×ˢ range lqn, ∑ b ∈ Finset.range (rnz), lq a.1 a.2 * rO k b * KK (p a) (zP b), fun x hx => ?_⟩
  --> x : Config 24;  hx : ∀ (i j : Fin 24), i ≠ j → x i ≠ x j
  --> ⊢ ∑ i, vS (x i) + 1 / 2 * ∑ k ∈ range rnk, (∑ i, vF k (x i) - (fun k => ∑ a ∈ range 6 ×ˢ range lqn, ∑ b ∈ range rnz, lq a.1 a.2 * rO k b * KK (p a) (zP b)) k) ^ 2 + … + … + … ≤ (molecule 24 12 nuclei).potential x
  have A := ons KK_pos (fun i => ⟨x i, 0, fun _ => 1⟩) (range 6 ×ˢ range lqn) (fun a => lq a.1 a.2) p rnz rnk zP rO (by simpa only [zOk_eq hR] using quad_one hR.2.2.2.1.2)
  have e1 (k y) : ∑ b ∈ Finset.range (rnz), rO k b * KK ⟨y, 0, fun _ => 1⟩ (zP b) = vF k y := scr fun b hb => by rw [KK_z hR hb, one_mul]
  --> e1 : ∀ (k : ℕ) (y : Space), ∑ b ∈ range rnz, rO k b * KK { x := y, w := 0, m := fun x => 1 } (zP b) = vF k y
  have e2 (y z) : KK ⟨y, 0, fun _ => 1⟩ ⟨z, 0, fun _ => 1⟩ = ∑ t ∈ Finset.range (nkk), kc t * exp (-ke t * ‖y - z‖^2) := by simp [KK, Kt0]
  --> e2 : ∀ (y z : Space), KK { x := y, w := 0, m := fun x => 1 } { x := z, w := 0, m := fun x => 1 } = ∑ t ∈ range nkk, kc t * exp (-ke t * ‖y - z‖ ^ 2)
  have e3 (y) : KK ⟨y, 0, fun _ => 1⟩ ⟨y, 0, fun _ => 1⟩ = ∑ t ∈ Finset.range (nkk), kc t := by simp [e2]
  --> e3 : ∀ (y : Space), KK { x := y, w := 0, m := fun x => 1 } { x := y, w := 0, m := fun x => 1 } = ∑ t ∈ range nkk, kc t
  have e4 (y) : ∑ a ∈ range 6 ×ˢ range lqn, lq a.1 a.2 * KK ⟨y, 0, fun _ => 1⟩ (p a) = ∑ o ∈ Finset.range (6), sK o y := by
    simp only [sum_product, sK, KK, p, abs_zero, zero_add, one_mul, Kt, lKc, lKe, mul_sum, mul_assoc]
  --> e4 : ∀ (y : Space), ∑ a ∈ range 6 ×ˢ range lqn, lq a.1 a.2 * KK { x := y, w := 0, m := fun x => 1 } (p a) = ∑ o ∈ range 6, sK o y
  have e5 : ∑ a ∈ range 6 ×ˢ range lqn, ∑ b ∈ range 6 ×ˢ range lqn, lq a.1 a.2 * KK (p a) (p b) * lq b.1 b.2 = lJ := by
    have n (a b) : ‖Xn a - Xn b‖^2 = ∑ k ∈ Finset.range (3), (nuX a k - nuX b k)^2 := by simp [nsq, Xn, sum_range_succ]
    simp only [sum_product, lJ, KK, p, one_mul, Kt, lKc, lKe, n]
  simp only [e1, e3, e4, e5] at A
  --> A : ∑ x_1, (∑ o ∈ range 6, sK o (x x_1) - (∑ t ∈ range nkk, kc t) / 2) - lJ / 2 + (∑ x_1 ∈ range rnk, (∑ x_2, vF x_1 (x x_2) - ∑ a ∈ range 6 ×ˢ range lqn, ∑ b ∈ range rnz, lq a.1 a.2 * rO x_1 b * KK (p a) (zP b)) ^ 2) / 2 ≤ ∑ i, ∑ j < i, KK { x := x i, w := 0, m := fun x => 1 } { x := x j, w := 0, m := fun x => 1 }
  have B := sum_le_sum (s := univ) fun (i : Fin 24) _ => sum_le_sum (s := Iio i) fun j hj => show
      1/2 * (wp 0 i j x + wp 0 j i x) + 1/2 * (wp 1 i j x + wp 1 j i x) + KK ⟨x i, 0, fun _ => 1⟩ ⟨x j, 0, fun _ => 1⟩ ≤ 1 / ‖x i - x j‖ + uc0 by
    have a := (UU_le hB hU ![x i, x j]).2.2; have b := (UU_le hB hU ![x j, x i]).2.2
    --> a : (UU 0 ![x i, x j])⁻¹ + (UU 1 ![x i, x j])⁻¹ ≤ UC ‖![x i, x j] 0 - ![x i, x j] 1‖
    --> b : (UU 0 ![x j, x i])⁻¹ + (UU 1 ![x j, x i])⁻¹ ≤ UC ‖![x j, x i] 0 - ![x j, x i] 1‖
    have c := mesh_le hB (P := lQ) (((minorant_poles 0 1 (by simp)).add (.sum fun g _ => mbel (a := uce g) (-ucc g) (abs_nonneg _))).add (.sum fun t _ => mbel (-kc t) (ke_pos t).le)) h.2.1 (norm_pos_iff.2 (sub_ne_zero.2 (hx i j (mem_Iio.1 hj).ne')))
    --> c : -uc0 ≤ 0 / ‖x i - x j‖ ^ 2 + 1 / ‖x i - x j‖ + ∑ j_1 ∈ range ucn, -ucc j_1 * exp (-uce j_1 * ‖x i - x j‖ ^ 2) + ∑ j_1 ∈ range nkk, -kc j_1 * exp (-ke j_1 * ‖x i - x j‖ ^ 2)
    simp only [Matrix.cons_val, norm_sub_rev (x j), UC, neg_mul (ucc _), neg_mul (kc _), sum_neg_distrib, zero_div] at a b c
    --> a : (UU 0 ![x i, x j])⁻¹ + (UU 1 ![x i, x j])⁻¹ ≤ ∑ i_1 ∈ range ucn, ucc i_1 * exp (-uce i_1 * ‖x i - x j‖ ^ 2)
    --> b : (UU 0 ![x j, x i])⁻¹ + (UU 1 ![x j, x i])⁻¹ ≤ ∑ x_1 ∈ range ucn, ucc x_1 * exp (-uce x_1 * ‖x i - x j‖ ^ 2)
    --> c : -uc0 ≤ 0 + 1 / ‖x i - x j‖ + -∑ x_1 ∈ range ucn, ucc x_1 * exp (-uce x_1 * ‖x i - x j‖ ^ 2) + -∑ x_1 ∈ range nkk, kc x_1 * exp (-ke x_1 * ‖x i - x j‖ ^ 2)
    simp only [wp, e2]; /-> ⊢ 1 / 2 * ((UU 0 ![x i, x j])⁻¹ + (UU 0 ![x j, x i])⁻¹) + 1 / 2 * ((UU 1 ![x i, x j])⁻¹ + (UU 1 ![x j, x i])⁻¹) + ∑ t ∈ range nkk, kc t * exp (-ke t * ‖x i - x j‖ ^ 2) ≤ 1 / ‖x i - x j‖ + uc0 -/ linarith
  --> B : ∑ i, ∑ i_1 < i, (1 / 2 * (wp 0 i i_1 x + wp 0 i_1 i x) + 1 / 2 * (wp 1 i i_1 x + wp 1 i_1 i x) + KK { x := x i, w := 0, m := fun x => 1 } { x := x i_1, w := 0, m := fun x => 1 }) ≤ ∑ i, ∑ i_1 < i, (1 / ‖x i - x i_1‖ + uc0)
  have n : ∑ i : Fin 24, ∑ j ∈ Iio i, uc0 = 276 * uc0 := by
    simp only [sum_const, Fin.card_Iio, ← sum_smul]
    --> ⊢ (∑ i, ↑i) • uc0 = 276 * uc0
    rw [show ∑ i : Fin 24, i.val = 276 by decide]; /-> ⊢ 276 • uc0 = 276 * uc0 -/ simp
  have P : (molecule 24 12 nuclei).potential x = ∑ i, ((∑ j ∈ Iio i, 1 / ‖x i - x j‖) - ∑ o ∈ Finset.range (6), nuZ o / ‖x i - Xn o‖) + nuclearRepulsion nuclei := by
    simp only [molecule, coulomb, nuc_eq, sum_nucleiOf, Xn]
  rw [P]
  --> ⊢ … ≤ ∑ i, (∑ j < i, 1 / ‖x i - x j‖ - ∑ o ∈ range 6, nuZ o / ‖x i - Xn o‖) + nuclearRepulsion nuclei
  simp only [vS, v1, sum_add_distrib, sum_sub_distrib, ← mul_sum _ _ (1/2:ℝ), n] at A B ⊢
  --> A : ∑ x_1, ∑ o ∈ range 6, sK o (x x_1) - ∑ x, (∑ t ∈ range nkk, kc t) / 2 - lJ / 2 + … ≤ …
  --> B : 1 / 2 * (∑ x_1, ∑ x_2 < x_1, wp 0 x_1 x_2 x + ∑ x_1, ∑ x_2 < x_1, wp 0 x_2 x_1 x) + 1 / 2 * (∑ x_1, ∑ x_2 < x_1, wp 1 x_1 x_2 x + ∑ x_1, ∑ x_2 < x_1, wp 1 x_2 x_1 x) + ∑ x_1, ∑ x_2 < x_1, KK { x := x x_1, w := 0, m := fun x => 1 } { x := x x_2, w := 0, m := fun x => 1 } ≤ ∑ x_1, ∑ x_2 < x_1, 1 / ‖x x_1 - x x_2‖ + 276 * uc0
  --> ⊢ (long)
  simp only [sum_const, card_univ, Fintype.card_fin, nsmul_eq_mul, Nat.cast_ofNat] at A ⊢
  --> A : ∑ x_1, ∑ o ∈ range 6, sK o (x x_1) - 24 * ((∑ t ∈ range nkk, kc t) / 2) - lJ / 2 + … ≤ …
  --> ⊢ (long)
  linarith
theorem lower (hB : Base.Facts) (hH : Harm.Facts) (hM : Mol.Facts) (hC : Cru.Facts) (hO : One.Facts) (hU : Uk.Facts) (hA : Ang.Facts) (h0 : At0.Facts) (h1 : At1.Facts) (hR : Rpa.Facts) (h : Low.Facts) : lowE ≤ quantity := by
  refine (regular_molecule _ _ _).le_groundEnergy_iff_states.2 fun ψ s => ?_
  --> ψ : (Fin 24 → Space) → ℝ;  s : (molecule 24 12 nuclei).IsState ψ
  --> ⊢ lowE ≤ (molecule 24 12 nuclei).energy ψ
  have S : St ψ := ⟨⟨s.1, s.2.1⟩, s.2.2.1, s.2.2.2⟩
  have T := S.t
  --> T : Test ψ
  obtain ⟨c, hc⟩ := pot_ge hB hU hR h
  --> c : ℕ → ℝ
  --> hc : ∀ (x : Config 24), (∀ (i j : Fin 24), i ≠ j → x i ≠ x j) → ∑ i, vS (x i) + 1 / 2 * ∑ k ∈ range rnk, (∑ i, vF k (x i) - c k) ^ 2 + 1 / 2 * ∑ i, ∑ j < i, (wp 0 i j x + wp 0 j i x) + 1 / 2 * ∑ i, ∑ j < i, (wp 1 i j x + wp 1 j i x) + (nuclearRepulsion nuclei - 12 * ∑ t ∈ range nkk, kc t - 276 * uc0 - lJ / 2 - 24 * ∑ o ∈ range 6, lpc o) ≤ (molecule 24 12 nuclei).potential x
  have a0 := A0.atom h0 hB hU hH hA hM S
  --> a0 : 0 ≤ (PS ψ fun y => (UU 0 y)⁻¹) + ∑ p ∈ range am0, ∑ r ∈ range am0, aX0 p r * g1 ψ (A0.orb p) (A0.orb r) + aC0
  have a1 := A1.atom h1 hB hU hH hA hM S
  --> a1 : 0 ≤ (PS ψ fun y => (UU 1 y)⁻¹) + ∑ p ∈ range am1, ∑ r ∈ range am1, aX1 p r * g1 ψ (A1.orb p) (A1.orb r) + aC1
  have r := rpa hR hH hM S c
  --> r : FM rn3 rn3 rNN (g1 ψ) - 24 * rEta ≤ (∑ k ∈ range rnk, ∫ (x : Config 24), (∑ i, vF k (x i) - c k) ^ 2 * ψ x ^ 2) / 2
  have o := lift1 S (F := fun G => ∑ p ∈ Finset.range (nb), ∑ q ∈ Finset.range (nb), lM p q * G (χ p) (χ q)) (by lin; all_goals exact χ_r _) (1/2) vS_w fun u hu =>
    le_trans (le_of_eq (by unfold quad; sums)) ((quad_le (n := nb) (A := lM) (B := oEff) (by simpa only [fast_eq.1] using h.2.2.2.1) _).trans ((one_body hH hM hB hC hO hu.trial).trans (one_true hB h hu)))
  --> o : ∑ p ∈ range nb, ∑ q ∈ range nb, lM p q * g1 ψ (χ p) (χ q) ≤ ∑ i, ((1 / 2 * ∫ (x : Config 24), gradSqOf i ψ x) + ∫ (x : Config 24), vS (x i) * ψ x ^ 2)
  have e0 : _ = ∑ p ∈ Finset.range (am0), ∑ r ∈ Finset.range (am0), aX0 p r * g1 ψ (A0.orb p) (A0.orb r) := emb_eq (ψ := ψ) h (e := 0) (by omega)
  --> e0 : ∑ p ∈ range nb, ∑ q ∈ range nb, emF 0 p q * g1 ψ (χ p) (χ q) = ∑ p ∈ range am0, ∑ r ∈ range am0, aX0 p r * g1 ψ (A0.orb p) (A0.orb r)
  have e1 : _ = ∑ p ∈ Finset.range (am1), ∑ r ∈ Finset.range (am1), aX1 p r * g1 ψ (A1.orb p) (A1.orb r) := emb_eq (ψ := ψ) h (e := 1) (by omega)
  --> e1 : ∑ p ∈ range nb, ∑ q ∈ range nb, emF 1 p q * g1 ψ (χ p) (χ q) = ∑ p ∈ range am1, ∑ r ∈ range am1, aX1 p r * g1 ψ (A1.orb p) (A1.orb r)
  have e2 : _ = FM rn3 rn3 rNN (g1 ψ) := (emb_eq (ψ := ψ) h (e := 2) (by omega)).trans (by simp [emN, emM, emK, emC, emI, FM, rF])
  --> e2 : ∑ p ∈ range nb, ∑ q ∈ range nb, emF 2 p q * g1 ψ (χ p) (χ q) = FM rn3 rn3 rNN (g1 ψ)
  have f : ∑ p ∈ Finset.range (nb), ∑ q ∈ Finset.range (nb), (∑ i ∈ Finset.range (lfn), lf i p * lf i q) * g1 ψ (χ p) (χ q) ≤ 2 * ∑ i ∈ Finset.range (lfn), ∑ p ∈ Finset.range (nb), lf i p * ∑ q ∈ Finset.range (nb), lf i q * sM p q := by
    have := slr (n := lfn) fun i _ => g1_le S (rapid_lc (range nb) (lf i) χ_r)
    --> this : (∑ i ∈ range lfn, g1 ψ (fun x => ∑ i_1 ∈ range nb, lf i i_1 * χ i_1 x) fun x => ∑ i_1 ∈ range nb, lf i i_1 * χ i_1 x) ≤ ∑ i ∈ range lfn, 2 * ip (fun x => ∑ i_1 ∈ range nb, lf i i_1 * χ i_1 x) fun x => ∑ i_1 ∈ range nb, lf i i_1 * χ i_1 x
    simp only [g1_ss _ _ _ _ χ_r, ip_ss _ _ _ _ χ_r χ_r, ← mul_sum _ _ (2:ℝ)] at this
    --> this : ∑ x ∈ range lfn, ∑ i ∈ range nb, lf x i * ∑ j ∈ range nb, lf x j * g1 ψ (χ i) (χ j) ≤ 2 * ∑ i ∈ range lfn, ∑ i_1 ∈ range nb, lf i i_1 * ∑ j ∈ range nb, lf i j * ip (χ i_1) (χ j)
    exact le_trans (le_of_eq (by sums)) (this.trans_eq (congrArg _ (scr fun i _ => scr fun p hp => congrArg _ (scr fun q hq => by rw [sM_eq hH hM hp hq]))))
  simp only [lM, sub_mul, add_mul, sum_sub_distrib, sum_add_distrib, mul_assoc (1/2:ℝ), ← mul_sum _ _ (1/2:ℝ), e0, e1, e2] at o
  --> o : 1 / 2 * ∑ p ∈ range am0, ∑ r ∈ range am0, aX0 p r * g1 ψ (A0.orb p) (A0.orb r) + 1 / 2 * ∑ p ∈ range am1, ∑ r ∈ range am1, aX1 p r * g1 ψ (A1.orb p) (A1.orb r) - FM rn3 rn3 rNN (g1 ψ) - ∑ x ∈ range nb, ∑ x_1 ∈ range nb, (∑ i ∈ range lfn, lf i x * lf i x_1) * g1 ψ (χ x) (χ x_1) ≤ (1 / 2 * ∑ i, ∫ (x : Config 24), gradSqOf i ψ x) + ∑ x, ∫ (x_1 : Config 24), vS (x_1 x) * ψ x_1 ^ 2
  let I (F : Config 24 → ℝ) (v : ℝ) := Integrable (fun x => F x * ψ x^2) ∧ ∫ x, F x * ψ x^2 = v
  have iw {F} (w : Weight F) : I F _ := ⟨(w.mul_rapid (by fun_prop)).integrable, rfl⟩
  --> iw : ∀ {F : Config 24 → ℝ}, Weight F → I F (∫ (x : Config 24), F x * ψ x ^ 2)
  have ia {F G a b} (p : I F a) (q : I G b) : I (fun x => F x + G x) (a + b) := by simp only [I, add_mul]; /-> ⊢ Integrable (fun x => F x * ψ x ^ 2 + G x * ψ x ^ 2) volume ∧ ∫ (x : Config 24), F x * ψ x ^ 2 + G x * ψ x ^ 2 = a + b -/ exact ⟨p.1.add q.1, by rw [integral_add p.1 q.1, p.2, q.2]⟩
  have im {F a} (p : I F a) : I (fun x => 1/2 * F x) (1/2 * a) := by simp only [I, mul_assoc]; /-> ⊢ Integrable (fun x => 1 / 2 * (F x * ψ x ^ 2)) volume ∧ ∫ (x : Config 24), 1 / 2 * (F x * ψ x ^ 2) = 1 / 2 * a -/ exact ⟨p.1.const_mul _, by rw [integral_const_mul, p.2]⟩
  have is {ι : Type} (s : Finset ι) {F : ι → _} {a : ι → ℝ} (p : ∀ i, I (F i) (a i)) : I (fun x => ∑ i ∈ s, F i x) (∑ i ∈ s, a i) := by
    simp only [I, sum_mul]; /-> ⊢ Integrable (fun x => ∑ i ∈ s, F i x * ψ x ^ 2) volume ∧ ∫ (x : Config 24), ∑ i ∈ s, F i x * ψ x ^ 2 = ∑ i ∈ s, a i -/ exact ⟨integrable_finsetSum _ fun i _ => (p i).1, (integral_finsetSum _ fun i _ => (p i).1).trans (sum_congr rfl fun i _ => (p i).2)⟩
  have ww {A} (hA : A < 2) (i j) : Weight (wp A i j) := by
    have := (UU_ok hB hU hA).2
    --> this : Slow fun y => (UU A y)⁻¹
    refine Slow.weight (Slow.comp (A := fun x : Config 24 => ![x i, x j]) this (Tempered.pi fun k => ?_))
    --> k : Fin (Nat.succ 0).succ  ⊢ Tempered fun x => ![x i, x j] k
    fin_cases k <;> simp <;> fun_prop
  have ps {A} (hA : A < 2) : I _ (PS ψ fun y => (UU A y)⁻¹) := is univ fun i => is (Iio i) fun j => ia (iw (ww hA i j)) (iw (ww hA j i))
  --> ps : ∀ {A : ℕ}, A < 2 → I (fun x => ∑ i, ∑ i_1 < i, ((fun y => (UU A y)⁻¹) ![x i, x i_1] + (fun y => (UU A y)⁻¹) ![x i_1, x i])) (PS ψ fun y => (UU A y)⁻¹)
  have J := ia (ia (ia (ia (is univ fun i : Fin 24 => iw (F := fun x => vS (x i)) (by fun_prop)) (im (is (range rnk) fun k => iw (F := fun x => (∑ i, vF k (x i) - c k)^2) (Slow.weight (by have := (vF_r k).slow; fun_prop))))) (im (ps (A := 0) (by omega)))) (im (ps (A := 1) (by omega))))
    (iw (Weight.const (nuclearRepulsion nuclei - 12 * (∑ t ∈ Finset.range (nkk), kc t) - 276 * uc0 - lJ / 2 - 24 * ∑ o ∈ Finset.range (6), lpc o)))
  have K := J.2.ge.trans (integral_mono_ae J.1 (iw (Weight.molecule 12 nuclei)).1 (ae_distinct.mono fun x hx => mul_le_mul_of_nonneg_right (hc x hx) (sq_nonneg _)))
  --> K : ((((∑ i, ∫ (x : Config 24), vS (x i) * ψ x ^ 2) + 1 / 2 * ∑ i ∈ range rnk, ∫ (x : Config 24), (∑ i_1, vF i (x i_1) - c i) ^ 2 * ψ x ^ 2) + 1 / 2 * PS ψ fun y => (UU 0 y)⁻¹) + 1 / 2 * PS ψ fun y => (UU 1 y)⁻¹) + ∫ (x : Config 24), (nuclearRepulsion nuclei - 12 * ∑ t ∈ range nkk, kc t - 276 * uc0 - lJ / 2 - 24 * ∑ o ∈ range 6, lpc o) * ψ x ^ 2 ≤ ∫ (x : Config 24), (molecule 24 12 nuclei).potential x * ψ x ^ 2
  rw [integral_const_mul, S.n] at K
  --> K : ((((∑ i, ∫ (x : Config 24), vS (x i) * ψ x ^ 2) + 1 / 2 * ∑ i ∈ range rnk, ∫ (x : Config 24), (∑ i_1, vF i (x i_1) - c i) ^ 2 * ψ x ^ 2) + 1 / 2 * PS ψ fun y => (UU 0 y)⁻¹) + 1 / 2 * PS ψ fun y => (UU 1 y)⁻¹) + (nuclearRepulsion nuclei - 12 * ∑ t ∈ range nkk, kc t - 276 * uc0 - lJ / 2 - 24 * ∑ o ∈ range 6, lpc o) * 1 ≤ ∫ (x : Config 24), (molecule 24 12 nuclei).potential x * ψ x ^ 2
  have N : nuclearRepulsion nuclei = _ := (congrArg _ nuc_eq).trans nuclearRepulsion_nucleiOf
  --> N : nuclearRepulsion nuclei = ∑ a ∈ range 6, ∑ b ∈ range a, nuZ a * nuZ b / √(∑ k ∈ range 3, (nuX a k - nuX b k) ^ 2)
  rw [energy_eq (Weight.molecule _ _) T.trial, lowE]
  simp only [show ∀ i, (molecule 24 12 nuclei).mass i = 1 from fun _ => rfl, ← sum_div _ _ (2*1:ℝ)]
  --> ⊢ ∑ a ∈ range 6, ∑ b ∈ range a, nuZ a * nuZ b / √(∑ k ∈ range 3, (nuX a k - nuX b k) ^ 2) - 12 * ∑ t ∈ range nkk, kc t - 276 * uc0 - lJ / 2 - 24 * ∑ o ∈ range 6, lpc o - 24 * rEta - aC0 / 2 - aC1 / 2 - 2 * ∑ i ∈ range lfn, ∑ p ∈ range nb, lf i p * ∑ q ∈ range nb, lf i q * sM p q ≤ (∑ i, ∫ (x : Config 24), gradSqOf i ψ x) / (2 * 1) + ∫ (x : Fin 24 → Space), (molecule 24 12 nuclei).potential x * ψ x ^ 2
  linarith
end W
end
end

-- Module Up
def Up.Facts : Prop :=
  (((Numerics.«sO» (0 : ℕ)) = (0 : ℕ)) ∧ (((Numerics.«sO» Numerics.«ns») = Numerics.«nf») ∧ (∀ «s» : ℕ, «s» < Numerics.«ns» → (((Numerics.«sO» («s» + (1 : ℕ))) = ((Numerics.«sO» «s») + (Numerics.«sC» «s»))) ∧ (∀ «i» : ℕ, «i» < (Numerics.«sC» «s») → (((Numerics.«pS» … (the rest restates the numerics in Lean)
section
set_option maxHeartbeats 800000
noncomputable section
namespace W
open QM Finset Numerics
open Real (exp)
open QM.Gaussian QM.HermiteGaussian
theorem sE_pos (s) : 0 < sE s := lt_max_of_lt_right (by norm_num)
theorem pE2 (p q) : 0 < pE p + pE q := add_pos (sE_pos _) (sE_pos _)
def bf (p : ℕ) : Space → ℝ := gto (pE p) (Xn (sA (pS p))) fun k => pl p k
theorem bf_t (p) : Trial (bf p) := trial_gto (sE_pos _)
def eri (p q r s : ℕ) : ℝ := ∫ x, ∫ y, bf p x * bf q x * (bf r y * bf s y) / ‖x - y‖
theorem eri1 (p q r s) : eri q p r s = eri p q r s := by simp only [eri, mul_comm (bf q _)]
def HS (p q : ℕ) (F : ℕ → ℕ → ℕ → ℝ) : ℝ := ∑ t ∈ Finset.range (pl p 0+pl q 0+1), pH p q 0 t * ∑ u ∈ Finset.range (pl p 1+pl q 1+1), pH p q 1 u * ∑ v ∈ Finset.range (pl p 2+pl q 2+1), pH p q 2 v * F t u v
theorem HS_eq (p q F) : hermiteSum (pE p) (Xn (sA (pS p))) (fun k => pl p k) (pE q) (Xn (sA (pS q))) (fun k => pl q k) F = HS p q fun t u v => F ![t,u,v] := by
  simp only [hermiteSum, HS, pH, eco_eq (pE2 p q), Xn_ap, pX, Fin.val_zero, Fin.val_one, Fin.val_two]
def PC (p q : ℕ) : Space := productCentre (pE p) (Xn (sA (pS p))) (pE q) (Xn (sA (pS q)))
theorem PC_ap (p q) (k : Fin 3) : PC p q k = sP (pS p) (pS q) k := by simp only [PC, productCentre, Xn_ap, sP, pE]
def HC (w : ℝ) (X : ℕ → ℝ) (t u v : ℕ) : ℝ := ∑ i ∈ Finset.range (t+1), qm_gauss_coefficient t i (X 0) * ∑ j ∈ Finset.range (u+1), qm_gauss_coefficient u j (X 1) * ∑ k ∈ Finset.range (v+1), qm_gauss_coefficient v k (X 2) * ((-2*w)^(i+j+k) * boys (i+j+k) (w * (X 0^2 + X 1^2 + X 2^2)))
def qw (a b c d : ℕ) : ℝ := (sE a+sE b)*(sE c+sE d)/(sE a+sE b+(sE c+sE d))
def qp (a b c d : ℕ) : ℝ := 2*Real.pi^2*√(Real.pi/(sE a+sE b+(sE c+sE d)))/((sE a+sE b)*(sE c+sE d))
def E6 (p q r s : ℕ) (R : ℕ → ℕ → ℕ → ℝ) : ℝ := ∑ u ∈ Finset.range (pl p 1+pl q 1+1), ∑ y ∈ Finset.range (pl r 1+pl s 1+1), pH p q 1 u * pG r s 1 y * ∑ t ∈ Finset.range (pl p 0+pl q 0+1), ∑ x ∈ Finset.range (pl r 0+pl s 0+1), pH p q 0 t * pG r s 0 x * ∑ v ∈ Finset.range (pl p 2+pl q 2+1), pH p q 2 v * ∑ k ∈ Finset.range (pl r 2+pl s 2+1), pG r s 2 k * R (t+x) (u+y) (v+k)
theorem eri_eq (p q r s) : eri p q r s = qp (pS p) (pS q) (pS r) (pS s) * E6 p q r s (HC (qw (pS p) (pS q) (pS r) (pS s)) fun k => sP (pS p) (pS q) k - sP (pS r) (pS s) k) := by
  unfold eri bf; rw [gto_repulsion (pE2 p q) (pE2 r s)]
  refine congrArg (qp (pS p) (pS q) (pS r) (pS s) * ·) ?_
  have k (t u v x y z : ℕ) : hermiteCoulomb 0 ((pE p+pE q)*(pE r+pE s)/(pE p+pE q+(pE r+pE s))) (![t,u,v] + ![x,y,z]) (PC p q - PC r s) = HC (qw (pS p) (pS q) (pS r) (pS s)) (fun k => sP (pS p) (pS q) k - sP (pS r) (pS s) k) (t+x) (u+y) (v+z) := by
    simp only [hermiteCoulomb_eq_sum, HC, PiLp.sub_apply, PC_ap, Pi.add_apply, Matrix.cons_val, zero_add, qw, pE, Fin.val_zero, Fin.val_one, Fin.val_two]
  simp only [HS_eq, ← PC.eq_1, k]
  --> ⊢ (HS p q fun t u v => HS r s fun t_1 u_1 v_1 => (-1) ^ (![t_1, u_1, v_1] 0 + ![t_1, u_1, v_1] 1 + ![t_1, u_1, v_1] 2) * HC (qw (pS p) (pS q) (pS r) (pS s)) (fun k => …) (t + t_1) (u + u_1) (v + v_1)) = E6 p q r s (HC (qw (pS p) (pS q) (pS r) (pS s)) fun k => sP (pS p) (pS q) k - sP (pS r) (pS s) k)
  simp only [HS, E6, pG, Matrix.cons_val, pow_add]; sums
theorem gc0 {t n : ℕ} (h : t ≠ 2*n) : qm_gauss_coefficient t n 0 = 0 := by
  by_cases c : 2*n < t
  · exact coefficient_eq_zero (.inr c) _
  · rw [gc_pow, zero_pow (by omega), mul_zero]
theorem gc_rev (t : ℕ) (x : ℝ) (f : ℕ → ℝ) : ∑ i ∈ Finset.range (t+1), qm_gauss_coefficient t i x * f i = ∑ k ∈ Finset.range (t/2+1), gcx t (t-k) x * f (t-k) := by
  rw [← sum_range_reflect]; simp only [gcx_eq, Nat.add_sub_cancel]
  --> ⊢ ∑ x_1 ∈ range (t + 1), qm_gauss_coefficient t (t - x_1) x * f (t - x_1) = ∑ x_1 ∈ range (t / 2 + 1), qm_gauss_coefficient t (t - x_1) x * f (t - x_1)
  refine (sum_subset (range_mono (by omega)) fun k a b => ?_).symm
  --> k : ℕ;  a : k ∈ range (t + 1);  b : k ∉ range (t / 2 + 1)
  --> ⊢ qm_gauss_coefficient t (t - k) x * f (t - k) = 0
  rw [mem_range] at a b; /-> a : k < t + 1;  b : ¬k < t / 2 + 1 -/ rw [coefficient_eq_zero (by omega), zero_mul]
theorem pH0 {p q k t} (a : pX p k = 0) (b : pX q k = 0) (o : (pl p k+pl q k+t)%2 ≠ 0) : pH p q k t = 0 := by
  simp [pH, eco_eq (pE2 p q), a, b, qm_product, exp_odd _ _ _ t (Nat.mod_two_ne_zero.1 o)]
theorem pHG {p q r s k t x} (a : pX p k = 0) (b : pX q k = 0) (c : pX r k = 0) (d : pX s k = 0) (o : (pl p k+pl q k+pl r k+pl s k)%2 = 1) (e : (t+x)%2 = 0) : pH p q k t * pG r s k x = 0 := by
  by_cases z : (pl p k+pl q k+t)%2 = 0
  --> z : (pl p k + pl q k + t) % 2 = 0
  · rw [pG, pH0 c d (by omega)]; /-> ⊢ pH p q k t * ((-1) ^ x * 0) = 0 -/ simp
  --> z : ¬(pl p k + pl q k + t) % 2 = 0
  · rw [pH0 a b z, zero_mul]
def xd (x p q r s : ℕ) : ℝ := ∑ k ∈ Finset.range (xn x), xk x p q k * xk (x+1) r s k
theorem xd_le (h : Up.Facts) {x p q r s} (hx : x = 0 ∨ x = 2) (hp : p < nf) (hq : q < nf) (hr : r < nf) (hs : s < nf) (I : ℝ) : I * xd x p q r s ≤ I * xD x p q r s + |I| * xF x p q r s := by
  obtain ⟨a0, a⟩ := h.2.2.1 p hp x (by omega) q hq
  --> a0 : 0 ≤ xS x p q
  --> a : ∀ k < 288, |xk x p q k - xS x p q * (↑(xN x p q k) - 67108864)| ≤ 0.51 * xS x p q
  obtain ⟨b0, b⟩ := h.2.2.1 r hr (x+1) (by omega) s hs
  --> b0 : 0 ≤ xS (x + 1) r s
  --> b : ∀ k < 288, |xk (x + 1) r s k - xS (x + 1) r s * (↑(xN (x + 1) r s k) - 67108864)| ≤ 0.51 * xS (x + 1) r s
  have n : xn (x+1) = xn x ∧ xn x ≤ 288 := by rcases hx with rfl | rfl <;> simp [xn]
  rw [← sub_le_iff_le_add', ← mul_sub]; refine (le_abs_self _).trans ?_
  --> ⊢ |I * (xd x p q r s - xD x p q r s)| ≤ |I| * xF x p q r s
  rw [abs_mul]; refine mul_le_mul_of_nonneg_left ?_ (abs_nonneg _)
  --> ⊢ |xd x p q r s - xD x p q r s| ≤ xF x p q r s
  have e : xD x p q r s = ∑ k ∈ Finset.range (xn x), (xS x p q * (xN x p q k - 67108864)) * (xS (x+1) r s * (xN (x+1) r s k - 67108864)) := by
    have pk : ∑ k ∈ Finset.range (xn x/2), xm (xP (((x*nf+p)*nf+q)*144+k)) (xP ((((x+1)*nf+r)*nf+s)*144+k)) = ∑ k ∈ Finset.range (xn x), xN x p q k * xN (x+1) r s k := by
      have := sum_range_div_mod (xn x/2) 2 fun k σ => xN x p q (2*k+σ) * xN (x+1) r s (2*k+σ)
      --> this : ∑ p_1 ∈ range (xn x / 2 * 2), xN x p q (2 * (p_1 / 2) + p_1 % 2) * xN (x + 1) r s (2 * (p_1 / 2) + p_1 % 2) = ∑ i ∈ range (xn x / 2), ∑ j ∈ range 2, xN x p q (2 * i + j) * xN (x + 1) r s (2 * i + j)
      simp only [Nat.div_add_mod, show xn x/2*2 = xn x by unfold xn; split <;> rfl] at this
      --> this : ∑ x_1 ∈ range (xn x), xN x p q x_1 * xN (x + 1) r s x_1 = …
      rw [this]; refine sum_congr rfl fun k hk => ?_
      --> k : ℕ;  hk : k ∈ range (xn x / 2)
      --> ⊢ … = ∑ j ∈ range 2, xN x p q (2 * k + j) * xN (x + 1) r s (2 * k + j)
      have k1 : k < 144 := by have := mem_range.1 hk; have := n.2; /-> this✝ : k < xn x / 2;  this : xn x ≤ 288 -/ omega
      simp only [xm, h.2.2.2.1 p hp x (by omega) q hq k k1, h.2.2.2.1 r hr (x+1) (by omega) s hs k k1, sum_range_succ, sum_range_zero, zero_add, add_zero]
    simp only [xD]
    --> ⊢ xS x p q * xS (x + 1) r s * (↑(∑ k ∈ range (xn x / 2), xm (xP (((x * nf + p) * nf + q) * 144 + k)) (xP ((((x + 1) * nf + r) * nf + s) * 144 + k)) + xn x * 4503599627370496) - ↑(67108864 * (xT x p q + xT (x + 1) r s))) = …
    rw [pk, xT, xT, n.1, show xn x * 4503599627370496 = ∑ k ∈ Finset.range (xn x), 4503599627370496 by simp]
    --> ⊢ xS x p q * xS (x + 1) r s * (↑(∑ k ∈ range (xn x), xN x p q k * xN (x + 1) r s k + ∑ k ∈ range (xn x), 4503599627370496) - ↑(67108864 * (∑ k ∈ range (xn x), xN x p q k + ∑ k ∈ range (xn x), xN (x + 1) r s k))) = …
    push_cast; simp only [mul_sum, ← sum_add_distrib, ← sum_sub_distrib]; /-> ⊢ ∑ i ∈ range (xn x), xS x p q * xS (x + 1) r s * (↑(xN x p q i) * ↑(xN (x + 1) r s i) + 4503599627370496 - 67108864 * (↑(xN x p q i) + ↑(xN (x + 1) r s i))) = … -/ sums
  rw [e, xd, ← sum_sub_distrib]; simp only [xF, xE, n.1, mul_sum, sum_mul, ← sum_add_distrib]
  --> ⊢ |∑ x_1 ∈ range (xn x), (xk x p q x_1 * xk (x + 1) r s x_1 - xS x p q * (↑(xN x p q x_1) - 67108864) * (xS (x + 1) r s * (↑(xN (x + 1) r s x_1) - 67108864)))| ≤ ∑ x_1 ∈ range (xn x), (xS x p q * (0.51 * (|xk (x + 1) r s x_1| + xS (x + 1) r s)) + 0.51 * (|xk x p q x_1| + xS x p q) * xS (x + 1) r s)
  refine (abs_sum_le_sum_abs _ _).trans (slr fun k hk => ?_)
  --> k : ℕ;  hk : k < xn x
  --> ⊢ |xk x p q k * xk (x + 1) r s k - xS x p q * (↑(xN x p q k) - 67108864) * (xS (x + 1) r s * (↑(xN (x + 1) r s k) - 67108864))| ≤ xS x p q * (0.51 * (|xk (x + 1) r s k| + xS (x + 1) r s)) + 0.51 * (|xk x p q k| + xS x p q) * xS (x + 1) r s
  have a := a k (by omega); have b := b k (by omega)
  --> a : |xk x p q k - xS x p q * (↑(xN x p q k) - 67108864)| ≤ 0.51 * xS x p q
  --> b : |xk (x + 1) r s k - xS (x + 1) r s * (↑(xN (x + 1) r s k) - 67108864)| ≤ 0.51 * xS (x + 1) r s
  generalize xS x p q * (xN x p q k - 67108864) = u' at a ⊢
  --> u' : ℝ;  a : |xk x p q k - u'| ≤ 0.51 * xS x p q  ⊢ |xk x p q k * xk (x + 1) r s k - u' * …| ≤ …
  generalize xS (x+1) r s * (xN (x+1) r s k - 67108864) = v' at b ⊢
  --> v' : ℝ;  b : |xk (x + 1) r s k - v'| ≤ 0.51 * xS (x + 1) r s
  --> ⊢ |xk x p q k * xk (x + 1) r s k - u' * v'| ≤ …
  generalize xk x p q k = u at a ⊢; generalize xk (x+1) r s k = v at b ⊢
  --> u : ℝ;  a : |u - u'| ≤ 0.51 * xS x p q;  v : ℝ;  b : |v - v'| ≤ 0.51 * xS (x + 1) r s
  --> ⊢ |u * v - u' * v'| ≤ xS x p q * (0.51 * (|v| + xS (x + 1) r s)) + 0.51 * (|u| + xS x p q) * xS (x + 1) r s
  rw [show u*v - u'*v' = (u-u')*v + u*(v-v') + -((u-u')*(v-v')) by ring]
  --> ⊢ |(u - u') * v + u * (v - v') + -((u - u') * (v - v'))| ≤ …
  refine (abs_add_three _ _ _).trans ?_
  --> ⊢ |(u - u') * v| + |u * (v - v')| + |(-((u - u') * (v - v')))| ≤ …
  simp only [abs_neg, abs_mul]
  --> ⊢ |u - u'| * |v| + |u| * |v - v'| + |u - u'| * |v - v'| ≤ …
  linarith [mul_le_mul_of_nonneg_right a (abs_nonneg v), mul_le_mul_of_nonneg_right b (abs_nonneg u), mul_le_mul a b (abs_nonneg _) (by positivity), mul_nonneg a0 b0]
def GS (p q r s : ℕ) : ℝ := xH p q r s + 2*(xd 0 p r q s + xd 0 q r p s + xd 0 p s q r + xd 0 q s p r) + xd 2 p q r s + xd 2 r s p q
theorem GS_le (h : Up.Facts) {p q r s} (hp : p < nf) (hq : q < nf) (hr : r < nf) (hs : s < nf) (I : ℝ) : I * GS p q r s ≤ xV p q r s I := by
  unfold GS xV
  --> ⊢ I * (xH p q r s + 2 * (xd 0 p r q s + xd 0 q r p s + xd 0 p s q r + xd 0 q s p r) + xd 2 p q r s + xd 2 r s p q) ≤ I * (xH p q r s + 2 * (xD 0 p r q s + xD 0 q r p s + xD 0 p s q r + xD 0 q s p r) + xD 2 p q r s + xD 2 r s p q) + |I| * (2 * (xF 0 p r q s + xF 0 q r p s + xF 0 p s q r + xF 0 q s p r) + xF 2 p q r s + xF 2 r s p q)
  linarith [xd_le h (.inl rfl) hp hr hq hs I, xd_le h (.inl rfl) hq hr hp hs I, xd_le h (.inl rfl) hp hs hq hr I, xd_le h (.inl rfl) hq hs hp hr I, xd_le h (.inr rfl) hp hq hr hs I, xd_le h (.inr rfl) hr hs hp hq I]
theorem sh_lt (h : Up.Facts) {a i} (ha : a < ns) (hi : i < sC a) : sO a + i < nf := by
  have k (n) (l : a+1 ≤ n) (u : n ≤ ns) : sO a + i < sO n := by
    induction n, l using Nat.le_induction with
    --> u : a + 1 ≤ ns  ⊢ sO a + i < sO (a + 1)
    | base => rw [(h.1.2.2 a ha).1]; /-> ⊢ sO a + i < sO a + sC a -/ omega
    --> ih : n ≤ ns → sO a + i < sO n;  u : n + 1 ≤ ns  ⊢ sO a + i < sO (n + 1)
    | succ n _ ih => rw [(h.1.2.2 n u).1]; /-> ⊢ sO a + i < sO n + sC n -/ omega
  exact h.1.2.1 ▸ k ns ha le_rfl
def Q4 (a b c d : ℕ) (F : ℕ → ℕ → ℕ → ℕ → ℝ) : ℝ := ∑ i ∈ Finset.range (sC a), ∑ j ∈ Finset.range (sC b), ∑ k ∈ Finset.range (sC c), ∑ l ∈ Finset.range (sC d), F (sO a+i) (sO b+j) (sO c+k) (sO d+l)
theorem quart_ge (h : Up.Facts) {a b c d} (ha : a < ns) (hb : b < ns) (hc : c < ns) (hd : d < ns) : Q4 a b c d (fun p q r s => eri p q r s * GS p q r s) ≤ quart a b c d := by
  have P : 0 ≤ qp a b c d := by have := sE_pos a; have := sE_pos b; have := sE_pos c; have := sE_pos d; unfold qp; /-> this✝² : 0 < sE a;  this✝¹ : 0 < sE b;  this✝ : 0 < sE c;  this : 0 < sE d  ⊢ 0 ≤ 2 * Real.pi ^ 2 * √(Real.pi / (sE a + sE b + (sE c + sE d))) / ((sE a + sE b) * (sE c + sE d)) -/ positivity
  unfold quart; extract_lets L w X z e top B G R1 R I one
  --> L : ℕ;  w : ℝ;  X : ℕ → ℝ;  z e top : ℝ;  B : ℕ → ℝ;  G : ℕ → ℕ → ℕ → ℝ;  R1 : ℕ → ℕ → ℝ
  --> R : ℕ → ℕ → ℕ → ℝ;  I one : ℕ → ℕ → ℕ → ℕ → ℝ
  --> ⊢ … ≤ 2 * Real.pi ^ 2 * √(Real.pi / (sE a + sE b + (sE c + sE d))) / ((sE a + sE b) * (sE c + sE d)) * ∑ i ∈ range (sC a), ∑ j ∈ range (sC b), ∑ k ∈ range (sC c), ∑ l ∈ range (sC d), one (sO a + i) (sO b + j) (sO c + k) (sO d + l)
  change _ ≤ qp a b c d * _
  --> ⊢ … ≤ qp a b c d * …
  simp only [mul_sum _ _ (qp a b c d)]
  --> ⊢ … ≤ ∑ x ∈ range (sC a), ∑ x_1 ∈ range (sC b), ∑ x_2 ∈ range (sC c), ∑ i ∈ range (sC d), qp a b c d * one (sO a + x) (sO b + x_1) (sO c + x_2) (sO d + i)
  refine slr fun i hi => slr fun j hj => slr fun k hk => slr fun l hl => ?_
  --> i : ℕ;  hi : i < sC a;  j : ℕ;  hj : j < sC b;  k : ℕ;  hk : k < sC c;  l : ℕ;  hl : l < sC d
  --> ⊢ (fun p q r s => eri p q r s * GS p q r s) (sO a + i) (sO b + j) (sO c + k) (sO d + l) ≤ qp a b c d * one (sO a + i) (sO b + j) (sO c + k) (sO d + l)
  have V := GS_le h (sh_lt h ha hi) (sh_lt h hb hj) (sh_lt h hc hk) (sh_lt h hd hl)
  --> V : ∀ (I : ℝ), I * GS (sO a + i) (sO b + j) (sO c + k) (sO d + l) ≤ xV (sO a + i) (sO b + j) (sO c + k) (sO d + l) I
  obtain ⟨p1, p2⟩ := (h.1.2.2 a ha).2 i hi; obtain ⟨q1, q2⟩ := (h.1.2.2 b hb).2 j hj
  --> p1 : pS (sO a + i) = a;  p2 : pl (sO a + i) 0 + pl (sO a + i) 1 + pl (sO a + i) 2 = sD a
  --> q1 : pS (sO b + j) = b;  q2 : pl (sO b + j) 0 + pl (sO b + j) 1 + pl (sO b + j) 2 = sD b
  obtain ⟨r1, r2⟩ := (h.1.2.2 c hc).2 k hk; obtain ⟨s1, s2⟩ := (h.1.2.2 d hd).2 l hl
  --> r1 : pS (sO c + k) = c;  r2 : pl (sO c + k) 0 + pl (sO c + k) 1 + pl (sO c + k) 2 = sD c
  --> s1 : pS (sO d + l) = d;  s2 : pl (sO d + l) 0 + pl (sO d + l) 1 + pl (sO d + l) 2 = sD d
  generalize sO a+i = p at *; generalize sO b+j = q at *; generalize sO c+k = r at *; generalize sO d+l = s at *
  --> p : ℕ;  p1 : pS p = a;  p2 : pl p 0 + pl p 1 + pl p 2 = sD a;  q : ℕ;  q1 : pS q = b
  --> q2 : pl q 0 + pl q 1 + pl q 2 = sD b;  r : ℕ;  r1 : pS r = c;  r2 : pl r 0 + pl r 1 + pl r 2 = sD c
  --> s : ℕ;  s1 : pS s = d;  s2 : pl s 0 + pl s 1 + pl s 2 = sD d
  --> V : ∀ (I : ℝ), I * GS p q r s ≤ xV p q r s I
  --> ⊢ (fun p q r s => eri p q r s * GS p q r s) p q r s ≤ qp a b c d * one p q r s
  beta_reduce; rw [eri_eq, p1, q1, r1, s1, mul_assoc]
  --> ⊢ qp a b c d * (E6 p q r s (HC (qw a b c d) fun k => sP a b k - sP c d k) * GS p q r s) ≤ qp a b c d * one p q r s
  refine mul_le_mul_of_nonneg_left (show E6 p q r s (HC w X) * _ ≤ _ from ?_) P
  --> ⊢ E6 p q r s (HC w X) * GS p q r s ≤ one p q r s
  have X1 : X 1 = 0 := by simp [X, sP, nuX]
  have y0 (p) : pX p 1 = 0 := rfl
  have oy (t u v) (o : u%2 ≠ 0) : HC w X t u v = 0 := szr fun _ _ => mul_eq_zero_of_right _ (szr fun j _ => by rw [X1, gc0 (by omega), zero_mul])
  simp only [one]; split <;> rename_i o
  --> o : (pl p 1 + pl q 1 + pl r 1 + pl s 1) % 2 = 1 ∨ sA a < 2 ∧ sA b < 2 ∧ sA c < 2 ∧ sA d < 2 ∧ (pl p 0 + pl q 0 + pl r 0 + pl s 0) % 2 = 1
  --> ⊢ E6 p q r s (HC w X) * GS p q r s ≤ 0
  · refine (mul_eq_zero_of_left (szr fun u _ => szr fun y _ => ?_) _).le
    --> u : ℕ;  x✝¹ : u < pl p 1 + pl q 1 + 1;  y : ℕ;  x✝ : y < pl r 1 + pl s 1 + 1
    --> ⊢ pH p q 1 u * pG r s 1 y * ∑ t ∈ range (pl p 0 + pl q 0 + 1), ∑ x ∈ range (pl r 0 + pl s 0 + 1), pH p q 0 t * pG r s 0 x * ∑ v ∈ range (pl p 2 + pl q 2 + 1), pH p q 2 v * ∑ k ∈ range (pl r 2 + pl s 2 + 1), pG r s 2 k * HC w X (t + x) (u + y) (v + k) = 0
    rcases o with o | ⟨o1, o2, o3, o4, o⟩
    --> o : (pl p 1 + pl q 1 + pl r 1 + pl s 1) % 2 = 1
    · by_cases e : (u+y)%2 = 0
      --> e : (u + y) % 2 = 0
      · rw [pHG (y0 p) (y0 q) (y0 r) (y0 s) o e, zero_mul]
      --> e : ¬(u + y) % 2 = 0
      · simp only [oy _ _ _ e, mul_zero, sum_const_zero]
    --> o1 : sA a < 2;  o2 : sA b < 2;  o3 : sA c < 2;  o4 : sA d < 2
    --> o : (pl p 0 + pl q 0 + pl r 0 + pl s 0) % 2 = 1
    have x0 {n} (h : n < 2) : nuX n 0 = 0 := by interval_cases n <;> rfl
    have X0 : X 0 = 0 := by simp [X, sP, x0 o1, x0 o2, x0 o3, x0 o4]
    refine mul_eq_zero_of_right _ (szr fun t _ => szr fun x _ => ?_)
    --> t : ℕ;  x✝¹ : t < pl p 0 + pl q 0 + 1;  x : ℕ;  x✝ : x < pl r 0 + pl s 0 + 1
    by_cases e : (t+x)%2 = 0
    --> e : (t + x) % 2 = 0
    · rw [pHG (by rw [pX, p1, x0 o1]) (by rw [pX, q1, x0 o2]) (by rw [pX, r1, x0 o3]) (by rw [pX, s1, x0 o4]) o e, zero_mul]
    --> e : ¬(t + x) % 2 = 0
    · have this (u v) : HC w X (t+x) u v = 0 := szr fun j _ => by rw [X0, gc0 (by omega), zero_mul]
      simp only [this, mul_zero, sum_const_zero]
  --> o : ¬((pl p 1 + pl q 1 + pl r 1 + pl s 1) % 2 = 1 ∨ sA a < 2 ∧ sA b < 2 ∧ sA c < 2 ∧ sA d < 2 ∧ (pl p 0 + pl q 0 + pl r 0 + pl s 0) % 2 = 1)
  --> ⊢ E6 p q r s (HC w X) * GS p q r s ≤ xV p q r s (I p q r s)
  clear o
  refine (V _).trans_eq (congrArg (xV p q r s) ?_)
  --> ⊢ E6 p q r s (HC w X) = I p q r s
  simp only [E6, I]
  refine scr fun u hu => scr fun y hy => ?_
  --> u : ℕ;  hu : u < pl p 1 + pl q 1 + 1;  y : ℕ;  hy : y < pl r 1 + pl s 1 + 1  ⊢ (long)
  by_cases e1 : (u+y)%2 = 0; swap; /-> e1 : ¬(u + y) % 2 = 0  ⊢ (long) -/ simp only [oy _ _ _ e1, mul_zero, sum_const_zero, e1, false_and, if_false]
  --> e1 : (u + y) % 2 = 0  ⊢ (long)
  by_cases e2 : (pl p 1+pl q 1+u)%2 = 0; swap; /-> e2 : ¬(pl p 1 + pl q 1 + u) % 2 = 0  ⊢ (long) -/ simp only [pH0 (y0 p) (y0 q) e2, zero_mul, ite_self]
  --> e2 : (pl p 1 + pl q 1 + u) % 2 = 0  ⊢ (long)
  rw [if_pos ⟨e1, e2⟩]
  refine congrArg _ (scr fun t ht => scr fun x hx => congrArg _ (scr fun v hv => congrArg _ (scr fun z' hz => congrArg _ ?_)))
  --> t : ℕ;  ht : t < pl p 0 + pl q 0 + 1;  x : ℕ;  hx : x < pl r 0 + pl s 0 + 1;  v : ℕ
  --> hv : v < pl p 2 + pl q 2 + 1;  z' : ℕ;  hz : z' < pl r 2 + pl s 2 + 1
  --> ⊢ HC w X (t + x) (u + y) (v + z') = R (t + x) ((u + y) / 2) (v + z')
  have K (t u v) (le : t+2*u+v ≤ L) : HC w X t (2*u) v = R t u v := by
    simp only [R, if_pos le]; rw [HC, gc_rev, mul_sum]
    --> ⊢ ∑ k ∈ range (t / 2 + 1), gcx t (t - k) (X 0) * ∑ j ∈ range (2 * u + 1), qm_gauss_coefficient (2 * u) j (X 1) * ∑ k_1 ∈ range (v + 1), qm_gauss_coefficient v k_1 (X 2) * ((-2 * w) ^ (t - k + j + k_1) * boys (t - k + j + k_1) (w * (X 0 ^ 2 + X 1 ^ 2 + X 2 ^ 2))) = ∑ i ∈ range (t / 2 + 1), G 1 (2 * u) u * (G 0 t i * R1 (t - i + u) v)
    refine scr fun k _ => ?_
    --> hk : k✝ < sC c;  x✝ : k < t / 2 + 1  ⊢ … = G 1 (2 * u) u * (G 0 t k * R1 (t - k + u) v)
    rw [sum_eq_single_of_mem u (mem_range.2 (by omega)) fun j _ n => by rw [X1, gc0 (by omega), zero_mul], mul_left_comm]
    --> ⊢ qm_gauss_coefficient (2 * u) u (X 1) * (gcx t (t - k) (X 0) * ∑ k_1 ∈ range (v + 1), qm_gauss_coefficient v k_1 (X 2) * ((-2 * w) ^ (t - k + u + k_1) * boys (t - k + u + k_1) (w * (X 0 ^ 2 + X 1 ^ 2 + X 2 ^ 2)))) = …
    simp only [G, R1]; rw [if_pos (by omega), show 2*u-u = u by omega, gcx_eq (2*u), gc_rev]
    --> ⊢ … * (gcx t (t - k) (X 0) * ∑ k_1 ∈ range (v / 2 + 1), gcx v (v - k_1) (X 2) * ((-2 * w) ^ (t - k + u + (v - k_1)) * boys (t - k + u + (v - k_1)) (w * (X 0 ^ 2 + X 1 ^ 2 + X 2 ^ 2)))) = qm_gauss_coefficient (2 * u) u (X 1) * (gcx t (t - k) (X 0) * ∑ x ∈ range (v / 2 + 1), gcx v (v - x) (X 2) * B (t - k + u + (v - x)))
    refine congrArg _ (congrArg _ (scr fun m _ => ?_))
    --> m : ℕ;  x✝ : m < v / 2 + 1
    --> ⊢ gcx v (v - m) (X 2) * ((-2 * w) ^ (t - k + u + (v - m)) * boys (t - k + u + (v - m)) (w * (X 0 ^ 2 + X 1 ^ 2 + X 2 ^ 2))) = gcx v (v - m) (X 2) * B (t - k + u + (v - m))
    simp only [B, e, top]; /-> ⊢ … = gcx v (v - m) (X 2) * ((-2 * w) ^ (t - k + u + (v - m)) * qm_boys_down (t - k + u + (v - m)) (L - (t - k + u + (v - m))) z (exp (-z)) (boys L z)) -/ rw [boys_down (L := L) (by omega)]
  rw [← K _ _ _ (by simp only [L]; omega), show 2*((u+y)/2) = u+y by omega]
def Z4 (F : ℕ → ℕ → ℕ → ℕ → ℝ) : ℝ := ∑ p ∈ Finset.range (nf), ∑ q ∈ Finset.range (nf), ∑ r ∈ Finset.range (nf), ∑ s ∈ Finset.range (nf), F p q r s
theorem total_le (h : Up.Facts) {F : ℕ → ℕ → ℕ → ℕ → ℝ} (hF : F = fun p q r s => eri p q r s * GS p q r s) (s1 : ∀ p q r s, F q p r s = F p q r s) (s2 : ∀ p q r s, F r s p q = F p q r s) :
    Z4 F ≤ ∑ a ∈ Finset.range (ns), ∑ c ∈ Finset.range (a+1), (if a = c then 1 else 2) * xQ a c := by
  have bs (F : ℕ → ℝ) : ∑ p ∈ Finset.range (nf), F p = ∑ a ∈ Finset.range (ns), ∑ m ∈ Finset.range (sC a), F (sO a+m) := by
    have k (n) (hn : n ≤ ns) : ∑ p ∈ Finset.range (sO n), F p = ∑ a ∈ Finset.range (n), ∑ m ∈ Finset.range (sC a), F (sO a+m) := by
      induction n with
      --> hn : 0 ≤ ns  ⊢ ∑ p ∈ range (sO 0), F p = ∑ a ∈ range 0, ∑ m ∈ range (sC a), F (sO a + m)
      | zero => simp [h.1.1]
      --> ih : n ≤ ns → ∑ p ∈ range (sO n), F p = ∑ a ∈ range n, ∑ m ∈ range (sC a), F (sO a + m)
      --> hn : n + 1 ≤ ns
      --> ⊢ ∑ p ∈ range (sO (n + 1)), F p = ∑ a ∈ range (n + 1), ∑ m ∈ range (sC a), F (sO a + m)
      | succ n ih => rw [(h.1.2.2 n hn).1, sum_range_add, ih (by omega), sum_range_succ _ n]
    rw [← h.1.2.1, k _ le_rfl]
  have t1 (a b c d) : Q4 a b c d F = Q4 b a c d F := by simp only [Q4, s1 (sO a+_) (sO b+_)]; /-> ⊢ ∑ i ∈ range (sC a), ∑ j ∈ range (sC b), ∑ k ∈ range (sC c), ∑ l ∈ range (sC d), F (sO a + i) (sO b + j) (sO c + k) (sO d + l) = ∑ x ∈ range (sC b), ∑ x_1 ∈ range (sC a), ∑ x_2 ∈ range (sC c), ∑ x_3 ∈ range (sC d), F (sO a + x_1) (sO b + x) (sO c + x_2) (sO d + x_3) -/ sums
  have t2 (a b c d) : Q4 a b c d F = Q4 c d a b F := by simp only [Q4, s2 (sO a+_) (sO b+_)]; /-> ⊢ ∑ i ∈ range (sC a), ∑ j ∈ range (sC b), ∑ k ∈ range (sC c), ∑ l ∈ range (sC d), F (sO a + i) (sO b + j) (sO c + k) (sO d + l) = ∑ x ∈ range (sC c), ∑ x_1 ∈ range (sC d), ∑ x_2 ∈ range (sC a), ∑ x_3 ∈ range (sC b), F (sO a + x_2) (sO b + x_3) (sO c + x) (sO d + x_1) -/ sums
  have t3 (a b c d) : Q4 a b c d F = Q4 a b d c F := by rw [t2, t1, t2]
  have e : Z4 F = ∑ a ∈ Finset.range (ns), ∑ c ∈ Finset.range (ns), ∑ b ∈ Finset.range (a+1), (if a = b then 1 else 2) * ∑ d ∈ Finset.range (c+1), (if c = d then 1 else 2) * Q4 a b c d F := by
    rw [show Z4 F = ∑ a ∈ Finset.range (ns), ∑ b ∈ Finset.range (ns), ∑ c ∈ Finset.range (ns), ∑ d ∈ Finset.range (ns), Q4 a b c d F by simp only [Z4, Q4, bs]; sums, tri_sum ns (fun a b => ∑ c ∈ Finset.range (ns), ∑ d ∈ Finset.range (ns), Q4 a b c d F) fun a b => scr fun _ _ => scr fun _ _ => t1 ..]
    --> ⊢ ∑ i ∈ range ns, ∑ j ∈ range (i + 1), (if i = j then 1 else 2) * ∑ c ∈ range ns, ∑ d ∈ range ns, Q4 i j c d F = …
    simp only [fun a b => tri_sum ns _ (t3 a b)]; /-> ⊢ ∑ x ∈ range ns, ∑ x_1 ∈ range (x + 1), (if x = x_1 then 1 else 2) * ∑ i ∈ range ns, ∑ j ∈ range (i + 1), (if i = j then 1 else 2) * Q4 x x_1 i j F = … -/ sums
  rw [e, tri_sum _ _ fun a c => by
    --> a c : ℕ
    --> ⊢ ∑ b ∈ range (a + 1), (if a = b then 1 else 2) * ∑ d ∈ range (c + 1), (if c = d then 1 else 2) * Q4 a b c d F = ∑ b ∈ range (c + 1), (if c = b then 1 else 2) * ∑ d ∈ range (a + 1), (if a = d then 1 else 2) * Q4 c b a d F
    conv_lhs => enter [2, b, 2, 2, d]; rw [t2]
    --> ⊢ ∑ b ∈ range (a + 1), (if a = b then 1 else 2) * ∑ d ∈ range (c + 1), (if c = d then 1 else 2) * Q4 c d a b F = …
    sums]
  --> ⊢ ∑ i ∈ range ns, ∑ j ∈ range (i + 1), (if i = j then 1 else 2) * ∑ b ∈ range (i + 1), (if i = b then 1 else 2) * ∑ d ∈ range (j + 1), (if j = d then 1 else 2) * Q4 i b j d F ≤ …
  refine slr fun a ha => slr fun c hc => ?_
  --> a : ℕ;  ha : a < ns;  c : ℕ;  hc : c < a + 1
  --> ⊢ (if a = c then 1 else 2) * ∑ b ∈ range (a + 1), (if a = b then 1 else 2) * ∑ d ∈ range (c + 1), (if c = d then 1 else 2) * Q4 a b c d F ≤ (if a = c then 1 else 2) * xQ a c
  rw [xQ, if_pos (show c ≤ a by omega), hF]
  --> ⊢ ((if a = c then 1 else 2) * ∑ b ∈ range (a + 1), (if a = b then 1 else 2) * ∑ d ∈ range (c + 1), (if c = d then 1 else 2) * Q4 a b c d fun p q r s => eri p q r s * GS p q r s) ≤ (if a = c then 1 else 2) * ∑ b ∈ range (a + 1), (if a = b then 1 else 2) * ∑ d ∈ range (c + 1), (if c = d then 1 else 2) * quart a b c d
  exact mul_le_mul_of_nonneg_left (slr fun b hb => mul_le_mul_of_nonneg_left (slr fun d hd => mul_le_mul_of_nonneg_left (quart_ge h ha (by omega) (by omega) (by omega)) (by positivity)) (by positivity)) (by positivity)
theorem eri2 (p q r s) : eri r s p q = eri p q r s :=
  (posKernel_coulomb (u := fun (a : ℕ × ℕ) x => bf a.1 x * bf a.2 x) fun _ => (bf_t _).rapid.mul_slow (bf_t _).slow).symm (r, s) (p, q)
theorem mt_s (i j a b) : Numerics.mt j i b a = Numerics.mt i j a b := by simp only [Numerics.mt, add_comm]
theorem mw_s (i j a b) : mw j i b a = mw i j a b := by simp only [mw, mt_s i j]
theorem symr {n} {f g : ℕ → ℕ → ℝ} (h : ∀ x y, f x y + f y x = g x y + g y x) : ∑ x ∈ Finset.range (n), ∑ y ∈ Finset.range (n), f x y = ∑ x ∈ Finset.range (n), ∑ y ∈ Finset.range (n), g x y := by
  have := scr (n := n) fun x _ => scr (n := n) fun y _ => h x y
  simp only [sum_add_distrib] at this
  linarith [sum_comm (s := range n) (t := range n) (f := f), sum_comm (s := range n) (t := range n) (f := g)]
theorem mR_s (i a j b) : mR j b i a = mR i a j b := scr fun _ _ => scr fun _ _ => mul_comm ..
theorem mR1_eq (i j a b) : mR1 i j a b = mR i a j b := by unfold mR1 mR0; split_ifs; rfl; exact mR_s ..; /-> h✝¹ : ¬j ≤ i;  h✝ : ¬i ≤ j  ⊢ 0 = mR i a j b -/ omega
theorem mQ1_eq (i j a b) : mQ1 i j a b = mQ i j a b := by unfold mQ1 mQ0; split_ifs; rfl; exact scr fun _ _ => scr fun _ _ => mul_comm ..; /-> h✝¹ : ¬j ≤ i;  h✝ : ¬i ≤ j  ⊢ 0 = mQ i j a b -/ omega
theorem pP_s (p q) : pP q p = pP p q := scr fun _ _ => mul_comm ..
theorem pM_s (p q) : pM q p = pM p q := by
  have a (i j) : mDo j i = mDo i j := congrArg _ (scr fun _ _ => symr fun _ _ => by simp only [mw]; /-> i j : ℕ;  x✝² : x✝³ < 12  ⊢ 2 * (2 * Numerics.mt j x✝³ x✝¹ x✝ - Numerics.mt j x✝³ x✝ x✝¹) * Numerics.mt i x✝³ x✝¹ x✝ + 2 * (2 * Numerics.mt j x✝³ x✝ x✝¹ - Numerics.mt j x✝³ x✝¹ x✝) * Numerics.mt i x✝³ x✝ x✝¹ = 2 * (2 * Numerics.mt i x✝³ x✝¹ x✝ - Numerics.mt i x✝³ x✝ x✝¹) * Numerics.mt j x✝³ x✝¹ x✝ + 2 * (2 * Numerics.mt i x✝³ x✝ x✝¹ - Numerics.mt i x✝³ x✝¹ x✝) * Numerics.mt j x✝³ x✝ x✝¹ -/ ring)
  have b (i j) : mDv j i = mDv i j := scr fun _ _ => symr fun x y => by simp only [mw, mt_s x y]; /-> i j : ℕ;  x✝ : x✝¹ < nv;  x y : ℕ  ⊢ 2 * (2 * Numerics.mt x y j x✝¹ - Numerics.mt x y x✝¹ j) * Numerics.mt x y i x✝¹ + 2 * (2 * Numerics.mt x y x✝¹ j - Numerics.mt x y j x✝¹) * Numerics.mt x y x✝¹ i = 2 * (2 * Numerics.mt x y i x✝¹ - Numerics.mt x y x✝¹ i) * Numerics.mt x y j x✝¹ + 2 * (2 * Numerics.mt x y x✝¹ i - Numerics.mt x y i x✝¹) * Numerics.mt x y x✝¹ j -/ ring
  simp only [pM, pP_s p q, pD1]; cg2; rfl; cg2
  --> ⊢ ∑ i ∈ range 12, mU i q * ∑ j ∈ range 12, mDo i j * mU j p = ∑ i ∈ range 12, mU i p * ∑ j ∈ range 12, mDo i j * mU j q
  · conv_lhs => enter [2, i, 2, 2, j]; rw [a]
    --> ⊢ ∑ i ∈ range 12, mU i q * ∑ j ∈ range 12, mDo j i * mU j p = …
    sums
  --> ⊢ ∑ a ∈ range nv, mV q a * ∑ b ∈ range nv, mDv a b * mV p b = ∑ a ∈ range nv, mV p a * ∑ b ∈ range nv, mDv a b * mV q b
  · conv_lhs => enter [2, i, 2, 2, j]; rw [b]
    --> ⊢ ∑ i ∈ range nv, mV q i * ∑ j ∈ range nv, mDv j i * mV p j = …
    sums
theorem s144 (F : ℕ → ℕ → ℕ → ℝ) (h) : ∑ k ∈ Finset.range (144), F ((144*h+k)%144/12) ((144*h+k)%144%12) ((144*h+k)/144) = ∑ i ∈ Finset.range (12), ∑ j ∈ Finset.range (12), F i j h :=
  .trans (scr fun k hk => by rw [show (144*h+k)%144 = k by omega, show (144*h+k)/144 = h by omega]) (sum_range_div_mod 12 12 (F · · h))
theorem xd0 (p q r s) : xd 0 p q r s = (∑ i ∈ Finset.range (12), ∑ j ∈ Finset.range (12), xa p q i j * mZ2 0 i j r s) + ∑ i ∈ Finset.range (12), ∑ j ∈ Finset.range (12), mU i p * mU j q * xb r s i j := by
  have k := s144 fun i j h => xr 0 p q i j h * xr 1 r s i j h
  --> k : ∀ (h : ℕ), ∑ k ∈ range 144, xr 0 p q ((144 * h + k) % 144 / 12) ((144 * h + k) % 144 % 12) ((144 * h + k) / 144) * xr 1 r s ((144 * h + k) % 144 / 12) ((144 * h + k) % 144 % 12) ((144 * h + k) / 144) = ∑ i ∈ range 12, ∑ j ∈ range 12, xr 0 p q i j h * xr 1 r s i j h
  have k0 := k 0; simp only [mul_zero, zero_add] at k0
  --> k0 : ∑ x ∈ range 144, xr 0 p q (x % 144 / 12) (x % 144 % 12) (x / 144) * xr 1 r s (x % 144 / 12) (x % 144 % 12) (x / 144) = ∑ i ∈ range 12, ∑ j ∈ range 12, xr 0 p q i j 0 * xr 1 r s i j 0
  have k1 := k 1; simp only [mul_one] at k1
  --> k1 : ∑ x ∈ range 144, xr 0 p q ((144 + x) % 144 / 12) ((144 + x) % 144 % 12) ((144 + x) / 144) * xr 1 r s ((144 + x) % 144 / 12) ((144 + x) % 144 % 12) ((144 + x) / 144) = ∑ i ∈ range 12, ∑ j ∈ range 12, xr 0 p q i j 1 * xr 1 r s i j 1
  rw [xd, show xn 0 = 144+144 from rfl, sum_range_add]; simp only [xk, zero_add]; rw [k0, k1]
  --> ⊢ ∑ i ∈ range 12, ∑ j ∈ range 12, xr 0 p q i j 0 * xr 1 r s i j 0 + ∑ i ∈ range 12, ∑ j ∈ range 12, xr 0 p q i j 1 * xr 1 r s i j 1 = …
  cg2 <;> refine scr fun i _ => scr fun j _ => ?_ <;> simp [xr]; /-> i : ℕ;  x✝¹ : i < 12;  j : ℕ;  x✝ : j < 12  ⊢ mU i p * mU j q / 4 * (4 * xb r s i j) = mU i p * mU j q * xb r s i j -/ ring
def y2 (p q r s : ℕ) : ℝ := ∑ i ∈ Finset.range (12), ∑ j ∈ Finset.range (12), mU i p * mU j q * mZ2 2 i j r s
theorem xd2 (p q r s) : xd 2 p q r s = y2 p q r s + y2 q p r s + y2 p q s r + y2 q p s r := by
  have k := s144 (fun i j h => xr 2 p q i j h * xr 3 r s i j h) 0
  --> k : ∑ k ∈ range 144, xr 2 p q ((144 * 0 + k) % 144 / 12) ((144 * 0 + k) % 144 % 12) ((144 * 0 + k) / 144) * xr 3 r s ((144 * 0 + k) % 144 / 12) ((144 * 0 + k) % 144 % 12) ((144 * 0 + k) / 144) = ∑ i ∈ range 12, ∑ j ∈ range 12, xr 2 p q i j 0 * xr 3 r s i j 0
  simp only [mul_zero, zero_add] at k
  --> k : ∑ x ∈ range 144, xr 2 p q (x % 144 / 12) (x % 144 % 12) (x / 144) * xr 3 r s (x % 144 / 12) (x % 144 % 12) (x / 144) = …
  rw [xd, show xn 2 = 144 from rfl]; simp only [xk, Nat.reduceAdd]; rw [k]
  --> ⊢ ∑ i ∈ range 12, ∑ j ∈ range 12, xr 2 p q i j 0 * xr 3 r s i j 0 = …
  simp only [y2, ← sum_add_distrib]; refine scr fun i _ => scr fun j _ => ?_; simp [xr]; /-> i : ℕ;  x✝¹ : i < 12;  j : ℕ;  x✝ : j < 12  ⊢ (mU i p * mU j q + mU i q * mU j p) * (mZ2 2 i j r s + mZ2 2 i j s r) = mU i p * mU j q * mZ2 2 i j r s + mU i q * mU j p * mZ2 2 i j r s + mU i p * mU j q * mZ2 2 i j s r + mU i q * mU j p * mZ2 2 i j s r -/ ring
theorem xd0_s (p q r s) : xd 0 q p s r = xd 0 p q r s := by
  have z (x) (h : ∀ i j a b, mZ x j i b a = mZ x i j a b) (i j p q) : mZ2 x j i q p = mZ2 x i j p q := by simp only [mZ2, mZ1, h i j]; /-> ⊢ ∑ x_1 ∈ range nv, mV q x_1 * ∑ x_2 ∈ range nv, mZ x i j x_2 x_1 * mV p x_2 = ∑ a ∈ range nv, mV p a * ∑ b ∈ range nv, mZ x i j a b * mV q b -/ sums
  have z0 := z 0 mt_s
  --> z0 : ∀ (i j p q : ℕ), mZ2 0 j i q p = mZ2 0 i j p q
  have z1 := z 1 fun i j a b => by simp [mZ, mR1_eq, mw_s i j, mR_s i a j b]
  --> z1 : ∀ (i j p q : ℕ), mZ2 1 j i q p = mZ2 1 i j p q
  have o (i j k l) : mO j l i k = mO i k j l := sum_comm.trans (scr fun a _ => scr fun b _ => by rw [mw_s, mt_s])
  rw [xd0, xd0]; cg2 <;> refine sum_comm.trans (scr fun i _ => scr fun j _ => ?_)
  --> i : ℕ;  x✝¹ : i < 12;  j : ℕ;  x✝ : j < 12  ⊢ xa q p j i * mZ2 0 j i s r = xa p q i j * mZ2 0 i j r s
  · simp only [xa, z0 i j]
  --> i : ℕ;  x✝¹ : i < 12;  j : ℕ;  x✝ : j < 12
  --> ⊢ mU j q * mU i p * xb s r j i = mU i p * mU j q * xb r s i j
  · rw [mul_comm (mU j q)]; refine congrArg _ ?_
    --> ⊢ xb s r j i = xb r s i j
    simp only [xb, z1 i j, mO1, o i j]; cg2; rfl; /-> ⊢ ∑ x ∈ range 12, mU x s * ∑ x_1 ∈ range 12, mO i x_1 j x * mU x_1 r = ∑ k ∈ range 12, mU k r * ∑ l ∈ range 12, mO i k j l * mU l s -/ sums
theorem ao_le (h : Up.Facts) : Z4 (fun p q r s => eri p q r s * (2 * (pP p q * pM r s) - pP p s * pM r q + xd 0 p r q s + y2 p q r s)) ≤ (∑ a ∈ Finset.range (ns), ∑ c ∈ Finset.range (a+1), (if a = c then 1 else 2) * xQ a c) / 8 := by
  obtain ⟨G, hG⟩ : ∃ G : ℕ → ℕ → ℕ → ℕ → ℝ, ∀ p q r s, 2 * (pP p q * pM r s) - pP p s * pM r q + xd 0 p r q s + y2 p q r s = G p q r s := ⟨_, fun _ _ _ _ => rfl⟩
  have e (p q r s) : GS p q r s = G p q r s + G q p r s + (G p q s r + G q p s r) + (G r s p q + G s r p q + (G r s q p + G s r q p)) := by
    simp only [← hG, GS, xH, xd2, xd0_s p r, xd0_s q r, xd0_s p s, xd0_s q s, pP_s p q, pP_s r s, pP_s p r, pP_s p s, pP_s q r, pP_s q s, pM_s p q, pM_s r s, pM_s p r, pM_s p s, pM_s q r, pM_s q s]; ring
  have T := total_le h rfl (fun p q r s => by simp only [eri1 p q, e]; ring) (fun p q r s => by simp only [eri2 p q r s, e]; /-> p q r s : ℕ  ⊢ eri p q r s * (G r s p q + G s r p q + (G r s q p + G s r q p) + (G p q r s + G q p r s + (G p q s r + G q p s r))) = eri p q r s * (G p q r s + G q p r s + (G p q s r + G q p s r) + (G r s p q + G s r p q + (G r s q p + G s r q p))) -/ ring)
  --> T : (Z4 fun p q r s => eri p q r s * GS p q r s) ≤ ∑ a ∈ range ns, ∑ c ∈ range (a + 1), (if a = c then 1 else 2) * xQ a c
  have ad (A B : ℕ → ℕ → ℕ → ℕ → ℝ) : Z4 (fun p q r s => eri p q r s * (A p q r s + B p q r s)) = Z4 (fun p q r s => eri p q r s * A p q r s) + Z4 fun p q r s => eri p q r s * B p q r s := by simp only [Z4, mul_add, sum_add_distrib]
  have a (A : ℕ → ℕ → ℕ → ℕ → ℝ) : Z4 (fun p q r s => eri p q r s * A q p r s) = Z4 fun p q r s => eri p q r s * A p q r s := by
    conv_lhs => enter [1, p, q, r, s]; rw [eri1]
    --> ⊢ (Z4 fun p q r s => eri q p r s * A q p r s) = Z4 fun p q r s => eri p q r s * A p q r s
    unfold Z4; /-> ⊢ ∑ p ∈ range nf, ∑ q ∈ range nf, ∑ r ∈ range nf, ∑ s ∈ range nf, (fun p q r s => eri q p r s * A q p r s) p q r s = ∑ p ∈ range nf, ∑ q ∈ range nf, ∑ r ∈ range nf, ∑ s ∈ range nf, (fun p q r s => eri p q r s * A p q r s) p q r s -/ sums
  have b (A : ℕ → ℕ → ℕ → ℕ → ℝ) : Z4 (fun p q r s => eri p q r s * A r s p q) = Z4 fun p q r s => eri p q r s * A p q r s := by
    conv_lhs => enter [1, p, q, r, s]; rw [eri2]
    --> ⊢ (Z4 fun p q r s => eri r s p q * A r s p q) = Z4 fun p q r s => eri p q r s * A p q r s
    unfold Z4; /-> ⊢ ∑ p ∈ range nf, ∑ q ∈ range nf, ∑ r ∈ range nf, ∑ s ∈ range nf, (fun p q r s => eri r s p q * A r s p q) p q r s = ∑ p ∈ range nf, ∑ q ∈ range nf, ∑ r ∈ range nf, ∑ s ∈ range nf, (fun p q r s => eri p q r s * A p q r s) p q r s -/ sums
  simp only [hG]; simp only [e, ad] at T
  --> T : ((Z4 fun p q r s => eri p q r s * G p q r s) + Z4 fun p q r s => eri p q r s * G q p r s) + ((Z4 fun p q r s => eri p q r s * G p q s r) + Z4 fun p q r s => eri p q r s * G q p s r) + (((Z4 fun p q r s => eri p q r s * G r s p q) + Z4 fun p q r s => eri p q r s * G s r p q) + ((Z4 fun p q r s => eri p q r s * G r s q p) + Z4 fun p q r s => eri p q r s * G s r q p)) ≤ …
  --> ⊢ (Z4 fun p q r s => eri p q r s * G p q r s) ≤ …
  linarith [a G, b G, b fun p q r s => G q p r s, a fun p q r s => G r s p q, a fun p q r s => G s r p q, b fun p q r s => G p q s r, a fun p q r s => G p q s r]
theorem core_eq (p q) : form₁ (fun y => -(nuclei.map fun n => n.1 / ‖y - n.2‖).sum) (bf p) (bf q) = pCore p q := by
  have a := bf_t p; have b := bf_t q
  --> a : Trial (bf p);  b : Trial (bf q)
  have k : TT (bf p) (bf q) = pKin p q := by
    refine (TT_gto (a := pE p) (b := pE q) (sE_pos _) (sE_pos _) ..).trans ?_
    --> ⊢ (∑ k, ∏ j, if j = k then qm_slopes (pE p) ((Xn (sA (pS p))).ofLp j) (pl p ↑j) (pE q) ((Xn (sA (pS q))).ofLp j) (pl q ↑j) else qm_overlap (pE p) ((Xn (sA (pS p))).ofLp j) (pl p ↑j) (pE q) ((Xn (sA (pS q))).ofLp j) (pl q ↑j)) / 2 = pKin p q
    simp only [pKin, prod_range, sum_range, ov1_eq (pE2 p q), sl1_eq (pE2 p q), Xn_ap, pX, Fin.val_inj]
  simp only [nuc_eq, sum_nucleiOf, ← Xn.eq_1]
  --> ⊢ form₁ (fun y => -∑ x ∈ range 6, nuZ x / ‖y - Xn x‖) (bf p) (bf q) = pCore p q
  rw [pCore, ← k, TT, form₁_eq (by fun_prop) a b, form₁_eq (by fun_prop) a b]
  --> ⊢ ∑ k, (∫ (x : Space), pd (unit k) (bf p) x * pd (unit k) (bf q) x) / 2 + ∫ (x : Space), (-∑ x_1 ∈ range 6, nuZ x_1 / ‖x - Xn x_1‖) * (bf p x * bf q x) = (∑ k, (∫ (x : Space), pd (unit k) (bf p) x * pd (unit k) (bf q) x) / 2 + ∫ (x : Space), 0 * (bf p x * bf q x)) - ∑ o ∈ range 6, nuZ o * pNuc p q o
  simp only [zero_mul, integral_zero, add_zero, neg_mul, integral_neg, ← sub_eq_add_neg, sum_mul]
  --> ⊢ … - ∫ (a : Space), ∑ i ∈ range 6, nuZ i / ‖a - Xn i‖ * (bf p a * bf q a) = … - ∑ o ∈ range 6, nuZ o * pNuc p q o
  rw [integral_finsetSum (range 6) fun _ _ => by fun_prop]
  --> ⊢ … - ∑ i ∈ range 6, ∫ (a : Space), … = …
  refine congrArg _ (scr fun o _ => ?_)
  --> o : ℕ;  x✝ : o < 6  ⊢ ∫ (a : Space), nuZ o / ‖a - Xn o‖ * (bf p a * bf q a) = nuZ o * pNuc p q o
  simp only [div_eq_mul_one_div (nuZ o), mul_assoc (nuZ o), integral_const_mul]
  --> ⊢ nuZ o * ∫ (a : Space), 1 / ‖a - Xn o‖ * (bf p a * bf q a) = nuZ o * pNuc p q o
  unfold bf; rw [gto_coulomb (pE2 p q), HS_eq]
  --> ⊢ nuZ o * (2 * Real.pi / (pE p + pE q) * HS p q fun t u v => hermiteCoulomb 0 (pE p + pE q) ![t, u, v] (productCentre (pE p) (Xn (sA (pS p))) (pE q) (Xn (sA (pS q))) - Xn o)) = nuZ o * pNuc p q o
  simp only [pNuc, HS, hermiteCoulomb_eq, ← PC.eq_1, PiLp.sub_apply, PC_ap, Xn_ap, Matrix.cons_val, Fin.val_zero, Fin.val_one, Fin.val_two]
end W
end
end

-- Module Cid
section
set_option maxHeartbeats 800000
noncomputable section
namespace W
open QM Finset Numerics
open Real (exp)
set_option maxHeartbeats 2000000
section
variable {ι V : Type} [Fintype ι] [DecidableEq ι] [AddCommGroup V] [Module ℝ V]
structure CAR (B : V →ₗ[ℝ] V →ₗ[ℝ] ℝ) (d e : ι → Module.End ℝ V) (Φ : V) : Prop where
  sym : ∀ u v, B u v = B v u
  adj : ∀ p u v, B (e p u) v = B u (d p v)
  de : ∀ p q u, d p (e q u) = (if p = q then (1:ℝ) else 0) • u - e q (d p u)
  vac : ∀ p, d p Φ = 0
  one : B Φ Φ = 1
structure Quad (B : V →ₗ[ℝ] V →ₗ[ℝ] ℝ) (d : ι → Module.End ℝ V) (T : ι → ι → ι → ι → ℝ) (Ψ : V) : Prop where
  n0 : B Ψ Ψ = 1 + ∑ p, ∑ q, ∑ r, ∑ s, T p q r s * T p q r s / 24
  n1 : ∀ p u, B (d p Ψ) (d u Ψ) = ∑ q, ∑ r, ∑ s, T p q r s * T u q r s / 6
  n2 : ∀ p q u v, B (d q (d p Ψ)) (d v (d u Ψ)) = ∑ r, ∑ s, T p q r s * T u v r s / 2
  z2 : ∀ p q, B Ψ (d q (d p Ψ)) = 0
  z3 : ∀ u p q r, B (d u Ψ) (d r (d q (d p Ψ))) = 0
  z4 : ∀ p q r s, B Ψ (d s (d r (d q (d p Ψ)))) = T p q r s
theorem CAR.quad {B : V →ₗ[ℝ] V →ₗ[ℝ] ℝ} {d e : ι → Module.End ℝ V} {Φ} (C : CAR B d e Φ) {T : ι → ι → ι → ι → ℝ}
    (a1 : ∀ p q r s, T q p r s = -T p q r s) (a2 : ∀ p q r s, T p r q s = -T p q r s) (a3 : ∀ p q r s, T p q s r = -T p q r s) :
    Quad B d T (Φ + ∑ p, ∑ q, ∑ r, ∑ s, (T p q r s / 24) • e p (e q (e r (e s Φ)))) := by
  have st (Z : ι → V) (W : ι → ι → V) (k c : ℝ) (h1 : ∀ p q, d q (Z p) = W p q) (h2 : ∀ p q, W q p = -W p q) (h3 : ∀ p, ∑ q, e q (W p q) = k • Z p) (h4 : c * (1+k) = 1) (p) : d p (c • ∑ q, e q (Z q)) = Z p := by
    simp only [map_smul, map_sum, C.de, h1, h2 p, map_neg, sub_neg_eq_add, sum_add_distrib, h3, ite_smul, zero_smul, sum_ite_eq, mem_univ, if_true]
    --> ⊢ c • (1 • Z p + k • Z p) = Z p
    rw [← add_smul, smul_smul, h4, one_smul]
  obtain ⟨Y3, h3⟩ : ∃ Y : ι → ι → ι → V, ∀ p q r, Y p q r = ∑ s, e s (T p q r s • Φ) := ⟨_, fun _ _ _ => rfl⟩
  obtain ⟨Y2, h2⟩ : ∃ Y : ι → ι → V, ∀ p q, Y p q = (1/2:ℝ) • ∑ s, e s (Y3 p q s) := ⟨_, fun _ _ => rfl⟩
  obtain ⟨Y1, h1⟩ : ∃ Y : ι → V, ∀ p, Y p = (1/3:ℝ) • ∑ s, e s (Y2 p s) := ⟨_, fun _ => rfl⟩
  obtain ⟨X, h0⟩ : ∃ Y : V, Y = (1/4:ℝ) • ∑ s, e s (Y1 s) := ⟨_, rfl⟩
  have d3 (p q r s) : d s (Y3 p q r) = T p q r s • Φ := by simp [h3, C.de, C.vac]
  have d2 (p q r) : d r (Y2 p q) = Y3 p q r := by rw [h2]; /-> ⊢ (d r) ((1 / 2) • ∑ s, (e s) (Y3 p q s)) = Y3 p q r -/ exact st _ _ 1 _ (d3 p q) (fun r s => by rw [a3, neg_smul]) (by simp [h3]) (by norm_num) r
  have d1 (p q) : d q (Y1 p) = Y2 p q := by rw [h1]; /-> ⊢ (d q) ((1 / 3) • ∑ s, (e s) (Y2 p s)) = Y2 p q -/ exact st _ _ 2 _ (d2 p) (fun q r => by simp [h3, a2 p q r]) (by simp [h2]) (by norm_num) q
  have d0 (p) : d p X = Y1 p := by rw [h0]; /-> ⊢ (d p) ((1 / 4) • ∑ s, (e s) (Y1 s)) = Y1 p -/ exact st _ _ 3 _ d1 (fun p q => by simp [h2, h3, a1 p q]) (by simp [h1]) (by norm_num) p
  have : ∑ p, ∑ q, ∑ r, ∑ s, (T p q r s / 24) • e p (e q (e r (e s Φ))) = X := by
    simp only [h0, h1, h2, h3, map_smul, map_sum, smul_sum, smul_smul]
    --> ⊢ … = ∑ x, ∑ x_1, ∑ x_2, ∑ x_3, (1 / 4 * (1 / 3 * (1 / 2 * T x x_1 x_2 x_3))) • (e x) ((e x_1) ((e x_2) ((e x_3) Φ)))
    refine sum_congr rfl fun _ _ => sum_congr rfl fun _ _ => sum_congr rfl fun _ _ => sum_congr rfl fun _ _ => congrArg (· • _) (by ring)
  rw [this]
  --> ⊢ Quad B d T (Φ + X)
  have b3 (p q r v) : B (Y3 p q r) v = ∑ s, T p q r s * B Φ (d s v) := by simp [h3, C.adj]
  have b2 (p q v) : B (Y2 p q) v = 1/2 * ∑ s, B (Y3 p q s) (d s v) := by simp [h2, C.adj]
  have b1 (p v) : B (Y1 p) v = 1/3 * ∑ s, B (Y2 p s) (d s v) := by simp [h1, C.adj]
  have b0 (v) : B X v = 1/4 * ∑ s, B (Y1 s) (d s v) := by simp [h0, C.adj]
  constructor <;> intros <;> simp only [map_add, LinearMap.add_apply, C.vac, zero_add, d0, d1, d2, d3, C.sym Φ X, C.sym Φ (Y2 _ _), b0, b1, b2, b3, map_smul, C.one, map_zero, smul_zero, mul_zero, sum_const_zero, add_zero, smul_eq_mul, mul_one, add_right_inj] <;> sums
end
section
variable {O A : Type} [Fintype O] [Fintype A] [DecidableEq O] [DecidableEq A] (t : O → O → A → A → ℝ)
def tau (i j : O) (a b : A) (σ τ u v : Fin 2) : ℝ := (if σ = u ∧ τ = v then t i j a b else 0) - if σ = v ∧ τ = u then t i j b a else 0
def T4 : (O ⊕ A) × Fin 2 → (O ⊕ A) × Fin 2 → (O ⊕ A) × Fin 2 → (O ⊕ A) × Fin 2 → ℝ
  | (.inl i, σ), (.inl j, τ), (.inr a, u), (.inr b, v) => -tau t i j a b σ τ u v
  | (.inl i, σ), (.inr a, u), (.inl j, τ), (.inr b, v) => tau t i j a b σ τ u v
  | (.inl i, σ), (.inr a, u), (.inr b, v), (.inl j, τ) => -tau t i j a b σ τ u v
  | (.inr a, u), (.inl i, σ), (.inl j, τ), (.inr b, v) => -tau t i j a b σ τ u v
  | (.inr a, u), (.inl i, σ), (.inr b, v), (.inl j, τ) => tau t i j a b σ τ u v
  | (.inr a, u), (.inr b, v), (.inl i, σ), (.inl j, τ) => -tau t i j a b σ τ u v
  | _, _, _, _ => 0
theorem Tllll (p q r s p' q' r' s') : T4 t (.inl p, p') (.inl q, q') (.inl r, r') (.inl s, s') = 0 := by rfl
theorem Tlllr (p q r s p' q' r' s') : T4 t (.inl p, p') (.inl q, q') (.inl r, r') (.inr s, s') = 0 := by rfl
theorem Tllrl (p q r s p' q' r' s') : T4 t (.inl p, p') (.inl q, q') (.inr r, r') (.inl s, s') = 0 := by rfl
theorem Tllrr (p q r s p' q' r' s') : T4 t (.inl p, p') (.inl q, q') (.inr r, r') (.inr s, s') = -tau t p q r s p' q' r' s' := by rfl
theorem Tlrll (p q r s p' q' r' s') : T4 t (.inl p, p') (.inr q, q') (.inl r, r') (.inl s, s') = 0 := by rfl
theorem Tlrlr (p q r s p' q' r' s') : T4 t (.inl p, p') (.inr q, q') (.inl r, r') (.inr s, s') = tau t p r q s p' r' q' s' := by rfl
theorem Tlrrl (p q r s p' q' r' s') : T4 t (.inl p, p') (.inr q, q') (.inr r, r') (.inl s, s') = -tau t p s q r p' s' q' r' := by rfl
theorem Tlrrr (p q r s p' q' r' s') : T4 t (.inl p, p') (.inr q, q') (.inr r, r') (.inr s, s') = 0 := by rfl
theorem Trlll (p q r s p' q' r' s') : T4 t (.inr p, p') (.inl q, q') (.inl r, r') (.inl s, s') = 0 := by rfl
theorem Trllr (p q r s p' q' r' s') : T4 t (.inr p, p') (.inl q, q') (.inl r, r') (.inr s, s') = -tau t q r p s q' r' p' s' := by rfl
theorem Trlrl (p q r s p' q' r' s') : T4 t (.inr p, p') (.inl q, q') (.inr r, r') (.inl s, s') = tau t q s p r q' s' p' r' := by rfl
theorem Trlrr (p q r s p' q' r' s') : T4 t (.inr p, p') (.inl q, q') (.inr r, r') (.inr s, s') = 0 := by rfl
theorem Trrll (p q r s p' q' r' s') : T4 t (.inr p, p') (.inr q, q') (.inl r, r') (.inl s, s') = -tau t r s p q r' s' p' q' := by rfl
theorem Trrlr (p q r s p' q' r' s') : T4 t (.inr p, p') (.inr q, q') (.inl r, r') (.inr s, s') = 0 := by rfl
theorem Trrrl (p q r s p' q' r' s') : T4 t (.inr p, p') (.inr q, q') (.inr r, r') (.inl s, s') = 0 := by rfl
theorem Trrrr (p q r s p' q' r' s') : T4 t (.inr p, p') (.inr q, q') (.inr r, r') (.inr s, s') = 0 := by rfl
def tw (i j : O) (a b : A) : ℝ := 2 * t i j a b - t i j b a
def cN : ℝ := 1 + ∑ i, ∑ j, ∑ a, ∑ b, tw t i j a b * t i j a b
def cP : O ⊕ A → O ⊕ A → ℝ
  | .inl i, .inl j => if i = j then 1 else 0
  | _, _ => 0
def cD : O ⊕ A → O ⊕ A → ℝ
  | .inl i, .inl j => -∑ k, ∑ a, ∑ b, 2 * tw t i k a b * t j k a b
  | .inr a, .inr b => ∑ c, ∑ i, ∑ j, 2 * tw t i j a c * t i j b c
  | _, _ => 0
def cV (a c b d : A) : ℝ := ∑ i, ∑ j, tw t i j a b * t i j c d
def cO (i k j l : O) : ℝ := ∑ a, ∑ b, tw t i j a b * t k l a b
def cR (i : O) (a : A) (j : O) (b : A) : ℝ := ∑ k, ∑ c, tw t i k a c * tw t j k b c
def cC (i j : O) (a b : A) : ℝ := ∑ k, ∑ c, (tw t i k b c * t j k a c + tw t i k c b * t j k c a)
def cK : O ⊕ A → O ⊕ A → O ⊕ A → O ⊕ A → ℝ
  | .inr a, .inr c, .inr b, .inr d => cV t a c b d
  | .inl i, .inl k, .inl j, .inl l => cO t i k j l
  | .inl i, .inr a, .inl j, .inr b => tw t i j a b
  | .inr a, .inl i, .inr b, .inl j => tw t i j a b
  | .inl i, .inr a, .inr b, .inl j => cR t i a j b
  | .inr a, .inl i, .inl j, .inr b => cR t i a j b
  | .inl i, .inl j, .inr a, .inr b => -cC t i j a b
  | .inr a, .inr b, .inl i, .inl j => -cC t i j a b
  | _, _, _, _ => 0
theorem sym2 {α : Type} [Fintype α] {f g : α → α → ℝ} (h : ∀ x y, f x y + f y x = g x y + g y x) : ∑ x, ∑ y, f x y = ∑ x, ∑ y, g x y := by
  have := sum_congr (s₁ := univ) rfl fun x _ => sum_congr (s₁ := univ) rfl fun y _ => h x y
  simp only [sum_add_distrib] at this
  linarith [sum_comm (s := univ) (t := univ) (f := f), sum_comm (s := univ) (t := univ) (f := g)]
variable {t} (ts : ∀ i j a b, t j i b a = t i j a b)
include ts
theorem T4_anti : (∀ p q r s, T4 t q p r s = -T4 t p q r s) ∧ (∀ p q r s, T4 t p r q s = -T4 t p q r s) ∧ ∀ p q r s, T4 t p q s r = -T4 t p q r s := by
  have x (i j a b σ τ u v) : tau t j i a b τ σ u v = -tau t i j a b σ τ u v := by simp only [tau, ts i j, and_comm (a := τ = _), neg_sub]
  have y (i j a b σ τ u v) : tau t i j b a σ τ v u = -tau t i j a b σ τ u v := by simp only [tau, neg_sub]
  refine ⟨?_, ?_, ?_⟩ <;> rintro ⟨p|p, _⟩ ⟨q|q, _⟩ ⟨r|r, _⟩ ⟨s|s, _⟩ <;> simp only [Tllll, Tlllr, Tllrl, Tllrr, Tlrll, Tlrlr, Tlrrl, Tlrrr, Trlll, Trllr, Trlrl, Trlrr, Trrll, Trrlr, Trrrl, Trrrr, neg_zero, neg_inj] <;> with_reducible first | exact x .. | exact y .. | exact (neg_neg _).symm
variable {V : Type} [AddCommGroup V] [Module ℝ V] {B : V →ₗ[ℝ] V →ₗ[ℝ] ℝ} {d e : (O ⊕ A) × Fin 2 → Module.End ℝ V} {Φ Ψ : V}
def an (d e : (O ⊕ A) × Fin 2 → Module.End ℝ V) : O ⊕ A → Fin 2 → Module.End ℝ V
  | .inl i, σ => e (.inl i, σ)
  | .inr a, σ => d (.inr a, σ)
theorem rdms (C : CAR B d e Φ) (Q : Quad B d (T4 t) Ψ) : B Ψ Ψ = cN t ∧ (∀ p q, ∑ σ, B (an d e p σ Ψ) (an d e q σ Ψ) = 2 * cN t * cP p q + cD t p q) ∧
    ∀ p q r s, ∑ σ, ∑ τ, B (an d e r τ (an d e p σ Ψ)) (an d e s τ (an d e q σ Ψ)) =
      2 * cP p q * (cN t * cP r s + cD t r s) + 2 * cP r s * (cN t * cP p q + cD t p q) - cP p s * (cN t * cP r q + cD t r q) - cP r q * (cN t * cP p s + cD t p s) + 2 * cK t p q r s := by
  have sc (f : A → O → ℝ) : ∑ a, ∑ i, f a i = ∑ i, ∑ a, f a i := sum_comm
  have oo (i j σ τ) : B (d (.inl i, σ) Ψ) (d (.inl j, τ) Ψ) = if σ = τ then -cD t (.inl j) (.inl i) / 2 else 0 := by
    simp only [Q.n1, Fintype.sum_prod_type, Fintype.sum_sum_type, Tllll, Tlllr, Tllrl, Tllrr, Tlrll, Tlrlr, Tlrrl, Tlrrr, Trlll, Trllr, Trlrl, Trlrr, Trrll, Trrlr, Trrrl, Trrrr, Fin.sum_univ_two, cD]
    fin_cases σ <;> fin_cases τ <;> simp [tau] <;> simp only [← sum_add_distrib, sc, sum_div] <;> exact sum_congr rfl fun _ _ => sym2 fun _ _ => by simp only [tw]; ring
  have vv (i j σ τ) : B (d (.inr i, σ) Ψ) (d (.inr j, τ) Ψ) = if σ = τ then cD t (.inr i) (.inr j) / 2 else 0 := by
    simp only [Q.n1, Fintype.sum_prod_type, Fintype.sum_sum_type, Tllll, Tlllr, Tllrl, Tllrr, Tlrll, Tlrlr, Tlrrl, Tlrrr, Trlll, Trllr, Trlrl, Trlrr, Trrll, Trrlr, Trrrl, Trrrr, Fin.sum_univ_two, cD]
    fin_cases σ <;> fin_cases τ <;> simp [tau] <;> simp only [← sum_add_distrib, ← sc, sum_div] <;> exact sum_congr rfl fun _ _ => sym2 fun x y => by simp only [tw, ts x y]; ring
  have ov (i j σ τ) : B (d (.inl i, σ) Ψ) (d (.inr j, τ) Ψ) = 0 := by simp [Q.n1, Fintype.sum_prod_type, Tllll, Tlllr, Tllrl, Tllrr, Tlrll, Tlrlr, Tlrrl, Tlrrr, Trlll, Trllr, Trlrl, Trlrr, Trrll, Trrlr, Trrrl, Trrrr]
  have vo (i j σ τ) := (C.sym _ _).trans (ov i j σ τ)
  --> vo : ∀ (i : O) (j : A) (σ τ : Fin 2), (B ((d (Sum.inr j, τ)) Ψ)) ((d (Sum.inl i, σ)) Ψ) = 0
  have n : B Ψ Ψ = cN t := by
    rw [Q.n0, cN]; cg2; /-> ⊢ 1 = 1 -/ rfl
    --> ⊢ ∑ p, ∑ q, ∑ r, ∑ s, T4 t p q r s * T4 t p q r s / 24 = ∑ i, ∑ j, ∑ a, ∑ b, tw t i j a b * t i j a b
    trans (∑ p, B (d p Ψ) (d p Ψ)) / 4
    --> ⊢ ∑ p, ∑ q, ∑ r, ∑ s, T4 t p q r s * T4 t p q r s / 24 = (∑ p, (B ((d p) Ψ)) ((d p) Ψ)) / 4
    · simp only [Q.n1]; /-> ⊢ … = (∑ x, ∑ q, ∑ r, ∑ s, T4 t x q r s * T4 t x q r s / 6) / 4 -/ sums
    --> ⊢ (∑ p, (B ((d p) Ψ)) ((d p) Ψ)) / 4 = ∑ i, ∑ j, ∑ a, ∑ b, tw t i j a b * t i j a b
    simp only [Fintype.sum_prod_type, Fintype.sum_sum_type, Fin.sum_univ_two, oo, vv, if_true, cD, neg_neg, add_halves]
    --> ⊢ (∑ x, ∑ k, ∑ a, ∑ b, 2 * tw t x k a b * t x k a b + ∑ x, ∑ c, ∑ i, ∑ j, 2 * tw t i j x c * t i j x c) / 4 = …
    simp only [sc, ← sum_add_distrib]; /-> ⊢ (∑ x, ∑ x_1, ∑ x_2, ∑ x_3, (2 * tw t x x_1 x_2 x_3 * t x x_1 x_2 x_3 + 2 * tw t x x_1 x_2 x_3 * t x x_1 x_2 x_3)) / 4 = … -/ sums
  have adj (p u v) : B u (e p v) = B (d p u) v := by rw [C.sym, C.adj, C.sym]
  have y2 (p q) := (C.sym _ _).trans (Q.z2 p q)
  --> y2 : ∀ (p q : (O ⊕ A) × Fin 2), (B ((d q) ((d p) Ψ))) Ψ = 0
  have y3 (u p q r) := (C.sym _ _).trans (Q.z3 u p q r)
  --> y3 : ∀ (u p q r : (O ⊕ A) × Fin 2), (B ((d r) ((d q) ((d p) Ψ)))) ((d u) Ψ) = 0
  have y4 (p q r s) := (C.sym _ _).trans (Q.z4 p q r s)
  --> y4 : ∀ (p q r s : (O ⊕ A) × Fin 2), (B ((d s) ((d r) ((d q) ((d p) Ψ))))) Ψ = T4 t p q r s
  let R (p q r s) (σ τ u v : Fin 2) := B (d (q, τ) (d (p, σ) Ψ)) (d (s, v) (d (r, u) Ψ))
  have kk : (∀ a c b d, ∑ σ, ∑ τ, R (.inr a) (.inr b) (.inr c) (.inr d) σ τ σ τ = 2 * cV t a c b d) ∧
      (∀ i k j l, ∑ σ, ∑ τ, R (.inl l) (.inl k) (.inl j) (.inl i) τ σ τ σ = 2 * cO t i k j l) := by
    constructor <;> intro i k j l <;> simp only [R, Q.n2, Fintype.sum_prod_type, Fintype.sum_sum_type, Tllll, Tlllr, Tllrl, Tllrr, Tlrll, Tlrlr, Tlrrl, Tlrrr, Trlll, Trllr, Trlrl, Trlrr, Trrll, Trrlr, Trrrl, Trrrr, Fin.sum_univ_two] <;> simp [tau, cV, cO, tw] <;> simp only [← sum_add_distrib, mul_sum] <;> refine sym2 fun x y => ?_
    --> i k j l : A;  x y : O  ⊢ (long)
    · simp only [ts x y]; ring
    --> i k j l : O;  x y : A  ⊢ (long)
    · simp only [ts i j, ts k l]; ring
  have dd (p q r s) : B (d q (d p Ψ)) (d s (d r Ψ)) = -B (d p (d q Ψ)) (d s (d r Ψ)) := by simp only [Q.n2, (T4_anti ts).1 p q]; /-> ⊢ ∑ r_1, ∑ s_1, T4 t p q r_1 s_1 * T4 t r s r_1 s_1 / 2 = -∑ x, ∑ x_1, -T4 t p q x x_1 * T4 t r s x x_1 / 2 -/ sums
  have dd' (p q r s) : B (d q (d p Ψ)) (d s (d r Ψ)) = -B (d q (d p Ψ)) (d r (d s Ψ)) := by rw [C.sym, dd, C.sym]
  have k2 (i j a b) : ∑ σ, ∑ τ, R (.inl i) (.inr a) (.inl j) (.inr b) σ σ τ τ = 2 * cR t i a j b ∧ ∑ σ, ∑ τ, R (.inl j) (.inr b) (.inl i) (.inr a) σ σ τ τ = 2 * cR t i a j b ∧ ∑ σ, ∑ τ, R (.inl j) (.inr a) (.inl i) (.inr b) σ τ σ τ = 2 * cC t i j a b := by
    refine ⟨?_, ?_, ?_⟩ <;> simp only [R, Q.n2, Fintype.sum_prod_type, Fintype.sum_sum_type, Tllll, Tlllr, Tllrl, Tllrr, Tlrll, Tlrlr, Tlrrl, Tlrrr, Trlll, Trllr, Trlrl, Trlrr, Trrll, Trrlr, Trrrl, Trrrr, Fin.sum_univ_two] <;> simp [tau, cR, cC, tw] <;> simp only [← sum_add_distrib, mul_sum, sc] <;> sums
  have zz (p q r s : O ⊕ A) (σ τ u v) (h : p.isLeft.toNat + q.isLeft.toNat ≠ r.isLeft.toNat + s.isLeft.toNat) : B (d (q, τ) (d (p, σ) Ψ)) (d (s, v) (d (r, u) Ψ)) = 0 := by
    rw [Q.n2]; refine sum_eq_zero fun ⟨x, _⟩ _ => sum_eq_zero fun ⟨y, _⟩ _ => ?_
    --> x✝³ : (O ⊕ A) × Fin 2;  x : O ⊕ A;  x✝² : (x, snd✝¹) ∈ univ;  x✝¹ : (O ⊕ A) × Fin 2;  y : O ⊕ A
    --> x✝ : (y, snd✝) ∈ univ
    --> ⊢ T4 t (p, σ) (q, τ) (x, snd✝¹) (y, snd✝) * T4 t (r, u) (s, v) (x, snd✝¹) (y, snd✝) / 2 = 0
    have k (p q : O ⊕ A) (σ τ u v) (h : p.isLeft.toNat + q.isLeft.toNat + x.isLeft.toNat + y.isLeft.toNat ≠ 2) : T4 t (p, σ) (q, τ) (x, u) (y, v) = 0 := by
      cases p <;> cases q <;> cases x <;> cases y <;> first | (simp only [Tllll, Tlllr, Tllrl, Tllrr, Tlrll, Tlrlr, Tlrrl, Tlrrr, Trlll, Trllr, Trlrl, Trlrr, Trrll, Trrlr, Trrrl, Trrrr]; done) | simp at h
    by_cases c : p.isLeft.toNat + q.isLeft.toNat + x.isLeft.toNat + y.isLeft.toNat = 2
    --> c : p.isLeft.toNat + q.isLeft.toNat + x.isLeft.toNat + y.isLeft.toNat = 2
    · rw [k r s _ _ _ _ (by omega)]; /-> ⊢ T4 t (p, σ) (q, τ) (x, snd✝¹) (y, snd✝) * 0 / 2 = 0 -/ simp
    --> c : ¬p.isLeft.toNat + q.isLeft.toNat + x.isLeft.toNat + y.isLeft.toNat = 2
    · rw [k p q _ _ _ _ c]; /-> ⊢ 0 * T4 t (r, u) (s, v) (x, snd✝¹) (y, snd✝) / 2 = 0 -/ simp
  have el (p q u v) : B (d p (e q u)) v = (if p = q then (1:ℝ) else 0) * B u v - B (d p u) (d q v) := by simp only [C.de, map_sub, map_smul, LinearMap.sub_apply, LinearMap.smul_apply, C.adj, smul_eq_mul]
  simp only [R, Fin.sum_univ_two] at kk k2
  have ds (i j : O) : cD t (.inl j) (.inl i) = cD t (.inl i) (.inl j) := congrArg _ (sum_congr rfl fun _ _ => sym2 fun _ _ => by simp only [tw]; /-> i j x✝³ : O;  x✝² : x✝³ ∈ univ;  x✝¹ x✝ : A  ⊢ 2 * (2 * t j x✝³ x✝¹ x✝ - t j x✝³ x✝ x✝¹) * t i x✝³ x✝¹ x✝ + 2 * (2 * t j x✝³ x✝ x✝¹ - t j x✝³ x✝¹ x✝) * t i x✝³ x✝ x✝¹ = 2 * (2 * t i x✝³ x✝¹ x✝ - t i x✝³ x✝ x✝¹) * t j x✝³ x✝¹ x✝ + 2 * (2 * t i x✝³ x✝ x✝¹ - t i x✝³ x✝¹ x✝) * t j x✝³ x✝ x✝¹ -/ ring)
  refine ⟨n, ?_, ?_⟩
  --> ⊢ ∀ (p q : O ⊕ A), ∑ σ, (B ((an d e p σ) Ψ)) ((an d e q σ) Ψ) = 2 * cN t * cP p q + cD t p q
  · rintro (p|p) (q|q) <;> simp only [an, Fin.sum_univ_two] <;> (try simp only [C.adj]) <;> simp only [adj, C.de, map_sub, map_smul, smul_eq_mul, oo, vv, Q.z2, y2, n, cP, Prod.mk.injEq, Sum.inl.injEq, and_true, if_true] <;> first | ring1 | simp [cD]
  --> ⊢ ∀ (p q r s : O ⊕ A), ∑ σ, ∑ τ, (B ((an d e r τ) ((an d e p σ) Ψ))) ((an d e s τ) ((an d e q σ) Ψ)) = 2 * cP p q * (cN t * cP r s + cD t r s) + 2 * cP r s * (cN t * cP p q + cD t p q) - cP p s * (cN t * cP r q + cD t r q) - cP r q * (cN t * cP p s + cD t p s) + 2 * cK t p q r s
  have z1 (i a) : cD t (.inl i) (.inr a) = 0 := rfl
  have z2 (i a) : cD t (.inr a) (.inl i) = 0 := rfl
  rintro (p|p) (q|q) (r|r) (s|s) <;> simp only [an, Fin.sum_univ_two] <;> (try simp only [C.adj]) <;> (try simp only [C.de, map_sub, map_smul]) <;>
    (try simp only [adj, C.adj, C.de, map_sub, map_smul, LinearMap.sub_apply, LinearMap.smul_apply, smul_eq_mul]) <;>
    simp (disch := simp) only [zz, oo, vv, ov, vo, Q.z2, Q.z3, Q.z4, y2, y3, y4, n, cP, cK, z1, z2, Prod.mk.injEq, Sum.inl.injEq, and_true, if_true, reduceCtorEq, false_and, and_false, if_false, zero_ne_one, one_ne_zero, dd (.inr _, _) (.inl _, _), dd' _ _ (.inr _, _) (.inl _, _), Tllll, Tlllr, Tllrl, Tllrr, Tlrll, Tlrlr, Tlrrl, Tlrrr, Trlll, Trllr, Trlrl, Trlrr, Trrll, Trrlr, Trrrl, Trrrr, tau, tw] <;>
    (try simp only [eq_comm (a := q) (b := p)]) <;> (try simp only [eq_comm (a := s) (b := p)]) <;> (try simp only [eq_comm (a := q) (b := r)]) <;> (try simp only [eq_comm (a := s) (b := r)]) <;>
    (try simp only [ds p q]) <;> (try simp only [ds p s]) <;> (try simp only [ds r q]) <;> (try simp only [ds r s]) <;>
    first | ring1 | linarith [kk.1 p q r s] | linarith [kk.2 p q r s] | linarith [(k2 p q r s).2.2] | linarith [(k2 r s p q).2.2] | linarith [(k2 p s q r).2.1] | linarith [(k2 q r p s).1] | (simp only [ts p r]; ring1) | (simp only [ts q s]; ring1) | skip
omit ts in
theorem contract (g : O ⊕ A → O ⊕ A → O ⊕ A → O ⊕ A → ℝ) (s1 : ∀ p q r s, g q p r s = g p q r s) (s2 : ∀ p q r s, g r s p q = g p q r s) (M : O ⊕ A → O ⊕ A → ℝ) :
    ∑ p, ∑ q, ∑ r, ∑ s, g p q r s * (2 * cP p q * M r s + 2 * cP r s * M p q - cP p s * M r q - cP r q * M p s + 2 * cK t p q r s) =
    2 * (2 * (∑ i, ∑ r, ∑ s, M r s * g (.inl i) (.inl i) r s) - (∑ i, ∑ r, ∑ s, M r s * g (.inl i) s r (.inl i))
      + (∑ a, ∑ c, ∑ b, ∑ d, cV t a c b d * g (.inr a) (.inr c) (.inr b) (.inr d)) + (∑ i, ∑ j, ∑ k, ∑ l, cO t i k j l * g (.inl i) (.inl k) (.inl j) (.inl l))
      + (∑ i, ∑ j, ∑ a, ∑ b, 2 * (tw t i j a b + cR t i a j b) * g (.inl i) (.inr a) (.inl j) (.inr b)) + ∑ i, ∑ j, ∑ a, ∑ b, -2 * cC t i j a b * g (.inl i) (.inl j) (.inr a) (.inr b)) := by
  have sw (F : O ⊕ A → O ⊕ A → O ⊕ A → O ⊕ A → ℝ) : ∑ p, ∑ q, ∑ r, ∑ s, g p q r s * F r s p q = ∑ p, ∑ q, ∑ r, ∑ s, g p q r s * F p q r s := by
    conv_lhs => enter [2, p, 2, q, 2, r, 2, s]; rw [s2]
    --> ⊢ ∑ p, ∑ q, ∑ r, ∑ s, g r s p q * F r s p q = ∑ p, ∑ q, ∑ r, ∑ s, g p q r s * F p q r s
    sums
  have P (F : O ⊕ A → O ⊕ A → ℝ) : ∑ p, ∑ q, cP p q * F p q = ∑ i, F (.inl i) (.inl i) := by simp [cP]
  have a : ∑ p, ∑ q, ∑ r, ∑ s, g p q r s * (2 * cP p q * M r s) = 2 * ∑ i, ∑ r, ∑ s, M r s * g (.inl i) (.inl i) r s := by
    rw [← P fun p q => ∑ r, ∑ s, M r s * g p q r s]; /-> ⊢ ∑ p, ∑ q, ∑ r, ∑ s, g p q r s * (2 * cP p q * M r s) = 2 * ∑ p, ∑ q, cP p q * ∑ r, ∑ s, M r s * g p q r s -/ sums
  have b : ∑ p, ∑ q, ∑ r, ∑ s, g p q r s * (cP p s * M r q) = ∑ i, ∑ r, ∑ s, M r s * g (.inl i) s r (.inl i) := by
    rw [← P fun p q => ∑ r, ∑ s, M r s * g p s r q]; /-> ⊢ ∑ p, ∑ q, ∑ r, ∑ s, g p q r s * (cP p s * M r q) = ∑ p, ∑ q, cP p q * ∑ r, ∑ s, M r s * g p s r q -/ sums
  have sc (f : A → O → ℝ) : ∑ a, ∑ i, f a i = ∑ i, ∑ a, f a i := sum_comm
  have s3 (p q i a) : g p q (.inr a) (.inl i) = g p q (.inl i) (.inr a) := by rw [s2, s1, s2]
  have c : ∑ p, ∑ q, ∑ r, ∑ s, g p q r s * (2 * cK t p q r s) = 2 * ∑ p, ∑ q, ∑ r, ∑ s, cK t p q r s * g p q r s := by sums
  have o : ∑ i, ∑ j, ∑ k, ∑ l, cO t i k j l * g (.inl i) (.inl k) (.inl j) (.inl l) = ∑ i, ∑ k, ∑ j, ∑ l, cO t i k j l * g (.inl i) (.inl k) (.inl j) (.inl l) := by sums
  conv_lhs => simp only [mul_add, mul_sub, sum_add_distrib, sum_sub_distrib]
  --> ⊢ ∑ x, ∑ x_1, ∑ x_2, ∑ x_3, g x x_1 x_2 x_3 * (2 * cP x x_1 * M x_2 x_3) + ∑ x, ∑ x_1, ∑ x_2, ∑ x_3, g x x_1 x_2 x_3 * (2 * cP x_2 x_3 * M x x_1) - ∑ x, ∑ x_1, ∑ x_2, ∑ x_3, g x x_1 x_2 x_3 * (cP x x_3 * M x_2 x_1) - ∑ x, ∑ x_1, ∑ x_2, ∑ x_3, g x x_1 x_2 x_3 * (cP x_2 x_1 * M x x_3) + ∑ x, ∑ x_1, ∑ x_2, ∑ x_3, g x x_1 x_2 x_3 * (2 * cK t x x_1 x_2 x_3) = …
  rw [sw fun p q r s => 2 * cP p q * M r s, sw fun p q r s => cP p s * M r q, a, b, c, o]
  --> ⊢ … + 2 * ∑ i, ∑ r, ∑ s, M r s * g (Sum.inl i) (Sum.inl i) r s - … - ∑ i, ∑ r, ∑ s, M r s * g (Sum.inl i) s r (Sum.inl i) + 2 * ∑ p, ∑ q, ∑ r, ∑ s, cK t p q r s * g p q r s = 2 * (2 * ∑ i, ∑ r, ∑ s, M r s * g (Sum.inl i) (Sum.inl i) r s - ∑ i, ∑ r, ∑ s, M r s * g (Sum.inl i) s r (Sum.inl i) + … + ∑ i, ∑ k, ∑ j, … + … + …)
  generalize ∑ i, ∑ r, ∑ s, M r s * g (.inl i) (.inl i) r s = x
  --> x : ℝ  ⊢ 2 * x + 2 * x - … - … + … = 2 * (2 * x - … + … + … + … + …)
  generalize ∑ i, ∑ r, ∑ s, M r s * g (.inl i) s r (.inl i) = y
  --> y : ℝ  ⊢ 2 * x + 2 * x - y - y + … = 2 * (2 * x - y + … + … + … + …)
  simp only [Fintype.sum_sum_type, cK, zero_mul, sum_const_zero, add_zero, zero_add, sum_add_distrib, mul_assoc, add_mul, ← mul_sum _ _ (2:ℝ), neg_mul, sum_neg_distrib, s3, s1 (.inl _) (.inr _), s2 (.inl _) (.inl _) (.inr _) (.inr _)]
  simp only [sc]; ring
end
open QM.CI in
theorem cid {nv : ℕ} {φ : ℕ → Orbital} (hφ : Orbitals (12+nv) φ) {t : Fin 12 → Fin 12 → Fin nv → Fin nv → ℝ} (ts : ∀ i j a b, t j i b a = t i j a b) (x : Fin 12 ⊕ Fin nv → ℕ) (hx : x = Sum.elim Fin.val (12 + ·.val)) {E : ℝ}
    (h : nuclearRepulsion nuclei * cN t + (∑ p, ∑ q, form₁ (fun y => -(nuclei.map fun n => n.1 / ‖y - n.2‖).sum) (φ (x p)) (φ (x q)) * (2 * cN t * cP p q + cD t p q))
      + (∑ p, ∑ q, ∑ r, ∑ s, (∫ y, ∫ z, (φ (x p) * φ (x q)) y * (φ (x r) * φ (x s)) z / ‖y - z‖) *
      (2 * cP p q * (cN t * cP r s + cD t r s) + 2 * cP r s * (cN t * cP p q + cD t p q) - cP p s * (cN t * cP r q + cD t r q) - cP r q * (cN t * cP p s + cD t p s) + 2 * cK t p q r s)) / 2 < E * cN t) : quantity < E := by
  let m (p : (Fin 12 ⊕ Fin nv) × Fin 2) := 2 * x p.1 + p.2
  let d (p : (Fin 12 ⊕ Fin nv) × Fin 2) := if p.1.isLeft then cre (m p) else ann (m p)
  let e (p : (Fin 12 ⊕ Fin nv) × Fin 2) := if p.1.isLeft then ann (m p) else cre (m p)
  have ml (p) : m p < 2*(12+nv) := by rcases p with ⟨p|p, σ⟩ <;> simp only [m, hx, Sum.elim_inl, Sum.elim_inr] <;> omega
  have mo (p) : m p < 24 ↔ p.1.isLeft := by rcases p with ⟨p|p, σ⟩ <;> simp [m, hx] <;> omega
  have mi (p q) : m p = m q ↔ p = q := by rcases p with ⟨p|p, σ⟩ <;> rcases q with ⟨q|q, τ⟩ <;> simp [m, hx, Fin.ext_iff] <;> omega
  have sub : range 24 ⊆ range (2*(12+nv)) := range_mono (by omega)
  have C : CAR (dot (2*(12+nv))) d e (basis (range 24)) := by
    refine ⟨dot_comm, fun p u v => ?_, fun p q u => ?_, fun p => ?_, by rw [dot_basis sub]; /-> ⊢ basis (range 24) (range 24) = 1 -/ simp [basis]⟩
    --> p : (Fin 12 ⊕ Fin nv) × Fin 2;  u v : Vec
    --> ⊢ ((dot (2 * (12 + nv))) ((e p) u)) v = ((dot (2 * (12 + nv))) u) ((d p) v)
    · simp only [d, e]; split
      --> h✝ : p.1.isLeft = true
      --> ⊢ ((dot (2 * (12 + nv))) ((ann (m p)) u)) v = ((dot (2 * (12 + nv))) u) ((cre (m p)) v)
      · rw [dot_comm, ← dot_cre (ml p), dot_comm]
      --> h✝ : ¬p.1.isLeft = true
      --> ⊢ ((dot (2 * (12 + nv))) ((cre (m p)) u)) v = ((dot (2 * (12 + nv))) u) ((ann (m p)) v)
      · exact dot_cre (ml p) ..
    --> p q : (Fin 12 ⊕ Fin nv) × Fin 2;  u : Vec
    --> ⊢ (d p) ((e q) u) = (if p = q then 1 else 0) • u - (e q) ((d p) u)
    · simp only [d, e, ite_smul, one_smul, zero_smul]
      --> ⊢ (if p.1.isLeft = true then cre (m p) else ann (m p)) ((if q.1.isLeft = true then ann (m q) else cre (m q)) u) = (if p = q then u else 0) - (if q.1.isLeft = true then ann (m q) else cre (m q)) ((if p.1.isLeft = true then cre (m p) else ann (m p)) u)
      by_cases a : p.1.isLeft <;> by_cases b : q.1.isLeft <;> simp only [a, b, if_true, Bool.false_eq_true, if_false]
      --> a : p.1.isLeft = true;  b : q.1.isLeft = true
      --> ⊢ (cre (m p)) ((ann (m q)) u) = (if p = q then u else 0) - (ann (m q)) ((cre (m p)) u)
      · rw [ann_cre]; /-> ⊢ (cre (m p)) ((ann (m q)) u) = (if p = q then u else 0) - ((if m q = m p then u else 0) - (cre (m p)) ((ann (m q)) u)) -/ simp [mi, eq_comm (a := q)]
      --> a : p.1.isLeft = true;  b : ¬q.1.isLeft = true
      --> ⊢ (cre (m p)) ((cre (m q)) u) = (if p = q then u else 0) - (cre (m q)) ((cre (m p)) u)
      · rw [if_neg (by rintro rfl; exact b a), cre_cre, zero_sub]
      --> a : ¬p.1.isLeft = true;  b : q.1.isLeft = true
      --> ⊢ (ann (m p)) ((ann (m q)) u) = (if p = q then u else 0) - (ann (m q)) ((ann (m p)) u)
      · rw [if_neg (by rintro rfl; exact a b), ann_ann, zero_sub]
      --> a : ¬p.1.isLeft = true;  b : ¬q.1.isLeft = true
      --> ⊢ (ann (m p)) ((cre (m q)) u) = (if p = q then u else 0) - (cre (m q)) ((ann (m p)) u)
      · rw [ann_cre]; /-> ⊢ (if m p = m q then u else 0) - (cre (m q)) ((ann (m p)) u) = … -/ simp only [mi]
    --> p : (Fin 12 ⊕ Fin nv) × Fin 2  ⊢ (d p) (basis (range 24)) = 0
    · simp only [d]; split
      --> h✝ : p.1.isLeft = true  ⊢ (cre (m p)) (basis (range 24)) = 0
      · rw [cre_basis, if_pos (mem_range.2 ((mo p).2 ‹_›))]
      --> h✝ : ¬p.1.isLeft = true  ⊢ (ann (m p)) (basis (range 24)) = 0
      · rw [ann_basis, if_neg (by rwa [mem_range, mo])]
  have Q := C.quad (T4_anti ts).1 (T4_anti ts).2.1 (T4_anti ts).2.2
  --> Q : Quad (dot (2 * (12 + nv))) d (T4 t) (basis (range 24) + ∑ p, ∑ q, ∑ r, ∑ s, (T4 t p q r s / 24) • (e p) ((e q) ((e r) ((e s) (basis (range 24))))))
  have b0 : basis (range 24) ∈ sector (2*(12+nv)) (· % 2) 12 12 := basis_mem ⟨sub, by decide, by decide, by decide⟩
  have S : basis (range 24) + ∑ p, ∑ q, ∑ r, ∑ s, (T4 t p q r s / 24) • e p (e q (e r (e s (basis (range 24))))) ∈ sector (2*(12+nv)) (· % 2) 12 12 := by
    generalize basis (range 24) = Φ at b0
    --> Φ : Vec;  b0 : Φ ∈ sector (2 * (12 + nv)) (fun x => x % 2) 12 12
    --> ⊢ Φ + ∑ p, ∑ q, ∑ r, ∑ s, (T4 t p q r s / 24) • (e p) ((e q) ((e r) ((e s) Φ))) ∈ …
    refine add_mem b0 (sum_mem fun p _ => sum_mem fun q _ => sum_mem fun r _ => sum_mem fun s _ => ?_)
    --> p : (Fin 12 ⊕ Fin nv) × Fin 2;  x✝³ : p ∈ univ;  q : (Fin 12 ⊕ Fin nv) × Fin 2;  x✝² : q ∈ univ
    --> r : (Fin 12 ⊕ Fin nv) × Fin 2;  x✝¹ : r ∈ univ;  s : (Fin 12 ⊕ Fin nv) × Fin 2;  x✝ : s ∈ univ
    have ex (i a σ) {v} (h : v ∈ sector (2*(12+nv)) (· % 2) 12 12) : e (.inr a, σ) (e (.inl i, σ) v) ∈ sector (2*(12+nv)) (· % 2) 12 12 := excite_mem h (ml _) (by simp only [m]; /-> i : Fin 12;  a : Fin nv;  σ : Fin 2;  v : Vec;  h : v ∈ sector (2 * (12 + nv)) (fun x => x % 2) 12 12  ⊢ (2 * x (Sum.inr a) + ↑σ) % 2 = (2 * x (Sum.inl i) + ↑σ) % 2 -/ omega)
    have sw (i a σ τ v) : e (.inl i, σ) (e (.inr a, τ) v) = -e (.inr a, τ) (e (.inl i, σ) v) := (ann_cre ..).trans (by simp [mi, e])
    have k (i j a b σ τ u v) (h : tau t i j a b σ τ u v ≠ 0) : e (.inr a, u) (e (.inr b, v) (e (.inl i, σ) (e (.inl j, τ) Φ))) ∈ sector (2*(12+nv)) (· % 2) 12 12 := by
      have k (a b) := ex i a σ (ex j b τ b0)
      --> k : ∀ (a b : Fin nv), (e (Sum.inr a, σ)) ((e (Sum.inl i, σ)) ((e (Sum.inr b, τ)) ((e (Sum.inl j, τ)) Φ))) ∈ sector (2 * (12 + nv)) (fun x => x % 2) 12 12
      simp only [sw, map_neg, neg_mem_iff] at k
      --> k : ∀ (a b : Fin nv), (e (Sum.inr a, σ)) ((e (Sum.inr b, τ)) ((e (Sum.inl i, σ)) ((e (Sum.inl j, τ)) Φ))) ∈ …
      by_cases c : σ = u ∧ τ = v
      --> c : σ = u ∧ τ = v
      · rw [← c.1, ← c.2]; /-> ⊢ (e (Sum.inr a, σ)) ((e (Sum.inr b, τ)) …) ∈ … -/ exact k a b
      --> c : ¬(σ = u ∧ τ = v)
      by_cases c' : σ = v ∧ τ = u
      --> c' : σ = v ∧ τ = u
      · rw [← c'.1, ← c'.2, show ∀ w, e (.inr a, τ) (e (.inr b, σ) w) = -e (.inr b, σ) (e (.inr a, τ) w) from cre_cre _ _]; /-> ⊢ -(e (Sum.inr b, σ)) ((e (Sum.inr a, τ)) …) ∈ … -/ exact neg_mem (k b a)
      --> c' : ¬(σ = v ∧ τ = u)
      exact (h (by rw [tau, if_neg c, if_neg c', sub_self])).elim
    by_cases z : T4 t p q r s = 0
    --> z : T4 t p q r s = 0
    · simp [z]
    --> z : ¬T4 t p q r s = 0
    refine Submodule.smul_mem _ _ ?_
    --> ⊢ (e p) ((e q) ((e r) ((e s) Φ))) ∈ sector (2 * (12 + nv)) (fun x => x % 2) 12 12
    rcases p with ⟨p|p, _⟩ <;> rcases q with ⟨q|q, _⟩ <;> rcases r with ⟨r|r, _⟩ <;> rcases s with ⟨s|s, _⟩ <;> simp only [Tllll, Tlllr, Tllrl, Tllrr, Tlrll, Tlrlr, Tlrrl, Tlrrr, Trlll, Trllr, Trlrl, Trlrr, Trrll, Trrlr, Trrrl, Trrrr, not_true, neg_eq_zero] at z <;> (try simp only [sw, map_neg, neg_mem_iff]) <;> exact k _ _ _ _ _ _ _ _ z
  generalize basis (range 24) + _ = Ψ at Q S
  --> Ψ : Vec;  Q : Quad (dot (2 * (12 + nv))) d (T4 t) Ψ
  --> S : Ψ ∈ sector (2 * (12 + nv)) (fun x => x % 2) 12 12
  obtain ⟨r0, r1, r2⟩ := rdms ts C Q
  --> r0 : ((dot (2 * (12 + nv))) Ψ) Ψ = cN t
  --> r1 : ∀ (p q : Fin 12 ⊕ Fin nv), ∑ σ, ((dot (2 * (12 + nv))) ((an d e p σ) Ψ)) ((an d e q σ) Ψ) = 2 * cN t * cP p q + cD t p q
  --> r2 : ∀ (p q r s : Fin 12 ⊕ Fin nv), ∑ σ, ∑ τ, ((dot (2 * (12 + nv))) ((an d e r τ) ((an d e p σ) Ψ))) ((an d e s τ) ((an d e q σ) Ψ)) = 2 * cP p q * (cN t * cP r s + cD t r s) + 2 * cP r s * (cN t * cP p q + cD t p q) - cP p s * (cN t * cP r q + cD t r q) - cP r q * (cN t * cP p s + cD t p s) + 2 * cK t p q r s
  have hb := CI.SpinOrbitals.interleave (φ := fun _ => φ) fun _ _ => hφ
  --> hb : CI.SpinOrbitals (2 * (12 + nv)) (fun x => x % 2) fun p => φ (p / 2)
  refine (regular_molecule 24 12 nuclei).groundEnergy_lt ((smoothable_pauli 12).admits (trial_wave (v := Ψ) hb) pauli_wave) ?_
  --> ⊢ (molecule 24 12 nuclei).energy (wave 24 12 (2 * (12 + nv)) (fun x => x % 2) (fun p => φ (p / 2)) Ψ) < E * ∫ (x : Config 24), wave 24 12 (2 * (12 + nv)) (fun x => x % 2) (fun p => φ (p / 2)) Ψ x ^ 2
  simp only [sq]
  --> ⊢ … < E * ∫ (x : Config 24), … * wave 24 12 (2 * (12 + nv)) (fun x => x % 2) (fun p => φ (p / 2)) Ψ x
  rw [← form_self, element_wave (elements_molecule _ _ _) hb rfl S S, overlap_wave hb rfl S S, element, r0]
  refine lt_of_eq_of_lt ?_ h
  have ae (p σ) : an d e p σ = ann (m (p, σ)) := by cases p <;> rfl
  have sm (F : ℕ → ℝ) : ∑ p ∈ Finset.range (2*(12+nv)), F p = ∑ p, ∑ σ, F (m (p, σ)) := by
    have := sum_range_div_mod (12+nv) 2 fun p σ => F (2*p+σ)
    --> this : ∑ p ∈ range ((12 + nv) * 2), F (2 * (p / 2) + p % 2) = ∑ i ∈ range (12 + nv), ∑ j ∈ range 2, F (2 * i + j)
    simp only [Nat.div_add_mod] at this
    --> this : ∑ x ∈ range ((12 + nv) * 2), F x = ∑ i ∈ range (12 + nv), ∑ j ∈ range 2, F (2 * i + j)
    rw [mul_comm, this, sum_range_add]; /-> ⊢ ∑ x ∈ range 12, ∑ j ∈ range 2, F (2 * x + j) + ∑ x ∈ range nv, ∑ j ∈ range 2, F (2 * (12 + x) + j) = ∑ p, ∑ σ, F (m (p, σ)) -/ simp only [Fintype.sum_sum_type, sum_range, m, hx, Sum.elim_inl, Sum.elim_inr]
  have m1 (p σ) : m (p, σ) / 2 = x p ∧ m (p, σ) % 2 = σ := by simp only [m]; /-> ⊢ (2 * x p + ↑σ) / 2 = x p ∧ (2 * x p + ↑σ) % 2 = ↑σ -/ omega
  simp only [← r1, ← r2]
  simp only [ae, sm, m1, Fin.sum_univ_two, Fin.val_zero, Fin.val_one, if_true, zero_ne_one, one_ne_zero, and_true, and_false, if_false, zero_mul, add_zero, zero_add, sum_const_zero]
  simp only [mul_add, sum_add_distrib]
end W
end
end

-- Module Upp
section
set_option maxHeartbeats 800000
noncomputable section
namespace W
open QM Finset Numerics
open Real (exp)
theorem upper (h : Up.Facts) {E} (hE : upE < E) : quantity < E := by
  have O := orbitals_of_gramSchmidt (M := nf) (n := 12+nv) (U := mU) (fun p _ => bf_t p) pOv mC mW
    (fun p _ q _ => by simp only [bf, gto_overlap (pE2 p q), pOv, prod_range, ov1_eq (pE2 p q), Xn_ap, pX])
    (fun j _ i _ => by rw [mW]; simp only [mSC, sum_range (n := i)]) (fun i p => by rw [mU] <;> simp only [sum_range (n := i)]) h.2.1
  --> O : Orbitals (12 + nv) (combine nf bf mU)
  obtain ⟨t, ht⟩ : ∃ t : Fin 12 → Fin 12 → Fin nv → Fin nv → ℝ, ∀ i j a b, t i j a b = Numerics.mt i j a b := ⟨_, fun _ _ _ _ => rfl⟩
  obtain ⟨x, hx⟩ : ∃ x : Fin 12 ⊕ Fin nv → ℕ, x = Sum.elim Fin.val (12 + ·.val) := ⟨_, rfl⟩
  have xl (i) : x (.inl i) = i := by rw [hx]; /-> ⊢ Sum.elim Fin.val (fun x => 12 + ↑x) (Sum.inl i) = ↑i -/ rfl
  have xr (i) : x (.inr i) = 12 + i := by rw [hx]; /-> ⊢ Sum.elim Fin.val (fun x => 12 + ↑x) (Sum.inr i) = 12 + ↑i -/ rfl
  refine cid O (t := t) (fun _ _ _ _ => by rw [ht, ht, mt_s]) x hx ?_
  have w (i j a b) : tw t i j a b = mw i j a b := by simp only [tw, ht, mw]
  have n : cN t = mN := by simp only [cN, mN, sum_range, w, ht]
  have el := elements_molecule 24 12 nuclei
  --> el : Elements (form (molecule 24 12 nuclei)) (nuclearRepulsion nuclei) (form₁ fun y => -(List.map (fun n => n.1 / ‖y - n.2‖) nuclei).sum) fun ρ σ => ∫ (y : Space) (z : Space), ρ y * σ z / ‖y - z‖
  --> ⊢ (long)
  have P (p q) : ∑ a, ∑ b, cP a b * (mU (x a) p * mU (x b) q) = pP p q := by simp [cP, pP, sum_range, xl]
  have M (p q) : ∑ a, ∑ b, (mN * cP a b + cD t a b) * (mU (x a) p * mU (x b) q) = pM p q := by
    simp only [add_mul, sum_add_distrib, mul_assoc mN, ← mul_sum _ _ mN, P, pM]; cg2; /-> ⊢ mN * pP p q = mN * pP p q -/ rfl
    --> ⊢ ∑ x_1, ∑ x_2, cD t x_1 x_2 * (mU (x x_1) p * mU (x x_2) q) = ∑ i ∈ range 12, mU i p * ∑ j ∈ range 12, mDo i j * mU j q + ∑ a ∈ range nv, mV p a * pD1 q a
    have o (i j) : cD t (.inl i) (.inl j) = mDo i j := by simp only [cD, mDo, sum_range, w, ht]
    have v (i j) : cD t (.inr i) (.inr j) = mDv i j := by simp only [cD, mDv, sum_range, w, ht]
    have z1 (i a) : cD t (.inl i) (.inr a) = 0 := rfl
    have z2 (i a) : cD t (.inr a) (.inl i) = 0 := rfl
    simp only [Fintype.sum_sum_type, o, v, z1, z2, zero_mul, sum_const_zero, add_zero, zero_add, xl, xr, pD1, mV, sum_range]; /-> ⊢ ∑ x, ∑ x_1, mDo ↑x ↑x_1 * (mU (↑x) p * mU (↑x_1) q) + ∑ x, ∑ x_1, mDv ↑x ↑x_1 * (mU (12 + ↑x) p * mU (12 + ↑x_1) q) = ∑ i, mU (↑i) p * ∑ i_1, mDo ↑i ↑i_1 * mU (↑i_1) q + ∑ i, mU (12 + ↑i) p * ∑ i_1, mDv ↑i ↑i_1 * mU (12 + ↑i_1) q -/ cg2 <;> sums
  obtain ⟨g, hg⟩ : ∃ g : _ → _ → _ → _ → ℝ, ∀ a b c d, g a b c d = Z4 fun p q r s => eri p q r s * (mU (x a) p * mU (x b) q * mU (x c) r * mU (x d) s) := ⟨_, fun _ _ _ _ => rfl⟩
  --> g : Fin 12 ⊕ Fin nv → Fin 12 ⊕ Fin nv → Fin 12 ⊕ Fin nv → Fin 12 ⊕ Fin nv → ℝ
  --> hg : ∀ (a b c d : Fin 12 ⊕ Fin nv), g a b c d = Z4 fun p q r s => eri p q r s * (mU (x a) p * mU (x b) q * mU (x c) r * mU (x d) s)
  --> ⊢ (long)
  have two (a b c d) : (∫ y, ∫ z, (combine nf bf mU (x a) * combine nf bf mU (x b)) y * (combine nf bf mU (x c) * combine nf bf mU (x d)) z / ‖y - z‖) = g a b c d := by
    rw [hg]; refine (el.two_combine (fun p _ => bf_t p) ..).trans (scr fun p _ => scr fun q _ => scr fun r _ => scr fun s _ => ?_)
    --> p : ℕ;  x✝³ : p < nf;  q : ℕ;  x✝² : q < nf;  r : ℕ;  x✝¹ : r < nf;  s : ℕ;  x✝ : s < nf
    --> ⊢ (mU (x a) p * mU (x b) q * ∫ (y : Space) (z : Space), (bf p * bf q) y * (bf r * bf s) z / ‖y - z‖) * (mU (x c) r * mU (x d) s) = (fun p q r s => eri p q r s * (mU (x a) p * mU (x b) q * mU (x c) r * mU (x d) s)) p q r s
    simp only [Pi.mul_apply, eri]; /-> ⊢ (mU (x a) p * mU (x b) q * ∫ (y : Space) (z : Space), bf p y * bf q y * (bf r z * bf s z) / ‖y - z‖) * (mU (x c) r * mU (x d) s) = (∫ (x : Space) (y : Space), bf p x * bf q x * (bf r y * bf s y) / ‖x - y‖) * … -/ ring
  have one : ∑ a, ∑ b, form₁ (fun y => -(nuclei.map fun n => n.1 / ‖y - n.2‖).sum) (combine nf bf mU (x a)) (combine nf bf mU (x b)) * (2 * mN * cP a b + cD t a b) = ∑ p ∈ Finset.range (nf), ∑ q ∈ Finset.range (nf), pCore p q * (mN * pP p q + pM p q) := by
    simp only [el.one_combine (M := nf) (U := mU) (V := mU) (fun p _ => bf_t p), core_eq, ← P, ← M, mul_sum, ← sum_add_distrib]; /-> ⊢ ∑ x_1, ∑ x_2, (∑ x_3 ∈ range nf, ∑ x_4 ∈ range nf, mU (x x_1) x_3 * pCore x_3 x_4 * mU (x x_2) x_4) * (2 * mN * cP x_1 x_2 + cD t x_1 x_2) = ∑ x_1 ∈ range nf, ∑ x_2 ∈ range nf, ∑ x_3, ∑ i, pCore x_1 x_2 * (mN * (cP x_3 i * (mU (x x_3) x_1 * mU (x i) x_2)) + (mN * cP x_3 i + cD t x_3 i) * (mU (x x_3) x_1 * mU (x i) x_2)) -/ sums
  simp only [two, n, one]
  --> ⊢ nuclearRepulsion nuclei * mN + ∑ p ∈ range nf, ∑ q ∈ range nf, pCore p q * (mN * pP p q + pM p q) + (∑ x, ∑ x_1, ∑ x_2, ∑ x_3, g x x_1 x_2 x_3 * (2 * cP x x_1 * (mN * cP x_2 x_3 + cD t x_2 x_3) + 2 * cP x_2 x_3 * (mN * cP x x_1 + cD t x x_1) - cP x x_3 * (mN * cP x_2 x_1 + cD t x_2 x_1) - cP x_2 x_1 * (mN * cP x x_3 + cD t x x_3) + 2 * cK t x x_1 x_2 x_3)) / 2 < E * mN
  rw [contract g (fun a b c d => by
      --> a b c d : Fin 12 ⊕ Fin nv  ⊢ g b a c d = g a b c d
      rw [hg, hg]; conv_lhs => enter [1, p, q, r, s]; rw [eri1]
      --> ⊢ (Z4 fun p q r s => eri q p r s * (mU (x b) p * mU (x a) q * mU (x c) r * mU (x d) s)) = Z4 fun p q r s => eri p q r s * (mU (x a) p * mU (x b) q * mU (x c) r * mU (x d) s)
      unfold Z4; sums) (fun a b c d => by
      --> a b c d : Fin 12 ⊕ Fin nv  ⊢ g c d a b = g a b c d
      rw [hg, hg]; conv_lhs => enter [1, p, q, r, s]; rw [eri2]
      --> ⊢ (Z4 fun p q r s => eri r s p q * (mU (x c) p * mU (x d) q * mU (x a) r * mU (x b) s)) = Z4 fun p q r s => eri p q r s * (mU (x a) p * mU (x b) q * mU (x c) r * mU (x d) s)
      unfold Z4; sums) fun a b => mN * cP a b + cD t a b, mul_div_cancel_left₀ _ two_ne_zero]
  refine lt_of_le_of_lt (add_le_add (le_of_eq ?_) (le_trans (le_of_eq ?_) (ao_le h))) ((div_lt_iff₀ h.2.2.2.2.1).1 hE)
  --> ⊢ … = (∑ a ∈ range 6, ∑ b ∈ range a, nuZ a * nuZ b / √(∑ k ∈ range 3, (nuX a k - nuX b k) ^ 2)) * mN + ∑ p ∈ range nf, ∑ q ∈ range nf, pCore p q * (mN * pP p q + pM p q)
  · rw [nuc_eq, nuclearRepulsion_nucleiOf]
  obtain ⟨L, hL⟩ : ∃ L : (ℕ → ℕ → ℕ → ℕ → ℝ) →ₗ[ℝ] ℝ, ∀ F : ℕ → ℕ → ℕ → ℕ → ℝ, Z4 (fun p q r s => eri p q r s * F p q r s) = L F :=
    ⟨⟨⟨fun F => Z4 fun p q r s => eri p q r s * F p q r s, fun _ _ => by simp only [Z4, Pi.add_apply, mul_add, sum_add_distrib]⟩, fun _ _ => by simp only [Z4, Pi.smul_apply, smul_eq_mul, RingHom.id_apply]; sums⟩, fun _ => rfl⟩
  have sm (c : ℝ) (F) : c * L F = L (c • F) := (map_smul L c F).symm
  simp only [hg, hL, sm, ← map_sum L, ← map_add L, ← map_sub L]
  refine congrArg L ?_; funext p q r s
  --> p q r s : ℕ  ⊢ (long)
  simp only [Pi.add_apply, Pi.sub_apply, Pi.smul_apply, Finset.sum_apply, smul_eq_mul]
  have R (i a j b) : cR t i a j b = mR i a j b := by simp only [cR, mR, sum_range, w]
  have Z1 (i j a b) : 2 * (tw t i j a b + cR t i a j b) = mZ 1 i j a b := by simp [mZ, w, R, mR1_eq]
  have Z2 (i j a b) : -2 * cC t i j a b = mZ 2 i j a b := by
    change _ = -mR1 _ _ _ _ - 3 * mQ1 _ _ _ _
    --> ⊢ -2 * cC t i j a b = -mR1 ↑i ↑j ↑b ↑a - 3 * mQ1 ↑i ↑j ↑a ↑b
    simp only [cC, mR1_eq, mQ1_eq, mR, mQ, w, ht, sum_range, mul_sum, ← sum_neg_distrib, ← sum_sub_distrib, mw]
    --> ⊢ ∑ x, ∑ i_1, -2 * ((2 * Numerics.mt ↑i ↑x ↑b ↑i_1 - Numerics.mt ↑i ↑x ↑i_1 ↑b) * Numerics.mt ↑j ↑x ↑a ↑i_1 + (2 * Numerics.mt ↑i ↑x ↑i_1 ↑b - Numerics.mt ↑i ↑x ↑b ↑i_1) * Numerics.mt ↑j ↑x ↑i_1 ↑a) = ∑ x, ∑ x_1, (-((2 * Numerics.mt ↑i ↑x ↑b ↑x_1 - Numerics.mt ↑i ↑x ↑x_1 ↑b) * (2 * Numerics.mt ↑j ↑x ↑a ↑x_1 - Numerics.mt ↑j ↑x ↑x_1 ↑a)) - 3 * (Numerics.mt ↑x ↑i ↑b ↑x_1 * Numerics.mt ↑x ↑j ↑a ↑x_1))
    exact sum_congr rfl fun k _ => sum_congr rfl fun c _ => by rw [mt_s i k, mt_s j k]; /-> k : Fin 12;  x✝¹ : k ∈ univ;  c : Fin nv;  x✝ : c ∈ univ  ⊢ -2 * ((2 * Numerics.mt ↑i ↑k ↑b ↑c - Numerics.mt ↑i ↑k ↑c ↑b) * Numerics.mt ↑j ↑k ↑a ↑c + (2 * Numerics.mt ↑i ↑k ↑c ↑b - Numerics.mt ↑i ↑k ↑b ↑c) * Numerics.mt ↑j ↑k ↑c ↑a) = -((2 * Numerics.mt ↑i ↑k ↑b ↑c - Numerics.mt ↑i ↑k ↑c ↑b) * (2 * Numerics.mt ↑j ↑k ↑a ↑c - Numerics.mt ↑j ↑k ↑c ↑a)) - 3 * (Numerics.mt ↑i ↑k ↑c ↑b * Numerics.mt ↑j ↑k ↑c ↑a) -/ ring
  simp only [Z1, Z2]
  rw [xd0]; conv_rhs => simp only [xb, mul_add, sum_add_distrib]
  rw [show ∀ a b c d : ℝ, a + (b + (c + d)) = a + b + d + c by intros; /-> ⊢ a✝ + (b✝ + (c✝ + d✝)) = a✝ + b✝ + d✝ + c✝ -/ ring]
  cg2; cg2; cg2; cg2; cg2
  --> ⊢ 2 * ∑ x_1, ∑ x_2, ∑ x_3, (mN * cP x_2 x_3 + cD t x_2 x_3) * (mU (x (Sum.inl x_1)) p * mU (x (Sum.inl x_1)) q * mU (x x_2) r * mU (x x_3) s) = 2 * (pP p q * pM r s)
  · simp only [← M, pP, sum_range, xl]; /-> ⊢ 2 * ∑ x_1, ∑ x_2, ∑ x_3, (mN * cP x_2 x_3 + cD t x_2 x_3) * (mU (↑x_1) p * mU (↑x_1) q * mU (x x_2) r * mU (x x_3) s) = 2 * ((∑ i, mU (↑i) p * mU (↑i) q) * ∑ a, ∑ b, (mN * cP a b + cD t a b) * (mU (x a) r * mU (x b) s)) -/ sums
  --> ⊢ ∑ x_1, ∑ x_2, ∑ x_3, (mN * cP x_2 x_3 + cD t x_2 x_3) * (mU (x (Sum.inl x_1)) p * mU (x x_3) q * mU (x x_2) r * mU (x (Sum.inl x_1)) s) = pP p s * pM r q
  · simp only [← M, pP, sum_range, xl]; /-> ⊢ ∑ x_1, ∑ x_2, ∑ x_3, (mN * cP x_2 x_3 + cD t x_2 x_3) * (mU (↑x_1) p * mU (x x_3) q * mU (x x_2) r * mU (↑x_1) s) = (∑ i, mU (↑i) p * mU (↑i) s) * ∑ a, ∑ b, (mN * cP a b + cD t a b) * (mU (x a) r * mU (x b) q) -/ sums
  --> ⊢ ∑ x_1, ∑ x_2, ∑ x_3, ∑ x_4, cV t x_1 x_2 x_3 x_4 * (mU (x (Sum.inr x_1)) p * mU (x (Sum.inr x_2)) q * mU (x (Sum.inr x_3)) r * mU (x (Sum.inr x_4)) s) = ∑ i ∈ range 12, ∑ j ∈ range 12, xa p r i j * mZ2 0 i j q s
  · have A (i j) : xa p r i j = ∑ a ∈ Finset.range (nv), ∑ b ∈ Finset.range (nv), mV p a * mw i j a b * mV r b := by
      simp only [xa, mZ2, mZ1, mZ, if_true, mw, mul_sub, sub_mul, sum_sub_distrib]; /-> ⊢ 2 * ∑ x ∈ range nv, mV p x * ∑ x_1 ∈ range nv, Numerics.mt i j x x_1 * mV r x_1 - ∑ x ∈ range nv, mV r x * ∑ x_1 ∈ range nv, Numerics.mt i j x x_1 * mV p x_1 = ∑ x ∈ range nv, ∑ x_1 ∈ range nv, mV p x * (2 * Numerics.mt i j x x_1) * mV r x_1 - ∑ x ∈ range nv, ∑ x_1 ∈ range nv, mV p x * Numerics.mt i j x_1 x * mV r x_1 -/ cg2 <;> sums
    simp only [A, cV, w, ht, mZ2, mZ1, mZ, if_true, mV, xr, sum_range]; /-> ⊢ ∑ x, ∑ x_1, ∑ x_2, ∑ x_3, (∑ x_4, ∑ x_5, mw ↑x_4 ↑x_5 ↑x ↑x_2 * Numerics.mt ↑x_4 ↑x_5 ↑x_1 ↑x_3) * (mU (12 + ↑x) p * mU (12 + ↑x_1) q * mU (12 + ↑x_2) r * mU (12 + ↑x_3) s) = ∑ i, ∑ i_1, (∑ i_2, ∑ i_3, mU (12 + ↑i_2) p * mw ↑i ↑i_1 ↑i_2 ↑i_3 * mU (12 + ↑i_3) r) * ∑ i_2, mU (12 + ↑i_2) q * ∑ i_3, Numerics.mt ↑i ↑i_1 ↑i_2 ↑i_3 * mU (12 + ↑i_3) s -/ sums
  --> ⊢ ∑ x_1, ∑ x_2, ∑ x_3, ∑ x_4, cO t x_1 x_3 x_2 x_4 * (mU (x (Sum.inl x_1)) p * mU (x (Sum.inl x_3)) q * mU (x (Sum.inl x_2)) r * mU (x (Sum.inl x_4)) s) = ∑ x ∈ range 12, ∑ x_1 ∈ range 12, mU x p * mU x_1 r * ∑ k ∈ range 12, mU k q * mO1 x x_1 s k
  · have o (i k j l) : cO t i k j l = mO i k j l := by simp only [cO, mO, sum_range, w, ht]
    simp only [o, mO1, xl, sum_range]; /-> ⊢ ∑ x, ∑ x_1, ∑ x_2, ∑ x_3, mO ↑x ↑x_2 ↑x_1 ↑x_3 * (mU (↑x) p * mU (↑x_2) q * mU (↑x_1) r * mU (↑x_3) s) = ∑ i, ∑ i_1, mU (↑i) p * mU (↑i_1) r * ∑ i_2, mU (↑i_2) q * ∑ i_3, mO ↑i ↑i_2 ↑i_1 ↑i_3 * mU (↑i_3) s -/ sums
  --> ⊢ ∑ x_1, ∑ x_2, ∑ x_3, ∑ x_4, mZ 1 ↑x_1 ↑x_2 ↑x_3 ↑x_4 * (mU (x (Sum.inl x_1)) p * mU (x (Sum.inr x_3)) q * mU (x (Sum.inl x_2)) r * mU (x (Sum.inr x_4)) s) = ∑ x ∈ range 12, ∑ x_1 ∈ range 12, mU x p * mU x_1 r * mZ2 1 x x_1 q s
  · simp only [mZ2, mZ1, mV, xl, xr, sum_range]; /-> ⊢ ∑ x, ∑ x_1, ∑ x_2, ∑ x_3, mZ 1 ↑x ↑x_1 ↑x_2 ↑x_3 * (mU (↑x) p * mU (12 + ↑x_2) q * mU (↑x_1) r * mU (12 + ↑x_3) s) = ∑ i, ∑ i_1, mU (↑i) p * mU (↑i_1) r * ∑ i_2, mU (12 + ↑i_2) q * ∑ i_3, mZ 1 ↑i ↑i_1 ↑i_2 ↑i_3 * mU (12 + ↑i_3) s -/ sums
  --> ⊢ ∑ x_1, ∑ x_2, ∑ x_3, ∑ x_4, mZ 2 ↑x_1 ↑x_2 ↑x_3 ↑x_4 * (mU (x (Sum.inl x_1)) p * mU (x (Sum.inl x_2)) q * mU (x (Sum.inr x_3)) r * mU (x (Sum.inr x_4)) s) = y2 p q r s
  · simp only [y2, mZ2, mZ1, mV, xl, xr, sum_range]; /-> ⊢ ∑ x, ∑ x_1, ∑ x_2, ∑ x_3, mZ 2 ↑x ↑x_1 ↑x_2 ↑x_3 * (mU (↑x) p * mU (↑x_1) q * mU (12 + ↑x_2) r * mU (12 + ↑x_3) s) = ∑ i, ∑ i_1, mU (↑i) p * mU (↑i_1) q * ∑ i_2, mU (12 + ↑i_2) r * ∑ i_3, mZ 2 ↑i ↑i_1 ↑i_2 ↑i_3 * mU (12 + ↑i_3) s -/ sums
end W
end
end

-- Module Main
def Main.Facts : Prop :=
  (((-(349.0636 : ℝ)) ≤ Numerics.«lowE») ∧ (Numerics.«upE» < (-(346.1358 : ℝ)))) ∧
  True
theorem Facts.Base (h : _root_.Facts) : Base.Facts :=
  ⟨h.1, trivial⟩
theorem Facts.Harm (h : _root_.Facts) : Harm.Facts := …  -- left out, as it's much like another proof
theorem Facts.Mol (h : _root_.Facts) : Mol.Facts := …  -- left out, as it's much like another proof
theorem Facts.Cru (h : _root_.Facts) : Cru.Facts := …  -- left out, as it's much like another proof
theorem Facts.One (h : _root_.Facts) : One.Facts := …  -- left out, as it's much like another proof
theorem Facts.Rpa (h : _root_.Facts) : Rpa.Facts := …  -- left out, as it's much like another proof
theorem Facts.Ang (h : _root_.Facts) : Ang.Facts := …  -- left out, as it's much like another proof
theorem Facts.Uk (h : _root_.Facts) : Uk.Facts :=
  ⟨h.2.2.2.2.2.2.2.2.2.2.2.2.2.2.2.2.2.2.2.2.2.2.2.2.2.2.2.2.2.2.2.2.2.2.2.2.2.2.2.2.2.2.2.2.2.2.2.2.2.2.2.2.2.2.2.2.2.2.2.2.2.2.2.2.2.2.2.2.2.2.2.2.2.2.2.2.2.2.2.2.2.2.2.2.2.2.2.2.2.1, h.2.2.2.2.2.2.2.2.2.2.2.2.2.2.2.2.2.2.2.2.2.2.2.2.2.2.2.2.2.2.2.2.2.2.2.2.2.2.2.2.2.2.2.2.2.2.2.2.2.2.2.2.2.2.2.2.2.2.2.2.2.2.2.2.2.2.2.2.2.2.2.2.2.2.2.2.2.2.2.2.2.2.2.2.2.2.2.2.2.2.1, h.2.2.2.2.2.2.2.2.2.2.2.2.2.2.2.2.2.2.2.2.2.2.2.2.2.2.2.2.2.2.2.2.2.2.2.2.2.2.2.2.2.2.2.2.2.2.2.2.2.2.2.2.2.2.2.2.2.2.2.2.2.2.2.2.2.2.2.2.2.2.2.2.2.2.2.2.2.2.2.2.2.2.2.2.2.2.2.2.2.2.2.1, h.2.2.2.2.2.2.2.2.2.2.2.2.2.2.2.2.2.2.2.2.2.2.2.2.2.2.2.2.2.2.2.2.2.2.2.2.2.2.2.2.2.2.2.2.2.2.2.2.2.2.2.2.2.2.2.2.2.2.2.2.2.2.2.2.2.2.2.2.2.2.2.2.2.2.2.2.2.2.2.2.2.2.2.2.2.2.2.2.2.2.2.2.1, h.2.2.2.2.2.2.2.2.2.2.2.2.2.2.2.2.2.2.2.2.2.2.2.2.2.2.2.2.2.2.2.2.2.2.2.2.2.2.2.2.2.2.2.2.2.2.2.2.2.2.2.2.2.2.2.2.2.2.2.2.2.2.2.2.2.2.2.2.2.2.2.2.2.2.2.2.2.2.2.2.2.2.2.2.2.2.2.2.2.2.2.2.2.1, trivial⟩
theorem Facts.At0 (h : _root_.Facts) : At0.Facts :=
  ⟨h.2.2.2.2.2.2.2.2.2.2.2.2.2.2.2.2.2.2.2.2.2.2.2.2.2.2.2.2.2.2.2.2.2.2.2.2.2.2.2.2.2.2.2.2.2.2.2.2.2.2.2.2.2.2.2.2.2.2.2.2.2.2.2.2.2.2.2.2.2.2.2.2.2.2.2.2.2.2.2.2.2.2.2.2.2.2.2.2.2.2.2.2.2.2.1, h.2.2.2.2.2.2.2.2.2.2.2.2.2.2.2.2.2.2.2.2.2.2.2.2.2.2.2.2.2.2.2.2.2.2.2.2.2.2.2.2.2.2.2.2.2.2.2.2.2.2.2.2.2.2.2.2.2.2.2.2.2.2.2.2.2.2.2.2.2.2.2.2.2.2.2.2.2.2.2.2.2.2.2.2.2.2.2.2.2.2.2.2.2.2.2.1, h.2.2.2.2.2.2.2.2.2.2.2.2.2.2.2.2.2.2.2.2.2.2.2.2.2.2.2.2.2.2.2.2.2.2.2.2.2.2.2.2.2.2.2.2.2.2.2.2.2.2.2.2.2.2.2.2.2.2.2.2.2.2.2.2.2.2.2.2.2.2.2.2.2.2.2.2.2.2.2.2.2.2.2.2.2.2.2.2.2.2.2.2.2.2.2.2.1, h.2.2.2.2.2.2.2.2.2.2.2.2.2.2.2.2.2.2.2.2.2.2.2.2.2.2.2.2.2.2.2.2.2.2.2.2.2.2.2.2.2.2.2.2.2.2.2.2.2.2.2.2.2.2.2.2.2.2.2.2.2.2.2.2.2.2.2.2.2.2.2.2.2.2.2.2.2.2.2.2.2.2.2.2.2.2.2.2.2.2.2.2.2.2.2.2.2.1, h.2.2.2.2.2.2.2.2.2.2.2.2.2.2.2.2.2.2.2.2.2.2.2.2.2.2.2.2.2.2.2.2.2.2.2.2.2.2.2.2.2.2.2.2.2.2.2.2.2.2.2.2.2.2.2.2.2.2.2.2.2.2.2.2.2.2.2.2.2.2.2.2.2.2.2.2.2.2.2.2.2.2.2.2.2.2.2.2.2.2.2.2.2.2.2.2.2.2.1, h.2.2.2.2.2.2.2.2.2.2.2.2.2.2.2.2.2.2.2.2.2.2.2.2.2.2.2.2.2.2.2.2.2.2.2.2.2.2.2.2.2.2.2.2.2.2.2.2.2.2.2.2.2.2.2.2.2.2.2.2.2.2.2.2.2.2.2.2.2.2.2.2.2.2.2.2.2.2.2.2.2.2.2.2.2.2.2.2.2.2.2.2.2.2.2.2.2.2.2.1, h.2.2.2.2.2.2.2.2.2.2.2.2.2.2.2.2.2.2.2.2.2.2.2.2.2.2.2.2.2.2.2.2.2.2.2.2.2.2.2.2.2.2.2.2.2.2.2.2.2.2.2.2.2.2.2.2.2.2.2.2.2.2.2.2.2.2.2.2.2.2.2.2.2.2.2.2.2.2.2.2.2.2.2.2.2.2.2.2.2.2.2.2.2.2.2.2.2.2.2.2.1, h.2.2.2.2.2.2.2.2.2.2.2.2.2.2.2.2.2.2.2.2.2.2.2.2.2.2.2.2.2.2.2.2.2.2.2.2.2.2.2.2.2.2.2.2.2.2.2.2.2.2.2.2.2.2.2.2.2.2.2.2.2.2.2.2.2.2.2.2.2.2.2.2.2.2.2.2.2.2.2.2.2.2.2.2.2.2.2.2.2.2.2.2.2.2.2.2.2.2.2.2.2.1, h.2.2.2.2.2.2.2.2.2.2.2.2.2.2.2.2.2.2.2.2.2.2.2.2.2.2.2.2.2.2.2.2.2.2.2.2.2.2.2.2.2.2.2.2.2.2.2.2.2.2.2.2.2.2.2.2.2.2.2.2.2.2.2.2.2.2.2.2.2.2.2.2.2.2.2.2.2.2.2.2.2.2.2.2.2.2.2.2.2.2.2.2.2.2.2.2.2.2.2.2.2.2.1, h.2.2.2.2.2.2.2.2.2.2.2.2.2.2.2.2.2.2.2.2.2.2.2.2.2.2.2.2.2.2.2.2.2.2.2.2.2.2.2.2.2.2.2.2.2.2.2.2.2.2.2.2.2.2.2.2.2.2.2.2.2.2.2.2.2.2.2.2.2.2.2.2.2.2.2.2.2.2.2.2.2.2.2.2.2.2.2.2.2.2.2.2.2.2.2.2.2.2.2.2.2.2.2.1, h.2.2.2.2.2.2.2.2.2.2.2.2.2.2.2.2.2.2.2.2.2.2.2.2.2.2.2.2.2.2.2.2.2.2.2.2.2.2.2.2.2.2.2.2.2.2.2.2.2.2.2.2.2.2.2.2.2.2.2.2.2.2.2.2.2.2.2.2.2.2.2.2.2.2.2.2.2.2.2.2.2.2.2.2.2.2.2.2.2.2.2.2.2.2.2.2.2.2.2.2.2.2.2.2.1, trivial⟩
theorem Facts.At1 (h : _root_.Facts) : At1.Facts := …  -- left out, as it's much like another proof
theorem Facts.Low (h : _root_.Facts) : Low.Facts :=
  ⟨h.2.2.2.2.2.2.2.2.2.2.2.2.2.2.2.2.2.2.2.2.2.2.2.2.2.2.2.2.2.2.2.2.2.2.2.2.2.2.2.2.2.2.2.2.2.2.2.2.2.2.2.2.2.2.2.2.2.2.2.2.2.2.2.2.2.2.2.2.2.2.2.2.2.2.2.2.2.2.2.2.2.2.2.2.2.2.2.2.2.2.2.2.2.2.2.2.2.2.2.2.2.2.2.2.2.2.2.2.2.2.2.2.2.2.2.2.1, h.2.2.2.2.2.2.2.2.2.2.2.2.2.2.2.2.2.2.2.2.2.2.2.2.2.2.2.2.2.2.2.2.2.2.2.2.2.2.2.2.2.2.2.2.2.2.2.2.2.2.2.2.2.2.2.2.2.2.2.2.2.2.2.2.2.2.2.2.2.2.2.2.2.2.2.2.2.2.2.2.2.2.2.2.2.2.2.2.2.2.2.2.2.2.2.2.2.2.2.2.2.2.2.2.2.2.2.2.2.2.2.2.2.2.2.2.2.1, h.2.2.2.2.2.2.2.2.2.2.2.2.2.2.2.2.2.2.2.2.2.2.2.2.2.2.2.2.2.2.2.2.2.2.2.2.2.2.2.2.2.2.2.2.2.2.2.2.2.2.2.2.2.2.2.2.2.2.2.2.2.2.2.2.2.2.2.2.2.2.2.2.2.2.2.2.2.2.2.2.2.2.2.2.2.2.2.2.2.2.2.2.2.2.2.2.2.2.2.2.2.2.2.2.2.2.2.2.2.2.2.2.2.2.2.2.2.2.1, h.2.2.2.2.2.2.2.2.2.2.2.2.2.2.2.2.2.2.2.2.2.2.2.2.2.2.2.2.2.2.2.2.2.2.2.2.2.2.2.2.2.2.2.2.2.2.2.2.2.2.2.2.2.2.2.2.2.2.2.2.2.2.2.2.2.2.2.2.2.2.2.2.2.2.2.2.2.2.2.2.2.2.2.2.2.2.2.2.2.2.2.2.2.2.2.2.2.2.2.2.2.2.2.2.2.2.2.2.2.2.2.2.2.2.2.2.2.2.2.1, trivial⟩
theorem Facts.Up (h : _root_.Facts) : Up.Facts := …  -- left out, as it's much like another proof
theorem Facts.Main (h : _root_.Facts) : Main.Facts :=
  ⟨h.2.2.2.2.2.2.2.2.2.2.2.2.2.2.2.2.2.2.2.2.2.2.2.2.2.2.2.2.2.2.2.2.2.2.2.2.2.2.2.2.2.2.2.2.2.2.2.2.2.2.2.2.2.2.2.2.2.2.2.2.2.2.2.2.2.2.2.2.2.2.2.2.2.2.2.2.2.2.2.2.2.2.2.2.2.2.2.2.2.2.2.2.2.2.2.2.2.2.2.2.2.2.2.2.2.2.2.2.2.2.2.2.2.2.2.2.2.2.2.2.2.2.2.2.2.1, trivial⟩
section
theorem main : Facts → Claim (-349.0636) ∧ ¬Claim (-346.1358) := fun h =>
  ⟨le_trans h.Main.1.1 (W.lower h.Base h.Harm h.Mol h.Cru h.One h.Uk h.Ang h.At0 h.At1 h.Rpa h.Low), not_le.2 (W.upper h.Up h.Main.1.2)⟩
end
```
